# The carbon ring C₁₈, by Anderson's clusters: a lower bound proved in Lean

## Problem

I want a rigorous lower bound on the ground-state energy of cyclo[18]carbon, C₁₈, a ring of 18 carbon atoms with 108 electrons. The atoms lie on a circle in nine equal pairs. Each pair takes up 4.87 bohr of the circumference, of which 47.6% lies between its two atoms, so that short and long bonds alternate. This form of carbon was first imaged in 2019, and its bonds were found to alternate.

The Hamiltonian is the nonrelativistic Coulomb one, with fixed point nuclei, and the energy includes their repulsion. Lengths are in bohr and energies in hartree. The known value, from the published energies of acetylene and H₂ and my own calculations of the energy to join C₂ units into a ring, is -685.33 hartree.

Please use Anderson's cluster method: put below H a sum of rotated copies of one operator that belongs to a short piece of the ring, and bound that operator. The pieces may overlap, and you may treat the long-range Coulomb interaction between them in any way you like. The size of the matrices should not grow with the size of the ring. I want the tightest bound that this approach can give.

## Result

The exact value is at least -699.5373. That is below the reference value by 2.1% of that value's size. The proof may go beyond the method asked for, which alone could give a much weaker bound.

## The claim in Lean 4

```lean
import Mathlib

open MeasureTheory

abbrev Space := EuclideanSpace ℝ (Fin 3)

/-- The Coulomb energy of electrons at `x`, among nuclei given as (charge, position). -/
noncomputable def potential {N : ℕ} (nuclei : List (ℝ × Space)) (x : Fin N → Space) : ℝ :=
  ∑ i, ((∑ j ∈ Finset.Iio i, 1 / ‖x i - x j‖) - (nuclei.map fun n => n.1 / ‖x i - n.2‖).sum)

noncomputable def kinetic {N : ℕ} (ψ : (Fin N → Space) → ℝ) (x : Fin N → Space) : ℝ :=
  ∑ i, ∑ k, fderiv ℝ ψ x (Pi.single i (EuclideanSpace.single k 1)) ^ 2 / 2

/-- Every state of `N` electrons, of which the first `up` have spin up, has energy at least `E`. -/
def EnergyAtLeast (N up : ℕ) (nuclei : List (ℝ × Space)) (E : ℝ) : Prop :=
  ∀ ψ : (Fin N → Space) → ℝ, ContDiff ℝ (⊤ : ℕ∞) ψ → HasCompactSupport ψ →
    (∀ i j : Fin N, i ≠ j → (i.val < up ↔ j.val < up) → ∀ x, ψ (x ∘ Equiv.swap i j) = -ψ x) →
    E * ∫ x, ψ x ^ 2 ≤ ∫ x, (kinetic ψ x + potential nuclei x * ψ x ^ 2)

/-- The Coulomb repulsion of the nuclei, with each pair counted once. -/
noncomputable def nuclearRepulsion : List (ℝ × Space) → ℝ
  | [] => 0
  | n :: rest => (rest.map fun m => n.1 * m.1 / ‖n.2 - m.2‖).sum + nuclearRepulsion rest

/-- The electrons' energy plus the nuclei's repulsion is at least `E` in every state. -/
def TotalEnergyAtLeast (N up : ℕ) (nuclei : List (ℝ × Space)) (E : ℝ) : Prop :=
  EnergyAtLeast N up nuclei (E - nuclearRepulsion nuclei)

/-- Half the number of carbon atoms. -/
abbrev pairs : ℕ := 9

/-- The length of the circle per pair of atoms. -/
noncomputable def arc : ℝ := 4.87

/-- The share of that length which lies between the two atoms of a pair. -/
noncomputable def share : ℝ := 0.476

/-- Carbon nuclei on a circle, with alternating gaps. -/
noncomputable def nuclei : List (ℝ × Space) :=
  let r : ℝ := arc * pairs / (2 * Real.pi)
  (List.range pairs).flatMap fun k : ℕ => [0, share].map fun t =>
    let θ : ℝ := 2 * Real.pi * (t + k) / pairs
    (6, !₂[r * Real.cos θ, r * Real.sin θ, 0])

def Claim (bound : ℝ) : Prop :=
  TotalEnergyAtLeast (12 * pairs) (6 * pairs) nuclei bound
```

## Numerical facts

These assertions were checked in ball arithmetic. The proof assumes them, as the proposition `Facts` about exact real numbers, with their definitions in the namespace `Numerics`. A body of `...` stands for an array in the certificate.

```python
# The finite facts behind the bound.  README.md in solver/ gives the argument.
# A Gaussian has unit integral, and is given by components c = 0 (width s, as in exp(-r^2/s)) and c = 1, 2, 3 (centre).
bits = 88
P = 9
alpha = real(0.476)
PI = pi
rad = real(4.87) * P / (2 * PI)
def size(i: Nat) -> Nat: ...
def par(i: Nat) -> Real: ...
nB = size(0)
nC = size(1)
nu = size(2)
nUp = size(3)
nGp = size(4)
nL = size(5)
nK = size(6)
nU = size(7)
nG = size(8)
nD = size(9)
n0 = size(10)
nW = size(11)
nZ = size(12)
nT = size(13)
nH = size(14)
nYt = size(15)
nR = size(16)
nX1 = size(17)
nX2 = size(18)
nX3 = size(19)
nX4 = size(20)
nCell = size(21)
nPair = size(22)
nv = size(23)
nX5 = size(24)
kappa = par(0)
hdy = par(1)
shift = par(2)
eps = par(3)
theta = par(4)
eta0 = par(5)
res0 = par(6)
mesh = par(7)
tiny = par(8)
floor0 = par(9)
claimed = -699.5373
assert 0 < P and 0 < kappa and 0 < hdy and 0 < eps and 0 <= theta and 0 <= tiny and 0 <= mesh and 0 <= rad

def heat(s: Real, r: Real) -> Real: return exp(-r / s) / (PI * s * sqrt(PI * s))
def kinf(s: Real, r: Real) -> Real: return heat(s, r) * (3 - 2 * r / s) / s
def couf(s: Real, r: Real) -> Real:
    return erf(sqrt(r / s)) / (2 * PI * sqrt(r)) if s < 123456789 * r else boys(0, r / s) / (PI * sqrt(PI * s))
def d2(x: Real, y: Real, z: Real) -> Real: return x * x + y * y + z * z
def mulc(s: Real, u: Real, t: Real, v: Real, c: Nat) -> Real: return s * t / (s + t) if c == 0 else (t * u + s * v) / (s + t)
def under(c: Real, a: Real, u: Real, x: Real) -> Real: return min(c * exp(-a * x), c * (exp(-a * u) * (1 - a * (x - u))))
def ang(q: Nat, a: Real, d: Nat) -> Real: return 2 * PI * (a * real(d % 2) + real(q) * real(d // 2)) / P
def sgn(d: Nat) -> Real: return 1 - 2 * real(d % 2)
def kron(i: Nat, j: Nat) -> Real: return real(1) if i == j else 0
def dl(d: Nat, i: Nat, j: Nat) -> Real: return kron(d, 0) * kron(i, j)
@table(2*P)
def co(d: Nat) -> Real: return cos(ang(1, alpha, d))
@table(2*P)
def si(d: Nat) -> Real: return sin(ang(1, alpha, d))
def turn(d: Nat, s: Real, x: Real, y: Real, z: Real, c: Nat) -> Real:
    return s if c == 0 else co(d) * x - sgn(d) * si(d) * y if c == 1 else si(d) * x + sgn(d) * co(d) * y if c == 2 else sgn(d) * z
@table(P, 2*P, 2, 2)
def rho(q: Nat, d: Nat, a: Nat, b: Nat) -> Real: return (cos(ang(q, 0, d)) if a == 0 else sin(ang(q, 0, d))) if b == 0 else sgn(d) * (-sin(ang(q, 0, d)) if a == 0 else cos(ang(q, 0, d)))
def centred(s: Real, c: Nat) -> Real: return s if c == 0 else rad if c == 1 else 0
@table(2*P, 4)
def ctr(d: Nat, c: Nat) -> Real: return turn(d, 1, rad, 0, 0, c)

# ---- 1. Inequalities in one variable, x = r^2 ----
def wraw(t: Nat, c: Nat) -> Real: ...
def hraw(j: Nat, c: Nat) -> Real: ...
def uraw(m: Nat, c: Nat) -> Real: ...
def yraw(k: Nat, c: Nat) -> Real: ...
def rraw(j: Nat, c: Nat) -> Real: ...
def x1(i: Nat) -> Real: ...
def x2(i: Nat) -> Real: ...
def x3(i: Nat) -> Real: ...
def x4(i: Nat) -> Real: ...
@table(nT)
def ww(t: Nat) -> Real: return exp(wraw(t, 0))
@table(nT)
def wh(t: Nat) -> Real: return exp(wraw(t, 1))
@table(nH)
def hwid(j: Nat) -> Real: return exp(hraw(j, 1))
@table(nu)
def uc(m: Nat) -> Real: return exp(uraw(m, 0))
@table(nu)
def us(m: Nat) -> Real: return exp(uraw(m, 1))
@table(nT)
def wc(t: Nat) -> Real: return ww(t) * heat(wh(t) + wh(t), 0)
def Yf(x: Real) -> Real: return sum(yraw(k, 0) * exp(-yraw(k, 1) * x) for k in range(nYt))
W0 = sum(wc(t) for t in range(nT))
# W(r) + 1/Y(r) <= 1/r
def Wgap(u: Real, x: Real) -> Real:
    return sum(under(-wc(t), 1 / (wh(t) + wh(t)), u, x) for t in range(nT)) - (1 / Yf(u) - 3 / (2 * sqrt(u)) + 1 / (2 * u * sqrt(u)) * x)
assert all(yraw(k, 0) * yraw(k, 1) <= 0 for k in range(nYt)) and 0 < Yf(0) and 0 < nYt and 0 < yraw(0, 0) and yraw(0, 1) < 0
assert (W0 + 1 / Yf(0)) * sqrt(x1(0)) <= 1 and sum(wc(t) * (wh(t) + wh(t)) for t in range(nT)) + 1 / (yraw(0, 0) * -yraw(0, 1)) <= sqrt(x1(nX1)) and all(0 < x1(i) and 0 <= Wgap(x1(i), x1(i)) and 0 <= Wgap(x1(i), x1(i + 1)) for i in range(nX1))
# 6/r <= hardy/r^2 + shift + U(r) + (screening potential)
nV = nu + nT * nH
@table(nV)
def vs(k: Nat) -> Real: return us(k) if k < nu else wh((k - nu) // nH) + (wh((k - nu) // nH) + hwid((k - nu) % nH))
@table(nV)
def vc(k: Nat) -> Real: return (uc(k) if k < nu else ww((k - nu) // nH) * hraw((k - nu) % nH, 0)) * heat(vs(k), 0)
def Vlow(u: Real, x: Real) -> Real: return shift + sum(under(vc(k), 1 / vs(k), u, x) for k in range(nV))
assert 9 / hdy <= Vlow(0, 0) and 9 / hdy <= Vlow(0, x2(0)) and 0 < x2(nX2) and 6 / sqrt(x2(nX2)) <= shift + sum(min(vc(k), 0) * exp(-(1 / vs(k)) * x2(nX2)) for k in range(nV)) and all(0 < x2(i) and 6 / sqrt(x2(i)) <= Vlow(x2(i), x2(i)) and 6 / sqrt(x2(i + 1)) <= Vlow(x2(i), x2(i + 1)) for i in range(nX2))
# The free resolvent lies below a sum of Gaussians.
def Rlow(u: Real, x: Real) -> Real: return res0 + sum(under(exp(rraw(j, 0)), exp(rraw(j, 1)), u, x) for j in range(nR))
assert x3(0) <= 0 and 0 <= x3(nX3) and 1 / (2 * x3(nX3) + kappa) <= res0 and all(0 <= x3(i) and 1 / (2 * x3(i) + kappa) <= Rlow(x3(i), x3(i)) and 1 / (2 * x3(i + 1) + kappa) <= Rlow(x3(i), x3(i + 1)) for i in range(nX3))
# U lies below a sum of flat-topped layers.  Each is nonnegative and decreasing, and vraw(m, 3) bounds its sum over the ring.
def vraw(m: Nat, c: Nat) -> Real: ...
def lc(m: Nat, i: Nat) -> Real: ...
def fw(m: Nat, j: Nat) -> Real: ...
def fraw(m: Nat, j: Nat) -> Real: ...
def x5(i: Nat) -> Real: ...
def nf(m: Nat) -> Nat: ...
@table(nv, 3)
def la(m: Nat, i: Nat) -> Real: return exp(vraw(m, 0)) + i * exp(vraw(m, 1))
@table(nv)
def ue(m: Nat) -> Real: return exp(vraw(m, 2))
@table(nv, 3)
def ul(m: Nat, j: Nat) -> Real: return exp(fraw(m, j))
def lb(m: Nat, i: Nat) -> Real: return lc(m, i) * la(m, i)
@table(nv, 2, nCell+1, 2*P, 3)
def cx(m: Nat, c: Nat, i: Nat, A: Nat, k: Nat) -> Real: return exp(-la(m, k) * max(abs(i * mesh - rad - ctr(A, c + 1)) - mesh / 2, 0) ** 2)
assert 2 * rad <= nCell * mesh and all(sum(lc(m, k) * sum(cx(m, 0, i, A, k) * cx(m, 1, j, A, k) for A in range(2 * P)) for k in range(3)) <= vraw(m, 3) for m in range(nv) for i in range(nCell + 1) for j in range(nCell + 1))
# What the rough part of a function gains from the layers.
@table(nv)
def ud(m: Nat) -> Real: return (1 + ue(m)) * vraw(m, 3)
def rough(m: Nat, u: Real, v: Real) -> Real:
    def edge(s: Real) -> Real: return s - min(sum(under(s * fw(m, j), ul(m, j), u, u) for j in range(nf(m))), sum(under(s * fw(m, j), ul(m, j), u, v) for j in range(nf(m))))
    return max(edge(1), edge(-1))
assert all(0 <= ud(m) for m in range(nv)) and 0 <= eta0 and x4(0) <= 0 and sum(ud(m) * (1 + sum(abs(fw(m, j)) for j in range(nf(m)))) ** 2 for m in range(nv)) <= eta0 * (2 * x4(nX4) + kappa) and all(sum(ud(m) * rough(m, x4(i), x4(i + 1)) ** 2 for m in range(nv)) <= eta0 * (2 * x4(i) + kappa) for i in range(nX4))

# ---- 2. Gaussians: the basis of an atom (bg), its copies (mg), those of the piece (cg), U (ug) and density modes (og) ----
def braw(i: Nat, c: Nat) -> Real: ...
def eraw(i: Nat, c: Nat) -> Real: ...
def oraw(l: Nat, c: Nat) -> Real: ...
def cd(i: Nat) -> Nat: ...
def cj(i: Nat) -> Nat: ...
def uprim(i: Nat) -> Nat: ...
def dprim(p: Nat) -> Nat: ...
@table(nB, 4)
def bg(i: Nat, c: Nat) -> Real: return exp(braw(i, 0)) if c == 0 else braw(i, 1) if c == 1 else braw(i, 2) if c == 2 else braw(i, 3)
@table(nL, 4)
def og(i: Nat, c: Nat) -> Real: return exp(oraw(i, 0)) if c == 0 else oraw(i, 1) if c == 1 else oraw(i, 2) if c == 2 else oraw(i, 3)
@table(2*P, nB, 4)
def mg(d: Nat, i: Nat, c: Nat) -> Real: return turn(d, bg(i, 0), bg(i, 1), bg(i, 2), bg(i, 3), c)
@table(nGp, 4)
def eg(i: Nat, c: Nat) -> Real: return exp(eraw(i, 0)) if c == 0 else eraw(i, 1) if c == 1 else eraw(i, 2) if c == 2 else eraw(i, 3)
@table(nC, 4)
def cg(i: Nat, c: Nat) -> Real: return eg(i, c) if i < nGp else mg(cd(i), cj(i), c)
@table(nu, 4)
def ug(m: Nat, c: Nat) -> Real: return centred(us(m), c)
assert all(cd(i) < 2 * P and cj(i) < nB for i in range(nC)) and nGp <= nC and n0 <= nD and all(dprim(p) < nC for p in range(n0))

# ---- 3. The long-range kernel W lies above the modes of all the pieces ----
def mraw(t: Nat, k: Nat, l: Nat) -> Real: ...
def craw(k: Nat, i: Nat) -> Real: ...
def ge(p: Nat, i: Nat) -> Real: ...
def rowD(p: Nat, q: Nat) -> Nat: ...
def rowG(p: Nat, q: Nat) -> Nat: ...
@table(nT, nK, nL)
def mT(t: Nat, k: Nat, l: Nat) -> Real: return mraw(t, k, l) if 0.001 <= og(l, 0) - wh(t) else 0
@table(nT, nL, 4)
def hg(t: Nat, l: Nat, c: Nat) -> Real: return max(og(l, 0) - wh(t), 0.001) if c == 0 else og(l, c)
@table(2*P, nT, nL, 4)
def hm(d: Nat, t: Nat, l: Nat, c: Nat) -> Real: return turn(d, hg(t, l, 0), hg(t, l, 1), hg(t, l, 2), hg(t, l, 3), c)
@table(2*P, nT, nL, nL)
def M0(d: Nat, t: Nat, l: Nat, j: Nat) -> Real: return heat(hg(t, l, 0) + hm(d, t, j, 0), d2(hg(t, l, 1) - hm(d, t, j, 1), hg(t, l, 2) - hm(d, t, j, 2), hg(t, l, 3) - hm(d, t, j, 3)))
@table(2*P, nT, nL, nK)
def M1(d: Nat, t: Nat, l: Nat, k: Nat) -> Real: return sum(mT(t, k, j) * M0(d, t, l, j) for j in range(nL))
@table(2*P, nK, nK)
def M2(d: Nat, i: Nat, k: Nat) -> Real: return dl(d, i, k) - sum(ww(t) * sum(mT(t, i, l) * M1(d, t, l, k) for l in range(nL)) for t in range(nT))
assert all(psd(2 * nK, lambda I, J: sum(rho(q, d, I % 2, J % 2) * M2(d, I // 2, J // 2) for d in range(2 * P))) for q in range(P // 2 + 1))
@table(nK, nL)
def fc(k: Nat, l: Nat) -> Real: return sum(ww(t) * mT(t, k, l) for t in range(nT))
def fg(t: Nat, j: Nat, c: Nat) -> Real: return centred(wh(t) + hwid(j), c)
def fm(d: Nat, t: Nat, j: Nat, c: Nat) -> Real: return turn(d, fg(t, j, 0), fg(t, j, 1), fg(t, j, 2), fg(t, j, 3), c)
hartree = sum(ww(t) * sum(hraw(j, 0) * (hraw(k, 0) * heat(fg(t, j, 0) + fm(d, t, k, 0), d2(fg(t, j, 1) - fm(d, t, k, 1), fg(t, j, 2) - fm(d, t, k, 2), fg(t, j, 3) - fm(d, t, k, 3)))) for d in range(2 * P) for j in range(nH) for k in range(nH)) for t in range(nT))
assert all(craw(k, rowG(q, p)) == -craw(k, rowG(p, q)) for k in range(nK) for p in range(nG) for q in range(nG))

# ---- 4. The piece's functions: U times approximants, commutators, the two sets of orbitals, and the Pauli orbitals ----
def lif(p: Nat, r: Nat) -> Real: ...
def bath(p: Nat, i: Nat) -> Real: ...
def phi(y: Nat, i: Nat) -> Real: ...
def omega(j: Nat, i: Nat) -> Real: ...
def graw(y: Nat, i: Nat) -> Real: ...
def mirror(s: Nat, i: Nat) -> Real: ...
def gpar(y: Nat) -> Nat: ...
def half(i: Nat) -> Nat: ...
oG = nU + nG
oD = oG + nG
oW = oD + nD
nY = oW + nW
nI = nUp + nL * nGp
@table(nY, nC)
def gB(y: Nat, i: Nat) -> Real: return 0 if i < nGp else mirror(gpar(y), i) * graw(y, half(i))
# Cm(nD) makes the orbitals from primitives, and Bm(nD) is its exact inverse.
@table(nD+1, nD, nD)
def Cm(k: Nat, p: Nat, r: Nat) -> Real: return kron(p, r) if k == 0 else sum(lif(p, j) * Cm(k - 1, j, r) for j in range(nD)) if p == k - 1 else Cm(k - 1, p, r)
@table(nD+1, nD, nD)
def Bm(k: Nat, r: Nat, p: Nat) -> Real: return kron(r, p) if k == 0 else Bm(k - 1, r, p) + Bm(k - 1, r, k - 1) / lif(k - 1, k - 1) * (kron(k - 1, p) - lif(k - 1, p))
assert all(lif(p, p) != 0 for p in range(nD))
def bas(r: Nat, i: Nat) -> Real: return kron(dprim(r), i) if r < n0 else bath(r - n0, i)
@table(nY, nC)
def cB(y: Nat, i: Nat) -> Real: return 0 if y < oG else (ge(y - oG, i) if i < nGp else 0) if y < oD else sum(Cm(nD, y - oD, r) * bas(r, i) for r in range(nD)) if y < oW else omega(y - oW, i)
@table(nL, nG, nG)
def cl(l: Nat, p: Nat, q: Nat) -> Real: return sum(fc(k, l) * craw(k, rowG(p, q)) for k in range(nK))
def ln(y: Nat) -> Nat: return nUp if y < nU else nL * nGp if y < oG else 0
def off(y: Nat) -> Nat: return 0 if y < nU else nUp
@table(oG, max(nUp,nL*nGp))
def cA(y: Nat, k: Nat) -> Real: return (phi(y, k) if y < nU else sum(cl(k // nGp, p, y - nU) * ge(p, k % nGp) for p in range(nG))) if k < ln(y) else 0
def nt(k: Nat) -> Nat: return nu if k < nUp else 1
def pr(k: Nat) -> Nat: return uprim(k) if k < nUp else (k - nUp) % nGp
def lg(k: Nat, m: Nat, c: Nat) -> Real: return ug(m, c) if k < nUp else og((k - nUp) // nGp, c)
@table(nu, nI, 4)
def pg(m: Nat, k: Nat, c: Nat) -> Real: return mulc(lg(k, m, 0), lg(k, m, c), cg(pr(k), 0), cg(pr(k), c), c)
@table(nu, nI)
def pc(m: Nat, k: Nat) -> Real: return (uc(m) if k < nUp else 1) * heat(lg(k, m, 0) + cg(pr(k), 0), d2(lg(k, m, 1) - cg(pr(k), 1), lg(k, m, 2) - cg(pr(k), 2), lg(k, m, 3) - cg(pr(k), 3)))
@table(nC, nC)
def OC(i: Nat, j: Nat) -> Real: return heat(cg(j, 0) + cg(i, 0), d2(cg(j, 1) - cg(i, 1), cg(j, 2) - cg(i, 2), cg(j, 3) - cg(i, 3)))
@table(nC, nC)
def KC(i: Nat, j: Nat) -> Real: return kinf(cg(j, 0) + cg(i, 0), d2(cg(j, 1) - cg(i, 1), cg(j, 2) - cg(i, 2), cg(j, 3) - cg(i, 3)))
@table(nC, nC)
def CC(i: Nat, j: Nat) -> Real: return couf(cg(j, 0) + cg(i, 0), d2(cg(j, 1) - cg(i, 1), cg(j, 2) - cg(i, 2), cg(j, 3) - cg(i, 3)))
@table(nC, nI)
def AO(i: Nat, k: Nat) -> Real: return sum(pc(m, k) * heat(pg(m, k, 0) + cg(i, 0), d2(pg(m, k, 1) - cg(i, 1), pg(m, k, 2) - cg(i, 2), pg(m, k, 3) - cg(i, 3))) for m in range(nt(k)))
@table(nC, nY)
def aO(i: Nat, y: Nat) -> Real: return sum(cA(y, k) * AO(i, off(y) + k) for k in range(ln(y)))
@table(nC, nY)
def bO(i: Nat, y: Nat) -> Real: return sum(cB(y, j) * OC(i, j) for j in range(nC))
@table(nY, nY)
def SS(y: Nat, z: Nat) -> Real: return sum(cB(z, i) * bO(i, y) for i in range(nC))
assert psd(nU, lambda y, z: kron(y, z) - sum(phi(z, i) * aO(uprim(i), y) for i in range(nUp)))

# ---- 5. Sums of squares on each set of orbitals (particle-hole singlet A, triplet B, two-hole Q) ----
def up(u: Nat) -> Nat: ...
def uq(u: Nat) -> Nat: ...
def digits(i: Nat) -> Nat: ...
def high(i: Nat) -> Nat: ...
def num(i: Nat) -> Real: return sgn(digits(i)) * real(digits(i) // 2 + 128 * high(i))
def npr(n: Nat) -> Nat: return n * (n + 1) // 2
@table(nPair)
def pw(u: Nat) -> Real: return 0.5 if up(u) == uq(u) else 1
def fld(n: Nat, p: Nat, q: Nat) -> Real: return sum(pw(u) * real((1 if up(u) == p and uq(u) == q else 0) + (1 if uq(u) == p and up(u) == q else 0)) for u in range(npr(n)))
assert all(up(u) < n0 and uq(u) < n0 for u in range(npr(n0))) and all(fld(n0, p, q) == 1 for p in range(n0) for q in range(n0))
assert all(up(u) < nD and uq(u) < nD for u in range(npr(nD))) and all(fld(nD, p, q) == 1 for p in range(nD) for q in range(nD))
assert all(up(u) < nG and uq(u) < nG for u in range(npr(nG))) and all(fld(nG, p, q) == 1 for p in range(nG) for q in range(nG))
def rows(s: Nat) -> Nat: ...
def label(s: Nat, i: Nat) -> Nat: ...
def rank(s: Nat, w: Nat, l: Nat) -> Nat: ...
def start(s: Nat, w: Nat, i: Nat) -> Nat: ...
def flip(s: Nat, w: Nat, i: Nat) -> Nat: ...
def scale(s: Nat, w: Nat, i: Nat) -> Real: ...
def mean(s: Nat, p: Nat, q: Nat) -> Real: ...
def slack(s: Nat, w: Nat, p: Nat, q: Nat) -> Real: ...
@table(3, rows(0), rows(0+2))
def FD(w: Nat, i: Nat, a: Nat) -> Real: return scale(0, w, i) * num(start(0, w, i) + a) * (1 if a < flip(0, w, i) else -1) if a < rank(0, w, label(0, i)) else 0
@table(3, rows(0), rows(0))
def ZD(w: Nat, i: Nat, j: Nat) -> Real: return sum(FD(w, i, a) * FD(w, j, a) for a in range(rank(0, w, label(0, i)))) if label(0, i) == label(0, j) else 0
def zD(w: Nat, p: Nat, q: Nat, r: Nat, s: Nat) -> Real: return ZD(w, rowD(p, q), rowD(r, s)) + slack(0, w, p, q) * slack(0, w, p, q) if p == r and q == s else ZD(w, rowD(p, q), rowD(r, s))
def SD(p: Nat, q: Nat) -> Real: return SS(oD + p, oD + q)
@table(3, rows(1), rows(1+2))
def FG(w: Nat, i: Nat, a: Nat) -> Real: return scale(1, w, i) * num(start(1, w, i) + a) * (1 if a < flip(1, w, i) else -1) if a < rank(1, w, label(1, i)) else 0
@table(3, rows(1), rows(1))
def ZG(w: Nat, i: Nat, j: Nat) -> Real: return sum(FG(w, i, a) * FG(w, j, a) for a in range(rank(1, w, label(1, i)))) if label(1, i) == label(1, j) else 0
def zG(w: Nat, p: Nat, q: Nat, r: Nat, s: Nat) -> Real: return ZG(w, rowG(p, q), rowG(r, s)) + slack(1, w, p, q) * slack(1, w, p, q) if p == r and q == s else ZG(w, rowG(p, q), rowG(r, s))
def SG(p: Nat, q: Nat) -> Real: return SS(oG + p, oG + q)
@table(rows(1), rows(1))
def ZC(i: Nat, j: Nat) -> Real: return sum(craw(k, i) * craw(k, j) for k in range(nK)) / 2
def padq(s: Nat, u: Nat, v: Nat) -> Real: return kron(u, v) if s == 1 and up(u) == uq(u) else 0
def TD(p: Nat, q: Nat, r: Nat, s: Nat) -> Real: return zD(0, p, q, r, s)
def TG(p: Nat, q: Nat, r: Nat, s: Nat) -> Real: return zG(0, p, q, r, s) + ZC(rowG(p, q), rowG(r, s))
cD = sum(zD(0, p, q, r, s) * mean(0, p, q) * mean(0, r, s) + 6 * zD(2, p, q, r, s) * SD(p, r) * SD(q, s) for p in range(nD) for q in range(nD) for r in range(nD) for s in range(nD))
@table(nD, nD)
def XD(p: Nat, q: Nat) -> Real: return sum((TD(r, p, s, q) + 3 * (zD(1, r, p, s, q) - zD(2, r, p, s, q) - zD(2, p, r, q, s))) * SD(r, s) - 2 * zD(0, p, q, r, s) * mean(0, r, s) for r in range(nD) for s in range(nD))
def VD(p: Nat, q: Nat, r: Nat, s: Nat) -> Real: return TD(r, p, q, s) - zD(1, r, p, q, s) + 2 * (zD(2, p, q, r, s) - zD(1, s, p, q, r)) + zD(2, p, q, s, r)
def WD(s: Nat, u: Nat, v: Nat) -> Real: return pw(u) * pw(v) / 2 * (VD(up(u), uq(u), up(v), uq(v)) + VD(uq(u), up(u), uq(v), up(v)) + sgn(s) * (VD(up(u), uq(u), uq(v), up(v)) + VD(uq(u), up(u), up(v), uq(v)))) - padq(s, u, v)
cG = sum(zG(0, p, q, r, s) * mean(1, p, q) * mean(1, r, s) + 6 * zG(2, p, q, r, s) * SG(p, r) * SG(q, s) for p in range(nG) for q in range(nG) for r in range(nG) for s in range(nG))
@table(nG, nG)
def XG(p: Nat, q: Nat) -> Real: return sum((TG(r, p, s, q) + 3 * (zG(1, r, p, s, q) - zG(2, r, p, s, q) - zG(2, p, r, q, s))) * SG(r, s) - 2 * zG(0, p, q, r, s) * mean(1, r, s) for r in range(nG) for s in range(nG))
def VG(p: Nat, q: Nat, r: Nat, s: Nat) -> Real: return TG(r, p, q, s) - zG(1, r, p, q, s) + 2 * (zG(2, p, q, r, s) - zG(1, s, p, q, r)) + zG(2, p, q, s, r)
def WG(s: Nat, u: Nat, v: Nat) -> Real: return pw(u) * pw(v) / 2 * (VG(up(u), uq(u), up(v), uq(v)) + VG(uq(u), up(u), uq(v), up(v)) + sgn(s) * (VG(up(u), uq(u), uq(v), up(v)) + VG(uq(u), up(u), up(v), uq(v)))) - padq(s, u, v)
assert all(psd(npr(nG), lambda u, v: -WG(s, u, v)) for s in range(2))
nuc = sum(36 / sqrt(d2(ctr(B, 1) - ctr(A, 1), ctr(B, 2) - ctr(A, 2), ctr(B, 3) - ctr(A, 3))) for A in range(2 * P) for B in range(A))
loc0 = cD + cG + 2 * sum(SS(oW + j, oW + j) for j in range(nW))
assert claimed <= nuc and claimed <= show(nuc - real(12 * P) * (kappa + real(2 * P) * shift + W0 / 2) - real(2 * P) * (hartree / 2 + loc0))

# ---- 6. What lies outside the basis: its potential energy (a trace), and its overlap with the piece's functions ----
def LL(a: Nat, y: Nat) -> Real: ...
def NN(y: Nat, z: Nat) -> Real: ...
@table(nZ, nC)
def zraw(k: Nat, i: Nat) -> Real: return 0 if i < nGp else mirror(gpar(nY + k), i) * graw(nY + k, half(i))
@table(nC, nC)
def EC(i: Nat, j: Nat) -> Real: return KC(i, j) + kappa * OC(i, j)
@table(nZ, nC)
def ZE(k: Nat, i: Nat) -> Real: return sum(zraw(k, j) * EC(i, j) for j in range(nC))
assert psd(nZ, lambda k, l: kron(k, l) - sum(zraw(l, i) * ZE(k, i) for i in range(nC)))
@table(nC)
def cr(i: Nat) -> Real: return d2(cg(i, 1) - rad, cg(i, 2), cg(i, 3))
@table(nv, 3)
def lw(m: Nat, k: Nat) -> Real: return lc(m, k) / heat(1 / la(m, k), 0)
@table(nv, 3)
def lz(m: Nat, k: Nat) -> Real: return 1 / la(m, k)
def three(s: Real, u: Real, v: Real, ab: Real, ra: Real, rb: Real) -> Real: return heat(PI * (u * v + s * (u + v)), PI * (s * ab + v * ra + u * rb))
def LUint(i: Nat, j: Nat) -> Real:
    ab = d2(cg(i, 1) - cg(j, 1), cg(i, 2) - cg(j, 2), cg(i, 3) - cg(j, 3))
    return sum((1 + 1 / ue(m)) * sum(fw(m, a) * (fw(m, b) * sum(lw(m, k) * three(lz(m, k), ul(m, a) + cg(i, 0), ul(m, b) + cg(j, 0), ab, cr(i), cr(j)) for k in range(3))) for a in range(nf(m)) for b in range(nf(m))) for m in range(nv))
@table(nC, nC)
def LUhalf(i: Nat, j: Nat) -> Real: return LUint(i, j) if nGp <= j and j <= i else 0
@table(nC, nC)
def LU(i: Nat, j: Nat) -> Real: return LUhalf(i, j) if j <= i else LUhalf(j, i)
def gram(m: Nat, s: Real) -> Real: return sum(fw(m, a) * (fw(m, b) * heat(ul(m, a) + ul(m, b) + s, 0)) for a in range(nf(m)) for b in range(nf(m)))
def gm(m: Nat) -> Real: return res0 * gram(m, 0) + sum(exp(rraw(j, 0)) * gram(m, exp(rraw(j, 1))) for j in range(nR))
trc = sum((1 + 1 / ue(m)) * (gm(m) * sum(lw(m, k) for k in range(3))) for m in range(nv)) - sum(zraw(k, i) * sum(zraw(k, j) * LU(i, j) for j in range(nC)) for k in range(nZ) for i in range(nC))
tau = 1 - 8 * hdy * real(2 * P)
assert show((1 + eps) * (eta0 + real(2 * P) * (trc + floor0 / kappa)) + real(2 * P) * theta) <= tau
def Aint(l: Nat, k: Nat) -> Real: return sum(pc(m, k) * sum(pc(n, l) * couf(pg(m, k, 0) + pg(n, l, 0), d2(pg(m, k, 1) - pg(n, l, 1), pg(m, k, 2) - pg(n, l, 2), pg(m, k, 3) - pg(n, l, 3))) for n in range(nt(l))) for m in range(nt(k)))
@table(nI, nI)
def Ahalf(l: Nat, k: Nat) -> Real: return Aint(l, k) if k < l else Aint(l, k) / 2 if k == l else 0
@table(nC, nI)
def AC(i: Nat, k: Nat) -> Real: return sum(pc(m, k) * couf(pg(m, k, 0) + cg(i, 0), d2(pg(m, k, 1) - cg(i, 1), pg(m, k, 2) - cg(i, 2), pg(m, k, 3) - cg(i, 3))) for m in range(nt(k)))
@table(nY, nC)
def fB(y: Nat, i: Nat) -> Real: return cB(y, i) + kappa * gB(y, i)
@table(nI, nY)
def H1(l: Nat, y: Nat) -> Real: return sum(cA(y, k) * Ahalf(l, off(y) + k) for k in range(min(ln(y), l + 1 - off(y))))
@table(nY, nY)
def GA(y: Nat, z: Nat) -> Real: return sum(cA(z, k) * H1(off(z) + k, y) for k in range(ln(z)))
@table(nC, nY)
def H2(i: Nat, y: Nat) -> Real: return 2 * sum(cA(y, k) * AC(i, off(y) + k) for k in range(ln(y))) + sum(fB(y, j) * CC(i, j) for j in range(nC))
@table(nC, nY)
def H3(i: Nat, y: Nat) -> Real: return 2 * (aO(i, y) + sum(fB(y, j) * OC(i, j) for j in range(nC))) + sum(gB(y, j) * KC(i, j) for j in range(nC))
@table(nY, nY)
def Gam(y: Nat, z: Nat) -> Real: return GA(y, z) + GA(z, y) + sum(fB(z, i) * H2(i, y) for i in range(nC)) + sum(gB(z, i) * H3(i, y) for i in range(nC))
@table(nY, nY)
def GL(a: Nat, z: Nat) -> Real: return sum(LL(a, y) * Gam(y, z) for y in range(nY))
assert psd(nY, lambda a, b: kron(a, b) - sum(LL(b, z) * GL(a, z) for z in range(nY)))

# ---- 7. The one-electron operator that is left over is nonnegative ----
def ND(y: Nat, z: Nat) -> Real: return (-XD(y - oD, z - oD) if oD <= z and z < oD + nD else 0) if oD <= y and y < oD + nD else 0
def NG(y: Nat, z: Nat) -> Real: return (-XG(y - oG, z - oG) if oG <= z and z < oG + nG else 0) if oG <= y and y < oG + nG else 0
def NJ(y: Nat, z: Nat) -> Real: return (kron(y - nU, z - oG) if oG <= z and z < oG + nG else 0) if nU <= y and y < nU + nG else 0
def NW(y: Nat, z: Nat) -> Real: return (kron(y - oW, z - oW) if oW <= z and z < oW + nW else 0) if oW <= y and y < oW + nW else 0
def NU(y: Nat, z: Nat) -> Real: return (kron(y - 0, z - 0) if 0 <= z and z < 0 + nU else 0) if 0 <= y and y < 0 + nU else 0
@table(nY, nY)
def Nloc(y: Nat, z: Nat) -> Real: return ND(y, z) + NG(y, z) + NJ(y, z) + NW(y, z)
def Qyy(y: Nat, z: Nat) -> Real: return Nloc(y, z) + 1 / eps * NU(y, z) - NN(y, z)
def Qyz(y: Nat, z: Nat) -> Real: return Nloc(y, z) - 2 * NU(y, z)
@table(nY, nY)
def Qzz(y: Nat, z: Nat) -> Real: return Nloc(y, z) + theta * sum(LL(a, y) * LL(a, z) for a in range(nY))
assert psd(nY + nY, lambda y, z: (Qyy(y, z) if z < nY else Qyz(y, z - nY)) if y < nY else Nloc(y - nY, z) if z < nY else Qzz(y - nY, z - nY))
Umax = real(2 * P) * sum(uc(m) * heat(us(m), 0) for m in range(nu))
def Upot(s: Real, x: Real, y: Real, z: Real) -> Real:
    @table(2*P)
    def r2(A: Nat) -> Real: return -d2(x - ctr(A, 1), y - ctr(A, 2), z - ctr(A, 3))
    @table(nu)
    def w(m: Nat) -> Real: return 1 / (s + us(m))
    return sum(uc(m) * heat(s + us(m), 0) * sum(exp(r2(A) * w(m)) for A in range(2 * P)) for m in range(nu))
def bm(d: Nat, i: Nat, j: Nat, c: Nat) -> Real: return mulc(bg(i, 0), bg(i, c), mg(d, j, 0), mg(d, j, c), c)
def Ob(d: Nat, i: Nat, j: Nat) -> Real: return heat(bg(i, 0) + mg(d, j, 0), d2(bg(i, 1) - mg(d, j, 1), bg(i, 2) - mg(d, j, 2), bg(i, 3) - mg(d, j, 3)))
def Ub(d: Nat, i: Nat, j: Nat) -> Real: return 0 if Ob(d, i, j) * Umax <= tiny else Ob(d, i, j) * Upot(bm(d, i, j, 0), bm(d, i, j, 1), bm(d, i, j, 2), bm(d, i, j, 3))
@table(2*P, nB, nB)
def Mk(d: Nat, i: Nat, j: Nat) -> Real: return tau * (kinf(bg(i, 0) + mg(d, j, 0), d2(bg(i, 1) - mg(d, j, 1), bg(i, 2) - mg(d, j, 2), bg(i, 3) - mg(d, j, 3))) + kappa * Ob(d, i, j)) - (1 + 1 / eps) * (Ub(d, i, j) + tiny * real(2 * P) * nB * dl(d, i, j))
@table(2*P, nB, nI)
def BO(d: Nat, j: Nat, k: Nat) -> Real: return sum(pc(m, k) * heat(pg(m, k, 0) + mg(d, j, 0), d2(pg(m, k, 1) - mg(d, j, 1), pg(m, k, 2) - mg(d, j, 2), pg(m, k, 3) - mg(d, j, 3))) for m in range(nt(k)))
@table(2*P, nB, nC)
def BC(d: Nat, j: Nat, i: Nat) -> Real: return heat(cg(i, 0) + mg(d, j, 0), d2(cg(i, 1) - mg(d, j, 1), cg(i, 2) - mg(d, j, 2), cg(i, 3) - mg(d, j, 3)))
@table(2*P, nB, nY)
def Bt(d: Nat, j: Nat, y: Nat) -> Real: return sum(cA(y, k) * BO(d, j, off(y) + k) for k in range(ln(y))) + (0 if y < oG else sum(cB(y, i) * BC(d, j, i) for i in range(nC)))
def Bk(d: Nat, y: Nat, j: Nat) -> Real: return Bt(d, j, y)
@table(2*P, nY, nB)
def Nk(d: Nat, y: Nat, j: Nat) -> Real: return sum(NN(y, z) * Bk(d, z, j) for z in range(nY))
@table(P//2+1, 2*nB, 2*nY)
def Bq(q: Nat, J: Nat, I: Nat) -> Real: return sum(rho(q, d, I % 2, J % 2) * Bk(d, I // 2, J // 2) for d in range(2 * P))
@table(P//2+1, 2*nB, 2*nY)
def Nq(q: Nat, J: Nat, I: Nat) -> Real: return sum(rho(q, d, I % 2, J % 2) * Nk(d, I // 2, J // 2) for d in range(2 * P))
assert all(psd(2 * nB, lambda I, J: sum(rho(q, d, I % 2, J % 2) * Mk(d, I // 2, J // 2) for d in range(2 * P)) + sum(Bq(q, I, Y) * Nq(q, J, Y) for Y in range(2 * nY))) for q in range(P // 2 + 1))

# ---- 8. The atom's share of the short-range repulsion lies above the two-electron part of the squares ----
def kv(c: Nat) -> Real: ...
def lraw(i: Nat) -> Real: ...
def lsign(s: Nat, l: Nat, p: Nat, q: Nat) -> Real: ...
def lwt(o: Nat, j: Nat) -> Real: ...
def tix(p: Nat, q: Nat) -> Nat: ...
def lrank(s: Nat) -> Nat: ...
def lstart(s: Nat, a: Nat) -> Nat: ...
def lblock(s: Nat, a: Nat) -> Nat: ...
def orbit(u: Nat) -> Nat: ...
def lmem(o: Nat, j: Nat) -> Nat: ...
@table(2*P, 4)
def tilt(d: Nat, c: Nat) -> Real: return turn(d, 0, kv(1), kv(2), kv(3), c) - kv(c)
@table(npr(n0), 4)
def qg(u: Nat, c: Nat) -> Real: return mulc(cg(dprim(up(u)), 0), cg(dprim(up(u)), c), cg(dprim(uq(u)), 0), cg(dprim(uq(u)), c), c)
@table(npr(n0), 2*P)
def qw(u: Nat, d: Nat) -> Real: return heat(cg(dprim(up(u)), 0) + cg(dprim(uq(u)), 0), d2(cg(dprim(up(u)), 1) - cg(dprim(uq(u)), 1), cg(dprim(up(u)), 2) - cg(dprim(uq(u)), 2), cg(dprim(up(u)), 3) - cg(dprim(uq(u)), 3))) * exp(tilt(d, 1) * qg(u, 1) + tilt(d, 2) * qg(u, 2) + tilt(d, 3) * qg(u, 3) + qg(u, 0) / 4 * d2(tilt(d, 1), tilt(d, 2), tilt(d, 3)))
@table(npr(n0), 2*P, 4)
def qc(u: Nat, d: Nat, c: Nat) -> Real: return qg(u, c) + qg(u, 0) / 2 * tilt(d, c)
assert all(0 < 1 + yraw(k, 1) * (2 * qg(u, 0)) for k in range(nYt) for u in range(npr(n0))) and all(tix(p, q) < npr(n0) and (up(tix(p, q)) == p and uq(tix(p, q)) == q or up(tix(p, q)) == q and uq(tix(p, q)) == p) for p in range(n0) for q in range(n0))
def Yint(u: Nat, v: Nat) -> Real:
    @table(nYt)
    def den(k: Nat) -> Real: return 1 + yraw(k, 1) * (qg(u, 0) + qg(v, 0))
    @table(nYt)
    def amp(k: Nat) -> Real: return yraw(k, 0) / (den(k) * sqrt(den(k)))
    @table(nYt)
    def rate(k: Nat) -> Real: return -yraw(k, 1) / den(k)
    @table(2*P)
    def r2(d: Nat) -> Real: return d2(qc(u, d, 1) - qc(v, d, 1), qc(u, d, 2) - qc(v, d, 2), qc(u, d, 3) - qc(v, d, 3))
    return sum(qw(u, d) * qw(v, d) * sum(amp(k) * exp(rate(k) * r2(d)) for k in range(nYt)) for d in range(2 * P))
@table(npr(n0), npr(n0))
def Yhalf(u: Nat, v: Nat) -> Real: return Yint(u, v) if v <= u else 0
def Ysym(u: Nat, v: Nat) -> Real: return Yhalf(u, v) if v <= u else Yhalf(v, u)
@table(2, npr(n0), npr(n0))
def YS(s: Nat, v: Nat, u: Nat) -> Real: return 2 * (Ysym(tix(up(u), up(v)), tix(uq(u), uq(v))) + sgn(s) * Ysym(tix(up(u), uq(v)), tix(uq(u), up(v))))
def L0(s: Nat, a: Nat, p: Nat, q: Nat) -> Real: return lsign(s, lblock(s, a), p, q) * lraw(lstart(s, a) + orbit(tix(p, q)))
def Lm(s: Nat, a: Nat, p: Nat, q: Nat) -> Real: return L0(s, a, p, q) + sgn(s) * L0(s, a, q, p)
@table(2, lrank(2), npr(n0))
def L1(s: Nat, a: Nat, u: Nat) -> Real: return pw(u) * Lm(s, a, up(u), uq(u))
# The product of L1 and YS, summed first over each orbit of mirror-image pairs (see the last assertion).
@table(2, 4, npr(n0))
def Lsg(s: Nat, l: Nat, u: Nat) -> Real: return pw(u) * (lsign(s, l, up(u), uq(u)) + sgn(s) * lsign(s, l, uq(u), up(u)))
@table(2, 4, npr(n0), lrank(3))
def YO(s: Nat, l: Nat, v: Nat, o: Nat) -> Real: return sum(lwt(o, j) * (Lsg(s, l, lmem(o, j)) * YS(s, v, lmem(o, j))) for j in range(4))
@table(2, npr(n0), lrank(2))
def YL(s: Nat, v: Nat, a: Nat) -> Real: return sum(lraw(lstart(s, a) + o) * YO(s, lblock(s, a), v, o) for o in range(lrank(3))) if a < lrank(s) else 0
assert all(psd(lrank(s), lambda a, b: kron(a, b) - sum(L1(s, b, v) * YL(s, v, a) for v in range(npr(n0)))) for s in range(2))
@table(2, lrank(2), n0, n0)
def L2(s: Nat, a: Nat, p: Nat, q: Nat) -> Real: return Lm(s, a, p, q)
@table(2, lrank(2), nD, n0)
def L3(s: Nat, a: Nat, r: Nat, p: Nat) -> Real: return sum(Bm(nD, q, r) * L2(s, a, p, q) for q in range(n0))
@table(2, npr(nD), lrank(2))
def L4(s: Nat, u: Nat, a: Nat) -> Real: return pw(u) * sum(Bm(nD, p, up(u)) * L3(s, a, uq(u), p) for p in range(n0))
def Lgram(s: Nat, u: Nat, v: Nat) -> Real: return sum(L4(s, u, a) * L4(s, v, a) for a in range(lrank(s)))
assert all(psd(npr(nD), lambda u, v: (2 * Lgram(s, u, v) if v < u else Lgram(s, u, v) if v == u else 0) - WD(s, u, v)) for s in range(2))

# ---- 9. The shape of the layers ----
assert all(0 <= lc(m, 0) and 0 <= 2 * lc(m, 0) + lc(m, 1) and 0 <= lc(m, 0) + lc(m, 1) + lc(m, 2) for m in range(nv))
assert all(0 <= lb(m, 0) and 0 <= 2 * lb(m, 0) + lb(m, 1) and 0 <= lb(m, 0) + lb(m, 1) + lb(m, 2) for m in range(nv))
nE = nu + nv * 3
@table(nE)
def ec(k: Nat) -> Real: return -(uc(k) * heat(us(k), 0)) if k < nu else lc((k - nu) // 3, (k - nu) % 3)
@table(nE)
def ea(k: Nat) -> Real: return 1 / us(k) if k < nu else la((k - nu) // 3, (k - nu) % 3)
def Elow(u: Real, x: Real) -> Real: return floor0 + sum(under(ec(k), ea(k), u, x) for k in range(nE))
assert x5(0) <= 0 and 0 <= floor0 and 0 <= floor0 + sum(min(ec(k), 0) * exp(-ea(k) * x5(nX5)) for k in range(nE)) and all(0 <= Elow(x5(i), x5(i)) and 0 <= Elow(x5(i), x5(i + 1)) for i in range(nX5))
# The orbits of pairs cover each pair once.
assert all(tix(up(u), uq(u)) == u and tix(uq(u), up(u)) == u and sum(lwt(o, j) if lmem(o, j) == u else 0 for o in range(lrank(3)) for j in range(4)) == 1 for u in range(npr(n0))) and all(lmem(o, j) < npr(n0) and orbit(lmem(o, j)) == o for o in range(lrank(3)) for j in range(4))
```

The certificate's arrays, by value or by size: size: 25; par: 10; x1: 137216; x2: 27671; x3: 71681; x4: 12001; x5: 4001; wraw: 37 × 2; hraw: 6 × 2; uraw: 27 × 2; yraw: 6 × 2; rraw: 79 × 2; vraw: 19 × 4; lc: 19 × 3; fw: 19 × 3; fraw: 19 × 3; nf = [3, 3, 3, 3, 3, 3, 3, 3, 3, 2, 2, 1, 1, 1, 1, 1, 1, 1, 1]; braw: 516 × 4; eraw: 209 × 4; oraw: 44 × 4; cd: 1708; cj: 1708; uprim: 420; dprim: 80; mraw: 37 × 44 × 44; craw: 44 × 2601; ge: 75 × 209; rowD: 84 × 84; rowG: 75 × 75; lif: 84 × 84; bath: 4 × 1708; phi: 300 × 420; omega: 8 × 1708; graw: 1230 × 1075; gpar: 1230; half: 1708; mirror: 2 × 1708; up: 3570; uq: 3570; digits: 1890409; high: 1890409; rows = [2433, 2601, 209, 267]; label: 2 × 2601; rank: 2 × 3 × 5; start: 2 × 3 × 2601; flip: 2 × 3 × 2601; scale: 2 × 3 × 2601; mean: 2 × 84 × 84; slack: 2 × 3 × 84 × 84; kv = [0.0, 14.883836259969042, 0.0, 0.0]; lraw: 974623; lsign: 2 × 4 × 80 × 80; orbit: 3240; lmem: 1027 × 4; lwt: 1027 × 4; tix: 84 × 84; lrank = [563, 386, 563, 1027]; lblock: 2 × 564; lstart: 2 × 564; LL: 542 × 542; NN: 542 × 542.

The calls to `show` printed:

```text
[-699.5371596166531970085694 +/- 5.76e-16]
[0.9936714515875848277171780 +/- 2.25e-9]
```

## Proof

Comments that start with `-->` or `/->` are Lean's own output: what is new in the first goal and its hypotheses before the next tactic, apart from very long entries. In them, … is a subterm that hasn't changed since that goal or hypothesis was last shown.

```lean
set_option maxHeartbeats 1000000
open MeasureTheory Finset Function
open Real (exp exp_pos)
open scoped FourierTransform Real
noncomputable section
namespace Ring18

/-! ## Gaussians, and the overlap, kinetic and Coulomb forms -/

def heat (s r : ℝ) : ℝ := exp (-r / s) / (π * s * √(π * s))

lemma heat_pos {s : ℝ} (h : 0 < s) (r : ℝ) : 0 < heat s r := by unfold heat; positivity

lemma heat_le {s r : ℝ} (h : 0 < s) {t : ℝ} (hr : t ≤ r) : heat s r ≤ heat s t := by
  unfold heat; /-> ⊢ rexp (-r / s) / (π * s * √(π * s)) ≤ rexp (-t / s) / (π * s * √(π * s)) -/ gcongr

lemma heat_eq (s r : ℝ) : heat s r = heat s 0 * exp (-r / s) := by simp [heat]; /-> ⊢ rexp (-r / s) / (π * s * √(π * s)) = (√(π * s))⁻¹ * (s⁻¹ * π⁻¹) * rexp (-r / s) -/ ring

@[ext] structure Gau where
  s : ℝ
  c : Space
  pos : 0 < s

def Gau.f (a : Gau) (x : Space) : ℝ := heat a.s (‖x - a.c‖ ^ 2)
def ov (a b : Gau) : ℝ := heat (a.s + b.s) (‖a.c - b.c‖ ^ 2)
def Gau.mul (a b : Gau) : Gau :=
  ⟨a.s * b.s / (a.s + b.s), (b.s / (a.s + b.s)) • a.c + (a.s / (a.s + b.s)) • b.c,
    by have := a.pos; have := b.pos; /-> this✝ : 0 < a.s;  this : 0 < b.s  ⊢ 0 < a.s * b.s / (a.s + b.s) -/ positivity⟩

lemma nsq (x : Space) : ‖x‖ ^ 2 = x 0 ^ 2 + x 1 ^ 2 + x 2 ^ 2 := by
  simp [EuclideanSpace.norm_sq_eq, Fin.sum_univ_three]

lemma Gau.f_pos (a : Gau) (x) : 0 < a.f x := heat_pos a.pos _
lemma Gau.f_le (a : Gau) (x) : a.f x ≤ heat a.s 0 := heat_le a.pos (by positivity)
@[fun_prop] lemma Gau.cont (a : Gau) : Continuous a.f := by unfold Gau.f heat; /-> ⊢ Continuous fun x => rexp (-‖x - a.c‖ ^ 2 / a.s) / (π * a.s * √(π * a.s)) -/ fun_prop
lemma ov_comm (a b : Gau) : ov a b = ov b a := by simp [ov, add_comm, norm_sub_rev]

lemma Gau.f_mul (a b : Gau) (x) : a.f x * b.f x = ov a b * (a.mul b).f x := by
  have ha := a.pos; have hb := b.pos
  --> ha : 0 < a.s;  hb : 0 < b.s
  simp only [Gau.f, ov, heat, div_mul_div_comm, ← Real.exp_add, Gau.mul]
  --> ⊢ rexp (-‖x - a.c‖ ^ 2 / a.s + -‖x - b.c‖ ^ 2 / b.s) / (π * a.s * √(π * a.s) * (π * b.s * √(π * b.s))) = rexp (-‖a.c - b.c‖ ^ 2 / (a.s + b.s) + -‖x - ((b.s / (a.s + b.s)) • a.c + (a.s / (a.s + b.s)) • b.c)‖ ^ 2 / (a.s * b.s / (a.s + b.s))) / (π * (a.s + b.s) * √(π * (a.s + b.s)) * (π * (a.s * b.s / (a.s + b.s)) * √(π * (a.s * b.s / (a.s + b.s)))))
  congr 1
  --> ⊢ rexp (-‖x - a.c‖ ^ 2 / a.s + -‖x - b.c‖ ^ 2 / b.s) = rexp (-‖a.c - b.c‖ ^ 2 / (a.s + b.s) + -‖x - ((b.s / (a.s + b.s)) • a.c + (a.s / (a.s + b.s)) • b.c)‖ ^ 2 / (a.s * b.s / (a.s + b.s)))
  · congr 1; simp [nsq]; field_simp; ring
  --> ⊢ π * a.s * √(π * a.s) * (π * b.s * √(π * b.s)) = … * …
  · have h : ∀ u v : ℝ, 0 ≤ u → u * √u * (v * √v) = (u * v) * √(u * v) := by
      intro u v hu; rw [Real.sqrt_mul hu]; /-> u v : ℝ;  hu : 0 ≤ u  ⊢ u * √u * (v * √v) = u * v * (√u * √v) -/ ring
    rw [h _ _ (by positivity), h _ _ (by positivity)]
    --> ⊢ π * a.s * (π * b.s) * √(π * a.s * (π * b.s)) = π * (a.s + b.s) * (π * (a.s * b.s / (a.s + b.s))) * √(π * (a.s + b.s) * (π * (a.s * b.s / (a.s + b.s))))
    have : π * (a.s + b.s) * (π * (a.s * b.s / (a.s + b.s))) = π * a.s * (π * b.s) := by field_simp
    rw [this]

def tk (p : Space) : ℝ := π ^ 2 * ‖p‖ ^ 2
lemma tk_nonneg (p) : 0 ≤ tk p := by unfold tk; positivity
@[fun_prop] lemma tk_cont : Continuous tk := by unfold tk; /-> ⊢ Continuous fun p => π ^ 2 * ‖p‖ ^ 2 -/ fun_prop
lemma tk_pos : ∀ᵐ p : Space, 0 < tk p := by
  filter_upwards [Measure.ae_ne volume (0 : Space)] with p hp
  --> p : Space;  hp : p ≠ 0
  unfold tk; /-> ⊢ 0 < π ^ 2 * ‖p‖ ^ 2 -/ positivity

lemma int_gauss {b : ℝ} (h : 0 < b) : Integrable fun x : Space => exp (-b * ‖x‖ ^ 2) := by
  apply Integrable.of_integral_ne_zero
  rw [GaussianFourier.integral_rexp_neg_mul_sq_norm h]; positivity

lemma int_tk {s : ℝ} (h : 0 < s) : Integrable fun p => exp (-s * tk p) := by
  convert int_gauss (b := s * π ^ 2) (by positivity) using 3; unfold tk; /-> x✝ : Space  ⊢ -s * (π ^ 2 * ‖x✝‖ ^ 2) = -(s * π ^ 2) * ‖x✝‖ ^ 2 -/ ring

lemma Gau.int (a : Gau) : Integrable a.f := by
  have := ((int_gauss (inv_pos.2 a.pos)).comp_sub_right a.c).const_mul (heat a.s 0)
  --> this : Integrable (fun x => heat a.s 0 * rexp (-a.s⁻¹ * ‖x - a.c‖ ^ 2)) volume
  refine this.congr (.of_forall fun x => ?_)
  --> x : Space  ⊢ (fun x => heat a.s 0 * rexp (-a.s⁻¹ * ‖x - a.c‖ ^ 2)) x = a.f x
  rw [Gau.f, heat_eq a.s (_ ^ 2)]; dsimp only; congr 2; /-> ⊢ -a.s⁻¹ * ‖x - a.c‖ ^ 2 = -‖x - a.c‖ ^ 2 / a.s -/ ring

def FT (f : Space → ℝ) : Space → ℂ := 𝓕 fun x => (f x : ℂ)
def ph (c p : Space) : ℂ := Complex.exp (↑(-2 * π * inner ℝ c p) * Complex.I)
lemma ph_norm (c p) : ‖ph c p‖ = 1 := Complex.norm_exp_ofReal_mul_I _
lemma FT_eq (f p) : FT f p = ∫ x, ph x p * f x := Real.fourier_eq' _ _
lemma ph_int {f : Space → ℝ} (h : Integrable f) (p) : Integrable fun x => ph x p * f x :=
  h.ofReal.bdd_mul (c := 1) (Continuous.aestronglyMeasurable (by unfold ph; /-> ⊢ Continuous fun x => Complex.exp (↑(-2 * π * inner ℝ x p) * Complex.I) -/ fun_prop))
    (.of_forall fun _ => (ph_norm _ _).le)

lemma FT_gauss {b : ℝ} (h : 0 < b) (p) :
    FT (fun x => exp (-b * ‖x‖ ^ 2)) p = ↑(π / b * √(π / b) * exp (-tk p / b)) := by
  have := fourier_gaussian_innerProductSpace (b := b) (by simpa) p
  --> this : 𝓕 (fun v => Complex.exp (-↑b * ↑‖v‖ ^ 2)) p = (↑π / ↑b) ^ (↑(Module.finrank ℝ Space) / 2) * Complex.exp (-↑π ^ 2 * ↑‖p‖ ^ 2 / ↑b)
  have e : π / b * √(π / b) = (π / b) ^ (3 / 2 : ℝ) := by
    rw [Real.sqrt_eq_rpow, ← Real.rpow_one_add' (by positivity)] <;> norm_num
  rw [e, Complex.ofReal_mul, Complex.ofReal_cpow (by positivity)]
  --> ⊢ FT (fun x => rexp (-b * ‖x‖ ^ 2)) p = ↑(π / b) ^ ↑(3 / 2) * ↑(rexp (-tk p / b))
  simpa [FT, tk] using this

lemma Gau.FT (a : Gau) (p) : FT a.f p = ↑(exp (-a.s * tk p)) * ph a.c p := by
  have ha := a.pos
  --> ha : 0 < a.s
  have h := FT_gauss (inv_pos.2 ha) p
  --> h : Ring18.FT (fun x => rexp (-a.s⁻¹ * ‖x‖ ^ 2)) p = ↑(π / a.s⁻¹ * √(π / a.s⁻¹) * rexp (-tk p / a.s⁻¹))
  rw [FT_eq] at h ⊢
  --> h : ∫ (x : Space), ph x p * ↑(rexp (-a.s⁻¹ * ‖x‖ ^ 2)) = ↑(π / a.s⁻¹ * √(π / a.s⁻¹) * rexp (-tk p / a.s⁻¹))
  --> ⊢ ∫ (x : Space), ph x p * ↑(a.f x) = ↑(rexp (-a.s * tk p)) * ph a.c p
  rw [← integral_add_right_eq_self _ a.c]
  --> ⊢ ∫ (x : Space), ph (x + a.c) p * ↑(a.f (x + a.c)) ∂volume = ↑(rexp (-a.s * tk p)) * ph a.c p
  have : ∀ x, ph (x + a.c) p * a.f (x + a.c) = ph a.c p * heat a.s 0 * (ph x p * ↑(exp (-a.s⁻¹ * ‖x‖ ^ 2))) := by
    intro x
    --> x : Space
    have : ph (x + a.c) p = ph x p * ph a.c p := by
      simp only [ph, ← Complex.exp_add, inner_add_left]; congr 1; push_cast; /-> ⊢ -2 * ↑π * (↑(inner ℝ x p) + ↑(inner ℝ a.c p)) * Complex.I = -2 * ↑π * ↑(inner ℝ x p) * Complex.I + -2 * ↑π * ↑(inner ℝ a.c p) * Complex.I -/ ring
    rw [this, Gau.f, heat_eq, add_sub_cancel_right]; push_cast; /-> ⊢ ph x p * ph a.c p * (↑(heat a.s 0) * Complex.exp (-↑‖x‖ ^ 2 / ↑a.s)) = ph a.c p * ↑(heat a.s 0) * (ph x p * Complex.exp (-(↑a.s)⁻¹ * ↑‖x‖ ^ 2)) -/ ring_nf
  simp only [this, integral_const_mul, h]
  --> ⊢ ph a.c p * ↑(heat a.s 0) * ↑(π / a.s⁻¹ * √(π / a.s⁻¹) * rexp (-tk p / a.s⁻¹)) = ↑(rexp (-a.s * tk p)) * ph a.c p
  rw [mul_assoc, mul_comm, ← Complex.ofReal_mul]; congr 2
  --> ⊢ heat a.s 0 * (π / a.s⁻¹ * √(π / a.s⁻¹) * rexp (-tk p / a.s⁻¹)) = rexp (-a.s * tk p)
  simp [heat]; /-> ⊢ (√(π * a.s))⁻¹ * (a.s⁻¹ * π⁻¹) * (π * a.s * √(π * a.s) * rexp (-(tk p * a.s))) = rexp (-(a.s * tk p)) -/ field_simp

def cs (c p : Space) : ℝ := (ph c p).re
lemma cs_le (c p) : ‖cs c p‖ ≤ 1 := (Complex.abs_re_le_norm _).trans (ph_norm _ _).le
@[fun_prop] lemma cs_cont (c) : Continuous (cs c) := by unfold cs ph; /-> ⊢ Continuous fun p => (Complex.exp (↑(-2 * π * inner ℝ c p) * Complex.I)).re -/ fun_prop

lemma int_heat {s : ℝ} (h : 0 < s) (c) : ∫ p, exp (-s * tk p) * cs c p = heat s (‖c‖ ^ 2) := by
  have hb : 0 < s * π ^ 2 := by positivity
  have h1 := congrArg Complex.re (FT_gauss hb c)
  --> h1 : (FT (fun x => rexp (-(s * π ^ 2) * ‖x‖ ^ 2)) c).re = (↑(π / (s * π ^ 2) * √(π / (s * π ^ 2)) * rexp (-tk c / (s * π ^ 2)))).re
  have h2 := integral_re (ph_int (int_gauss hb) c)
  --> h2 : ∫ (x : Space), RCLike.re (ph x c * ↑(rexp (-(s * π ^ 2) * ‖x‖ ^ 2))) = RCLike.re (∫ (x : Space), ph x c * ↑(rexp (-(s * π ^ 2) * ‖x‖ ^ 2)))
  rw [FT_eq, Complex.ofReal_re] at h1
  --> h1 : (∫ (x : Space), ph x c * ↑(rexp (-(s * π ^ 2) * ‖x‖ ^ 2))).re = … * rexp (-tk c / (s * π ^ 2))
  simp only [RCLike.re_to_complex, h1, Complex.re_mul_ofReal] at h2
  --> h2 : ∫ (x : Space), (ph x c).re * rexp (-(s * π ^ 2) * ‖x‖ ^ 2) = π / (s * π ^ 2) * √(π / (s * π ^ 2)) * rexp (-tk c / (s * π ^ 2))
  convert h2 using 1
  --> ⊢ ∫ (p : Space), rexp (-s * tk p) * cs c p = ∫ (x : Space), (ph x c).re * rexp (-(s * π ^ 2) * ‖x‖ ^ 2)
  · congr 1; ext p; simp only [cs, ph, real_inner_comm, tk]; /-> p : Space  ⊢ rexp (-s * (π ^ 2 * ‖p‖ ^ 2)) * (Complex.exp (↑(-2 * π * inner ℝ c p) * Complex.I)).re = (Complex.exp (↑(-2 * π * inner ℝ c p) * Complex.I)).re * rexp (-(s * π ^ 2) * ‖p‖ ^ 2) -/ ring_nf
  --> ⊢ heat s (‖c‖ ^ 2) = π / (s * π ^ 2) * √(π / (s * π ^ 2)) * rexp (-tk c / (s * π ^ 2))
  · have e : π / (s * π ^ 2) = (π * s)⁻¹ := by field_simp
    rw [e, Real.sqrt_inv, heat, tk]; /-> ⊢ rexp (-‖c‖ ^ 2 / s) / (π * s * √(π * s)) = (π * s)⁻¹ * (√(π * s))⁻¹ * rexp (-(π ^ 2 * ‖c‖ ^ 2) / (s * π ^ 2)) -/ field_simp

lemma Gau.inner (a b : Gau) (p) : inner ℝ (Ring18.FT a.f p) (Ring18.FT b.f p) = exp (-(a.s + b.s) * tk p) * cs (a.c - b.c) p := by
  have : ph (a.c - b.c) p = ph a.c p * (starRingEnd ℂ) (ph b.c p) := by
    simp only [ph, ← Complex.exp_conj, ← Complex.exp_add, inner_sub_left, map_mul, Complex.conj_ofReal, Complex.conj_I]
    --> ⊢ Complex.exp (↑(-2 * π * (Inner.inner ℝ a.c p - Inner.inner ℝ b.c p)) * Complex.I) = Complex.exp (↑(-2 * π * Inner.inner ℝ a.c p) * Complex.I + ↑(-2 * π * Inner.inner ℝ b.c p) * -Complex.I)
    congr 1; push_cast; /-> ⊢ -2 * ↑π * (↑(Inner.inner ℝ a.c p) - ↑(Inner.inner ℝ b.c p)) * Complex.I = -2 * ↑π * ↑(Inner.inner ℝ a.c p) * Complex.I + -2 * ↑π * ↑(Inner.inner ℝ b.c p) * -Complex.I -/ ring
  rw [a.FT, b.FT, ← Complex.real_smul, ← Complex.real_smul, real_inner_smul_left, real_inner_smul_right,
    ← mul_assoc, ← Real.exp_add, real_inner_comm, cs, this, Complex.inner]
  --> ⊢ rexp (-a.s * tk p + -b.s * tk p) * (ph a.c p * (starRingEnd ℂ) (ph b.c p)).re = rexp (-(a.s + b.s) * tk p) * (ph a.c p * (starRingEnd ℂ) (ph b.c p)).re
  congr 2; /-> ⊢ -a.s * tk p + -b.s * tk p = -(a.s + b.s) * tk p -/ ring

lemma tk_exp {s : ℝ} (h : 0 < s) (p) : tk p * exp (-(2 * s) * tk p) ≤ s⁻¹ * exp (-s * tk p) := by
  have e : exp (-s * tk p) = exp (s * tk p) * exp (-(2 * s) * tk p) := by rw [← Real.exp_add]; /-> ⊢ rexp (-s * tk p) = rexp (s * tk p + -(2 * s) * tk p) -/ ring_nf
  rw [e, ← mul_assoc]; gcongr
  --> ⊢ tk p ≤ s⁻¹ * rexp (s * tk p)
  rw [le_inv_mul_iff₀ h]; /-> ⊢ s * tk p ≤ rexp (s * tk p) -/ linarith [Real.add_one_le_exp (s * tk p)]

lemma FT_add {f g : Space → ℝ} (hf : Integrable f) (hg : Integrable g) : FT (f + g) = FT f + FT g := by
  ext p; /-> p : Space  ⊢ FT (f + g) p = (FT f + FT g) p -/ simp [FT_eq, mul_add, integral_add (ph_int hf p) (ph_int hg p)]
lemma FT_sub {f g : Space → ℝ} (hf : Integrable f) (hg : Integrable g) : FT (f - g) = FT f - FT g := by
  ext p; /-> p : Space  ⊢ FT (f - g) p = (FT f - FT g) p -/ simp [FT_eq, mul_sub, integral_sub (ph_int hf p) (ph_int hg p)]
lemma FT_smul (c : ℝ) (f : Space → ℝ) : FT (c • f) = c • FT f := by
  ext p; /-> p : Space  ⊢ FT (c • f) p = (c • FT f) p -/ simp [FT_eq, ← integral_const_mul, mul_left_comm]
lemma FT_cont {f : Space → ℝ} (hf : Integrable f) : Continuous (FT f) :=
  VectorFourier.fourierIntegral_continuous Real.continuous_fourierChar continuous_inner hf.ofReal
lemma FT_le (f : Space → ℝ) (p) : ‖FT f p‖ ≤ ∫ x, |f x| := by
  rw [FT_eq]; refine (norm_integral_le_integral_norm _).trans ?_; /-> ⊢ ∫ (a : Space), ‖ph a p * ↑(f a)‖ ≤ ∫ (x : Space), |f x| -/ simp [ph_norm]

def wt (x : Space) : ℝ := exp (-2 * ‖x‖)
lemma wt_pos (x) : 0 < wt x := exp_pos _
lemma wt_le (x) : wt x ≤ 1 := by simp [wt]
@[fun_prop] lemma wt_cont : Continuous wt := by unfold wt; fun_prop

structure Good (f : Space → ℝ) : Prop where
  cont : Continuous f
  int : Integrable f
  f0 : Integrable (FT f)
  f2 : Integrable fun p => tk p • FT f p
  dom : ∃ C, ∀ x, |f x| ≤ C * wt x

/-- The one-electron functions that we use. -/
def VS : Submodule ℝ (Space → ℝ) where
  carrier := {f | Good f}
  zero_mem' := by
    --> ⊢ 0 ∈ {f | Good f}
    have : FT 0 = 0 := by simpa using FT_smul 0 0
    exact ⟨continuous_const, integrable_zero _ _ _, by simp [this], by simp [this], 0, by simp⟩
  add_mem' {f g} hf hg := by
    --> ⊢ f + g ∈ {f | Good f}
    obtain ⟨C, hC⟩ := hf.dom; obtain ⟨D, hD⟩ := hg.dom
    --> C : ℝ;  hC : ∀ (x : Space), |f x| ≤ C * wt x;  D : ℝ;  hD : ∀ (x : Space), |g x| ≤ D * wt x
    refine ⟨hf.cont.add hg.cont, hf.int.add hg.int, ?_, ?_, C + D, fun x => ?_⟩
    --> ⊢ Integrable (FT (f + g)) volume
    · rw [FT_add hf.int hg.int]; /-> ⊢ Integrable (FT f + FT g) volume -/ exact hf.f0.add hg.f0
    --> ⊢ Integrable (fun p => tk p • FT (f + g) p) volume
    · simp only [FT_add hf.int hg.int, Pi.add_apply, smul_add]; /-> ⊢ Integrable (fun p => tk p • FT f p + tk p • FT g p) volume -/ exact hf.f2.add hg.f2
    --> x : Space  ⊢ |(f + g) x| ≤ (C + D) * wt x
    · exact (abs_add_le _ _).trans (by linarith [hC x, hD x])
  smul_mem' c f hf := by
    --> ⊢ c • f ∈ {f | Good f}
    obtain ⟨C, hC⟩ := hf.dom
    --> C : ℝ;  hC : ∀ (x : Space), |f x| ≤ C * wt x
    refine ⟨hf.cont.const_smul c, hf.int.smul c, ?_, ?_, |c| * C, fun x => ?_⟩
    --> ⊢ Integrable (FT (c • f)) volume
    · rw [FT_smul]; /-> ⊢ Integrable (c • FT f) volume -/ exact hf.f0.smul c
    --> ⊢ Integrable (fun p => tk p • FT (c • f) p) volume
    · simp only [FT_smul, Pi.smul_apply, smul_comm _ c]; /-> ⊢ Integrable (fun p => c • tk p • FT f p) volume -/ exact hf.f2.smul c
    --> x : Space  ⊢ |(c • f) x| ≤ |c| * C * wt x
    · simp only [Pi.smul_apply, smul_eq_mul, abs_mul, mul_assoc]; gcongr; /-> ⊢ |f x| ≤ C * wt x -/ exact hC x

def V : Type := VS
instance : AddCommGroup V := inferInstanceAs (AddCommGroup VS)
instance : Module ℝ V := inferInstanceAs (Module ℝ VS)
@[coe] def V.fn (f : V) : Space → ℝ := Subtype.val f
instance : CoeFun V fun _ => Space → ℝ := ⟨V.fn⟩
lemma V.good (f : V) : Good f := Subtype.property f
def V.mk (f : Space → ℝ) (h : Good f) : V := (⟨f, h⟩ : VS)
@[simp] lemma V.mk_fn (f h) : (V.mk f h).fn = f := rfl
@[ext] lemma V.ext {f g : V} (h : ∀ x, f x = g x) : f = g := Subtype.ext (funext h)
@[simp] lemma V.add_fn (f g : V) : (f + g).fn = f.fn + g.fn := rfl
@[simp] lemma V.sub_fn (f g : V) : (f - g).fn = f.fn - g.fn := rfl
@[simp] lemma V.smul_fn (c : ℝ) (f : V) : (c • f).fn = c • f.fn := rfl
@[simp] lemma V.zero_fn : (0 : V).fn = 0 := rfl
@[simp] lemma V.sum_fn {α} (s : Finset α) (f : α → V) (x) : (∑ i ∈ s, f i).fn x = ∑ i ∈ s, f i x := by
  classical induction s using Finset.induction_on <;> simp [*]
@[fun_prop] lemma V.cont (f : V) : Continuous f.fn := f.good.cont
lemma V.dom (f : V) : ∃ C, 0 ≤ C ∧ ∀ x, |f x| ≤ C * wt x := by
  obtain ⟨C, h⟩ := f.good.dom
  --> C : ℝ;  h : ∀ (x : Space), |↑f x| ≤ C * wt x
  exact ⟨C, nonneg_of_mul_nonneg_left ((abs_nonneg _).trans (h 0)) (wt_pos 0), h⟩

/-- Bounded and measurable. -/
def Bd {X} [MeasurableSpace X] (f : X → ℝ) : Prop := Measurable f ∧ ∃ C, ∀ x, |f x| ≤ C
section
variable {X Y : Type} [MeasurableSpace X] [MeasurableSpace Y] {f g : X → ℝ}
lemma Bd.const (c : ℝ) : Bd fun _ : X => c := ⟨measurable_const, |c|, fun _ => le_rfl⟩
lemma Bd.add : Bd f → Bd g → Bd fun x => f x + g x := …  -- left out, as it's much like another proof
lemma Bd.sub : Bd f → Bd g → Bd fun x => f x - g x
  | ⟨a, C, h⟩, ⟨b, D, k⟩ => ⟨a.sub b, C + D, fun x => (abs_sub _ _).trans (add_le_add (h x) (k x))⟩
lemma Bd.mul : Bd f → Bd g → Bd fun x => f x * g x := …  -- left out, as it's much like another proof
lemma Bd.comp {t : Y → X} (ht : Measurable t) : Bd f → Bd fun y => f (t y)
  | ⟨a, C, h⟩ => ⟨a.comp ht, C, fun _ => h _⟩
lemma Bd.sum {α} {s : Finset α} {f : α → X → ℝ} (h : ∀ i, Bd (f i)) : Bd fun x => ∑ i ∈ s, f i x := …  -- left out, as it's much like another proof
lemma Bd.int {μ : Measure X} (h : Bd f) (hg : Integrable g μ) : Integrable (fun x => f x * g x) μ := by
  obtain ⟨a, C, h⟩ := h
  exact hg.bdd_mul (c := C) a.aestronglyMeasurable (.of_forall h)
end

lemma V.bd (f : V) : Bd f.fn := by
  obtain ⟨C, h0, h⟩ := f.dom
  --> C : ℝ;  h0 : 0 ≤ C;  h : ∀ (x : Space), |↑f x| ≤ C * wt x
  exact ⟨f.cont.measurable, C, fun x => (h x).trans (mul_le_of_le_one_right h0 (wt_le x))⟩
lemma V.int2 (f g : V) : Integrable fun x => f x * g x := f.bd.int g.good.int

lemma Gau.good (a : Gau) : Good a.f := by
  have ha := a.pos
  --> ha : 0 < a.s
  have hn : ∀ p, ‖Ring18.FT a.f p‖ = exp (-a.s * tk p) := by
    intro p; rw [a.FT, norm_mul, ph_norm, Complex.norm_real]; /-> p : Space  ⊢ ‖rexp (-a.s * tk p)‖ * 1 = rexp (-a.s * tk p) -/ simp
  refine ⟨a.cont, a.int, ?_, ?_, heat a.s 0 * exp (a.s + 2 * ‖a.c‖), fun x => ?_⟩
  --> ⊢ Integrable (Ring18.FT a.f) volume
  · exact (int_tk ha).mono' (FT_cont a.int).aestronglyMeasurable (.of_forall fun p => (hn p).le)
  --> ⊢ Integrable (fun p => tk p • Ring18.FT a.f p) volume
  · refine ((int_tk (half_pos ha)).const_mul (a.s / 2)⁻¹).mono'
      (tk_cont.smul (FT_cont a.int)).aestronglyMeasurable (.of_forall fun p => ?_)
    --> p : Space  ⊢ ‖tk p • Ring18.FT a.f p‖ ≤ (a.s / 2)⁻¹ * rexp (-(a.s / 2) * tk p)
    rw [norm_smul, hn, Real.norm_of_nonneg (tk_nonneg p)]
    --> ⊢ tk p * rexp (-a.s * tk p) ≤ (a.s / 2)⁻¹ * rexp (-(a.s / 2) * tk p)
    refine le_of_eq_of_le ?_ (tk_exp (half_pos ha) p); /-> ⊢ tk p * rexp (-a.s * tk p) = tk p * rexp (-(2 * (a.s / 2)) * tk p) -/ ring_nf
  --> x : Space  ⊢ |a.f x| ≤ heat a.s 0 * rexp (a.s + 2 * ‖a.c‖) * wt x
  · rw [abs_of_pos (a.f_pos x), Gau.f, heat_eq, mul_assoc, wt, ← Real.exp_add]
    --> ⊢ heat a.s 0 * rexp (-‖x - a.c‖ ^ 2 / a.s) ≤ heat a.s 0 * rexp (a.s + 2 * ‖a.c‖ + -2 * ‖x‖)
    have := heat_pos ha 0
    --> this : 0 < heat a.s 0
    gcongr
    --> ⊢ -‖x - a.c‖ ^ 2 / a.s ≤ a.s + 2 * ‖a.c‖ + -2 * ‖x‖
    rw [div_le_iff₀ ha]
    --> ⊢ -‖x - a.c‖ ^ 2 ≤ (a.s + 2 * ‖a.c‖ + -2 * ‖x‖) * a.s
    nlinarith [norm_sub_norm_le x a.c, sq_nonneg (‖x - a.c‖ - a.s)]

def Gau.v (a : Gau) : V := V.mk a.f a.good
@[simp] lemma Gau.v_fn (a : Gau) : a.v.fn = a.f := rfl
lemma Gau.bd (a : Gau) : Bd a.f := a.v.bd

def Adm (m : Space → ℝ) : Prop := ∀ f : V, Integrable fun p => m p • FT f p

lemma int_inner {m f g : Space → ℝ} (h : Integrable fun p => m p • FT f p) (hg : Integrable g) :
    Integrable fun p => m p * inner ℝ (FT f p) (FT g p) := by
  simp only [← real_inner_smul_left]
  --> ⊢ Integrable (fun p => inner ℝ (m p • FT f p) (FT g p)) volume
  refine (h.norm.mul_const (∫ x, |g x|)).mono' (h.1.inner (FT_cont hg).aestronglyMeasurable) (.of_forall fun p => ?_)
  --> p : Space  ⊢ ‖inner ℝ (m p • FT f p) (FT g p)‖ ≤ ‖m p • FT f p‖ * ∫ (x : Space), |g x|
  exact (norm_inner_le_norm _ _).trans (by gcongr; /-> ⊢ ‖FT g p‖ ≤ ∫ (x : Space), |g x| -/ exact FT_le _ _)

lemma Adm.int {m} (h : Adm m) (f g : V) : Integrable fun p => m p * inner ℝ (FT f p) (FT g p) :=
  int_inner (h f) g.good.int

def form {m} (h : Adm m) : V →ₗ[ℝ] V →ₗ[ℝ] ℝ :=
  LinearMap.mk₂ ℝ (fun f g : V => ∫ p, m p * inner ℝ (FT f p) (FT g p))
    (fun f f' g => by
      --> ⊢ ∫ (p : Space), m p * inner ℝ (FT (↑(f + f')) p) (FT (↑g) p) = (∫ (p : Space), m p * inner ℝ (FT (↑f) p) (FT (↑g) p)) + ∫ (p : Space), m p * inner ℝ (FT (↑f') p) (FT (↑g) p)
      simp only [V.add_fn, FT_add f.good.int f'.good.int, Pi.add_apply, inner_add_left, mul_add]
      --> ⊢ ∫ (p : Space), … + … = (∫ (p : Space), m p * inner ℝ (FT (↑f) p) (FT (↑g) p)) + ∫ (p : Space), m p * inner ℝ (FT (↑f') p) (FT (↑g) p)
      exact integral_add (h.int _ _) (h.int _ _))
    (fun c f g => by
      --> ⊢ ∫ (p : Space), m p * inner ℝ (FT (↑(c • f)) p) (FT (↑g) p) = c • ∫ (p : Space), m p * inner ℝ (FT (↑f) p) (FT (↑g) p)
      simp only [V.smul_fn, FT_smul, Pi.smul_apply, real_inner_smul_left, mul_left_comm _ c, integral_const_mul, smul_eq_mul])
    (fun g f f' => by
      --> ⊢ ∫ (p : Space), m p * inner ℝ (FT (↑g) p) (FT (↑(f + f')) p) = (∫ (p : Space), m p * inner ℝ (FT (↑g) p) (FT (↑f) p)) + ∫ (p : Space), m p * inner ℝ (FT (↑g) p) (FT (↑f') p)
      simp only [V.add_fn, FT_add f.good.int f'.good.int, Pi.add_apply, inner_add_right, mul_add]
      --> ⊢ ∫ (p : Space), … + … = (∫ (p : Space), m p * inner ℝ (FT (↑g) p) (FT (↑f) p)) + ∫ (p : Space), m p * inner ℝ (FT (↑g) p) (FT (↑f') p)
      exact integral_add (h.int _ _) (h.int _ _))
    (fun c f g => by
      --> ⊢ ∫ (p : Space), m p * inner ℝ (FT (↑f) p) (FT (↑(c • g)) p) = c • ∫ (p : Space), m p * inner ℝ (FT (↑f) p) (FT (↑g) p)
      simp only [V.smul_fn, FT_smul, Pi.smul_apply, real_inner_smul_right, mul_left_comm _ c, integral_const_mul, smul_eq_mul])

lemma form_eq {m} (h : Adm m) (f g : V) : form h f g = ∫ p, m p * inner ℝ (FT f p) (FT g p) := rfl
lemma form_comm {m} (h : Adm m) (f g : V) : form h f g = form h g f := by
  simp only [form_eq, real_inner_comm]

lemma int_sing {E} [NormedAddCommGroup E] [NormedSpace ℝ E] {f : Space → E} (h : Integrable f) {C} (hC : ∀ x, ‖f x‖ ≤ C) :
    Integrable fun x => (‖x‖ ^ 2)⁻¹ • f x := by
  have hm : AEStronglyMeasurable (fun x => (‖x‖ ^ 2)⁻¹ • f x) volume :=
    (Measurable.aestronglyMeasurable (f := fun x : Space => (‖x‖ ^ 2)⁻¹) (by fun_prop)).smul h.1
  rw [← integrableOn_univ, ← Set.union_compl_self (Metric.ball 0 1)]
  --> ⊢ IntegrableOn (fun x => (‖x‖ ^ 2)⁻¹ • f x) (Metric.ball 0 1 ∪ (Metric.ball 0 1)ᶜ) volume
  refine IntegrableOn.union ?_ ?_
  --> ⊢ IntegrableOn (fun x => (‖x‖ ^ 2)⁻¹ • f x) (Metric.ball 0 1) volume
  · refine integrableOn_ball_of_norm_le_rpow (C := C) (α := 2) (by simp) (by norm_num) (.of_forall fun x => ?_) hm
    --> x : Space  ⊢ ‖(‖x‖ ^ 2)⁻¹ • f x‖ ≤ C * ‖x‖ ^ (-2)
    rw [norm_smul, mul_comm, Real.rpow_neg (norm_nonneg _)]; simp; gcongr; /-> ⊢ ‖f x‖ ≤ C -/ exact hC x
  --> ⊢ IntegrableOn (fun x => (‖x‖ ^ 2)⁻¹ • f x) (Metric.ball 0 1)ᶜ volume
  · refine h.norm.integrableOn.mono' hm.restrict ?_
    --> ⊢ ∀ᵐ (a : Space) ∂volume.restrict (Metric.ball 0 1)ᶜ, ‖(‖a‖ ^ 2)⁻¹ • f a‖ ≤ ‖f a‖
    filter_upwards [ae_restrict_mem Metric.isOpen_ball.measurableSet.compl] with x hx
    --> x : Space;  hx : x ∈ (Metric.ball 0 1)ᶜ  ⊢ ‖(‖x‖ ^ 2)⁻¹ • f x‖ ≤ ‖f x‖
    simp at hx
    --> hx : 1 ≤ ‖x‖
    rw [norm_smul]; refine mul_le_of_le_one_left (norm_nonneg _) ?_
    --> ⊢ ‖(‖x‖ ^ 2)⁻¹‖ ≤ 1
    simp; /-> ⊢ (‖x‖ ^ 2)⁻¹ ≤ 1 -/ exact inv_le_one_of_one_le₀ (one_le_pow₀ hx)

lemma adm1 : Adm fun _ => 1 := fun f => by simpa using f.good.f0
lemma admK : Adm fun p => 2 * tk p := fun f => by simp only [mul_smul]; /-> ⊢ Integrable (fun p => 2 • tk p • FT (↑f) p) volume -/ exact f.good.f2.smul (2 : ℝ)
lemma admC : Adm fun p => (2 * tk p)⁻¹ := fun f => by
  --> ⊢ Integrable (fun p => (fun p => (2 * tk p)⁻¹) p • FT (↑f) p) volume
  simp only [tk, ← mul_assoc, mul_inv (2 * π ^ 2), mul_smul]
  --> ⊢ Integrable (fun p => (2 * π ^ 2)⁻¹ • (‖p‖ ^ 2)⁻¹ • FT (↑f) p) volume
  exact (int_sing f.good.f0 (FT_le _)).smul (2 * π ^ 2)⁻¹

def Ov := form adm1
def Kin := form admK
def Cou := form admC
lemma Ov_comm (f g) : Ov f g = Ov g f := form_comm _ _ _
lemma Kin_comm (f g) : Kin f g = Kin g f := form_comm _ _ _
lemma Cou_comm (f g) : Cou f g = Cou g f := form_comm _ _ _
lemma Kin_nonneg (f) : 0 ≤ Kin f f :=
  integral_nonneg fun p => mul_nonneg (by linarith [tk_nonneg p]) real_inner_self_nonneg

lemma plancherel {f g : Space → ℝ} (hf : Integrable f) (hg : Integrable g) (hc : Continuous g) (h : Integrable (FT g)) :
    ∫ p, inner ℝ (FT f p) (FT g p) = ∫ x, f x * g x := by
  have h1 := VectorFourier.integral_sesq_fourierIntegral_eq_neg_flip (L := innerₗ Space) (μ := volume) (ν := volume)
    (f := fun x => (f x : ℂ)) (innerSL ℂ) Real.continuous_fourierChar continuous_inner hf.ofReal h
  --> h1 : ∫ (ξ : Space), ((innerSL ℂ) (VectorFourier.fourierIntegral 𝐞 volume (innerₗ Space) (fun x => ↑(f x)) ξ)) (FT g ξ) = ∫ (x : Space), ((innerSL ℂ) ↑(f x)) (VectorFourier.fourierIntegral 𝐞 volume (-(innerₗ Space).flip) (FT g) x)
  have h2 := Continuous.fourierInv_fourier_eq (f := fun x => (g x : ℂ)) (by fun_prop) hg.ofReal h
  --> h2 : 𝓕⁻ (𝓕 fun x => ↑(g x)) = fun x => ↑(g x)
  rw [flip_innerₗ] at h1
  --> h1 : … = ∫ (x : Space), ((innerSL ℂ) ↑(f x)) (VectorFourier.fourierIntegral 𝐞 volume (-innerₗ Space) (FT g) x)
  have h3 : ∫ p, inner ℂ (FT f p) (FT g p) = ∫ x, inner ℂ (f x : ℂ) (𝓕⁻ (𝓕 fun x => (g x : ℂ)) x) := h1
  have h4 : Integrable fun p => inner ℂ (FT f p) (FT g p) :=
    (h.norm.const_mul (∫ x, |f x|)).mono' ((FT_cont hf).aestronglyMeasurable.inner h.1)
      (.of_forall fun p => (norm_inner_le_norm _ _).trans (by gcongr; /-> p : Space  ⊢ ‖FT f p‖ ≤ ∫ (x : Space), |f x| -/ exact FT_le _ _))
  have h5 := integral_re h4
  --> h5 : ∫ (x : Space), RCLike.re (inner ℂ (FT f x) (FT g x)) = RCLike.re (∫ (x : Space), inner ℂ (FT f x) (FT g x))
  rw [h3, h2] at h5
  --> h5 : … = RCLike.re (∫ (x : Space), inner ℂ (↑(f x)) ((fun x => ↑(g x)) x))
  refine Eq.trans ?_ (h5.trans ?_)
  --> ⊢ ∫ (p : Space), inner ℝ (FT f p) (FT g p) = ∫ (x : Space), RCLike.re (inner ℂ (FT f x) (FT g x))
  · simp
  --> ⊢ RCLike.re (∫ (x : Space), inner ℂ (↑(f x)) ((fun x => ↑(g x)) x)) = ∫ (x : Space), f x * g x
  · simp only [RCLike.inner_apply, Complex.conj_ofReal, ← Complex.ofReal_mul, integral_complex_ofReal]; /-> ⊢ RCLike.re ↑(∫ (x : Space), g x * f x) = ∫ (x : Space), f x * g x -/ simp [mul_comm]

lemma Ov_eq (f g : V) : Ov f g = ∫ x, f x * g x := by
  simpa only [Ov, form_eq, one_mul] using plancherel f.good.int g.good.int g.cont g.good.f0
lemma Ov_nonneg (f) : 0 ≤ Ov f f := by rw [Ov_eq]; /-> ⊢ 0 ≤ ∫ (x : Space), ↑f x * ↑f x -/ exact integral_nonneg fun _ => mul_self_nonneg _

lemma Ov_gau (a b : Gau) : Ov a.v b.v = ov a b := by
  simp only [Ov, form_eq, one_mul, Gau.v_fn, Gau.inner]; /-> ⊢ ∫ (p : Space), rexp (-(a.s + b.s) * tk p) * cs (a.c - b.c) p = ov a b -/ exact int_heat (add_pos a.pos b.pos) _

lemma deriv_int {h : Space → ℝ} (hi : ∀ s, 0 < s → Integrable fun p => exp (-s * tk p) * h p) {s : ℝ} (hs : 0 < s) :
    HasDerivAt (fun s => ∫ p, exp (-s * tk p) * h p) (-∫ p, tk p * (exp (-s * tk p) * h p)) s := by
  rw [← integral_neg]
  --> ⊢ HasDerivAt … (∫ (a : Space), -(tk a * (rexp (-s * tk a) * h a))) s
  have h4 : 0 < s / 4 := by positivity
  refine (hasDerivAt_integral_of_dominated_loc_of_deriv_le (F' := fun s p => -(tk p * (exp (-s * tk p) * h p)))
    (Ioi_mem_nhds (half_lt_self hs)) ?_ (hi s hs) (tk_cont.aestronglyMeasurable.mul (hi s hs).1).neg
    (.of_forall fun p t ht => ?_) ((hi _ h4).norm.const_mul (s / 4)⁻¹) (.of_forall fun p t _ => ?_)).2
  --> ⊢ ∀ᶠ (x : ℝ) in nhds s, AEStronglyMeasurable (fun p => rexp (-x * tk p) * h p) volume
  · filter_upwards [Ioi_mem_nhds hs] with t ht using (hi t ht).1
  --> p : Space;  t : ℝ;  ht : t ∈ Set.Ioi (s / 2)
  --> ⊢ ‖-(tk p * (rexp (-t * tk p) * h p))‖ ≤ (s / 4)⁻¹ * ‖rexp (-(s / 4) * tk p) * h p‖
  · have := tk_nonneg p
    --> this : 0 ≤ tk p
    simp only [norm_neg, norm_mul, Real.norm_of_nonneg this, Real.norm_of_nonneg (exp_pos _).le, ← mul_assoc]
    --> ⊢ tk p * rexp (-t * tk p) * ‖h p‖ ≤ (s / 4)⁻¹ * rexp (-(s / 4) * tk p) * ‖h p‖
    gcongr ?_ * _
    --> ⊢ tk p * rexp (-t * tk p) ≤ (s / 4)⁻¹ * rexp (-(s / 4) * tk p)
    refine le_trans ?_ (tk_exp h4 p); gcongr; /-> ⊢ 2 * (s / 4) ≤ t -/ linarith [ht.out]
  --> p : Space;  t : ℝ;  x✝ : t ∈ Set.Ioi (s / 2)
  --> ⊢ HasDerivAt (fun x => rexp (-x * tk p) * h p) (-(tk p * (rexp (-t * tk p) * h p))) t
  · exact ((((hasDerivAt_neg t).mul_const (tk p)).exp).mul_const (h p)).congr_deriv (by ring)

lemma heat_deriv {s : ℝ} (hs : 0 < s) (r) : HasDerivAt (heat · r) (-(heat s r * (3 - 2 * r / s) / s) / 2) s := by
  have hp : 0 < π * s := by positivity
  have h1 := (hasDerivAt_id' s).const_mul π
  --> h1 : HasDerivAt (fun y => π * y) (π * 1) s
  refine (((hasDerivAt_const s (-r)).fun_div (hasDerivAt_id' s) hs.ne').exp.fun_div (h1.fun_mul (h1.sqrt hp.ne')) (by positivity)).congr_deriv ?_
  --> ⊢ (rexp (-r / s) * ((0 * s - -r * 1) / s ^ 2) * (π * s * √(π * s)) - rexp (-r / s) * (π * 1 * √(π * s) + π * s * (π * 1 / (2 * √(π * s))))) / (π * s * √(π * s)) ^ 2 = -(heat s r * (3 - 2 * r / s) / s) / 2
  have e := Real.sq_sqrt hp.le; have h0 := Real.sqrt_pos.2 hp
  --> e : √(π * s) ^ 2 = π * s;  h0 : 0 < √(π * s)
  unfold heat; generalize √(π * s) = q at *
  --> q : ℝ;  e : q ^ 2 = π * s;  h0 : 0 < q
  --> ⊢ (… * (π * s * q) - rexp (-r / s) * (π * 1 * q + π * s * (π * 1 / (2 * q)))) / (π * s * q) ^ 2 = -(rexp (-r / s) / (π * s * q) * (3 - 2 * r / s) / s) / 2
  have : π = q ^ 2 / s := by rw [e]; /-> ⊢ π = π * s / s -/ field_simp
  rw [this]; field_simp; /-> ⊢ (s * 0 - -r) * 2 - s * (2 + 1) = -(s * 3 - r * 2) -/ ring

def kinF (s r : ℝ) : ℝ := heat s r * (3 - 2 * r / s) / s
def couF (s r : ℝ) : ℝ := (∫ t in (0 : ℝ)..(√s)⁻¹, exp (-r * t ^ 2)) / (π * √π)

lemma Kin_gau (a b : Gau) : Kin a.v b.v = kinF (a.s + b.s) (‖a.c - b.c‖ ^ 2) := by
  have hs := add_pos a.pos b.pos
  --> hs : 0 < a.s + b.s
  have h1 := deriv_int (h := cs (a.c - b.c)) (fun s hs => (int_tk hs).mul_bdd (cs_cont _).aestronglyMeasurable (.of_forall (cs_le _))) hs
  --> h1 : HasDerivAt (fun s => ∫ (p : Space), rexp (-s * tk p) * cs (a.c - b.c) p) (-∫ (p : Space), tk p * (rexp (-(a.s + b.s) * tk p) * cs (a.c - b.c) p)) (a.s + b.s)
  have h2 := (heat_deriv hs (‖a.c - b.c‖ ^ 2)).unique (h1.congr_of_eventuallyEq (by
    --> ⊢ (fun x => heat x (‖a.c - b.c‖ ^ 2)) =ᶠ[nhds (a.s + b.s)] fun s => ∫ (p : Space), rexp (-s * tk p) * cs (a.c - b.c) p
    filter_upwards [Ioi_mem_nhds hs] with t ht using (int_heat ht _).symm))
  --> h2 : -(heat (a.s + b.s) (‖a.c - b.c‖ ^ 2) * (3 - 2 * ‖a.c - b.c‖ ^ 2 / (a.s + b.s)) / (a.s + b.s)) / 2 = -∫ (p : Space), tk p * (rexp (-(a.s + b.s) * tk p) * cs (a.c - b.c) p)
  simp only [Kin, form_eq, Gau.v_fn, Gau.inner, mul_assoc, integral_const_mul, kinF]
  --> ⊢ 2 * ∫ (a_1 : Space), tk a_1 * (rexp (-(a.s + b.s) * tk a_1) * cs (a.c - b.c) a_1) = heat (a.s + b.s) (‖a.c - b.c‖ ^ 2) * (3 - 2 * ‖a.c - b.c‖ ^ 2 / (a.s + b.s)) / (a.s + b.s)
  linarith

open Filter Topology in
lemma Cou_gau (a b : Gau) : Cou a.v b.v = couF (a.s + b.s) (‖a.c - b.c‖ ^ 2) := by
  set r := ‖a.c - b.c‖ ^ 2
  --> ⊢ (Cou a.v) b.v = couF (a.s + b.s) r
  let h := fun p => (2 * tk p)⁻¹ * cs (a.c - b.c) p
  have hi : ∀ s, 0 < s → Integrable fun p => exp (-s * tk p) * h p := fun s hs => by
    --> s : ℝ;  hs : 0 < s  ⊢ Integrable (fun p => rexp (-s * tk p) * h p) volume
    have := admC.int (Gau.v ⟨s / 2, a.c, half_pos hs⟩) (Gau.v ⟨s / 2, b.c, half_pos hs⟩)
    --> this : Integrable (fun p => (2 * tk p)⁻¹ * inner ℝ (FT (↑{ s := s / 2, c := a.c, pos := ⋯ }.v) p) (FT (↑{ s := s / 2, c := b.c, pos := ⋯ }.v) p)) volume
    simp only [Gau.v_fn, Gau.inner, add_halves] at this
    --> this : Integrable (fun p => (2 * tk p)⁻¹ * (rexp (-s * tk p) * cs (a.c - b.c) p)) volume
    exact this.congr (.of_forall fun p => mul_left_comm _ _ _)
  have hE := fun u => ((by fun_prop : Continuous fun t : ℝ => exp (-r * t ^ 2)).integral_hasStrictDerivAt 0 u).hasDerivAt
  --> hE : ∀ (u : ℝ), HasDerivAt (fun u => ∫ (x : ℝ) in 0..u, rexp (-r * x ^ 2)) (rexp (-r * u ^ 2)) u
  let F := fun s => (∫ p, exp (-s * tk p) * h p) - couF s r
  have hd : ∀ s, 0 < s → HasDerivAt F 0 s := fun s hs => by
    --> s : ℝ;  hs : 0 < s  ⊢ HasDerivAt F 0 s
    have hq := Real.sqrt_pos.2 hs
    --> hq : 0 < √s
    refine ((deriv_int hi hs).sub (((hE _).comp s ((Real.hasDerivAt_sqrt hs.ne').fun_inv hq.ne')).div_const _)).congr_deriv ?_
    --> ⊢ (-∫ (p : Space), tk p * (rexp (-s * tk p) * h p)) - rexp (-r * (√s)⁻¹ ^ 2) * (-(1 / (2 * √s)) / √s ^ 2) / (π * √π) = 0
    have : ∫ p, tk p * (exp (-s * tk p) * h p) = heat s r / 2 := by
      rw [← int_heat hs, ← integral_div]; apply integral_congr_ae
      --> ⊢ (fun a => tk a * (rexp (-s * tk a) * h a)) =ᵐ[volume] fun a_1 => rexp (-s * tk a_1) * cs (a.c - b.c) a_1 / 2
      filter_upwards [tk_pos] with p hp
      --> p : Space;  hp : 0 < tk p
      --> ⊢ tk p * (rexp (-s * tk p) * h p) = rexp (-s * tk p) * cs (a.c - b.c) p / 2
      simp only [h]; /-> ⊢ tk p * (rexp (-s * tk p) * ((2 * tk p)⁻¹ * cs (a.c - b.c) p)) = rexp (-s * tk p) * cs (a.c - b.c) p / 2 -/ field_simp
    rw [this, heat, inv_pow, Real.sq_sqrt hs.le, Real.sqrt_mul Real.pi_pos.le]; field_simp; /-> ⊢ rexp (-(r / s)) * (-1 - -1) = s * π * √π * √s * 2 * 0 -/ ring
  have l1 : Tendsto (fun s => ∫ p, exp (-s * tk p) * h p) atTop (𝓝 (∫ p, 0 * h p)) := by
    refine tendsto_integral_filter_of_dominated_convergence _ ?_ ?_ (hi 1 one_pos).norm ?_
    --> ⊢ ∀ᶠ (n : ℝ) in atTop, AEStronglyMeasurable (fun p => rexp (-n * tk p) * h p) volume
    · filter_upwards [eventually_gt_atTop 0] with s hs using (hi s hs).1
    --> ⊢ ∀ᶠ (n : ℝ) in atTop, ∀ᵐ (a : Space), ‖rexp (-n * tk a) * h a‖ ≤ ‖rexp (-1 * tk a) * h a‖
    · filter_upwards [eventually_ge_atTop 1] with s hs
      --> s : ℝ;  hs : 1 ≤ s  ⊢ ∀ᵐ (a : Space), ‖rexp (-s * tk a) * h a‖ ≤ ‖rexp (-1 * tk a) * h a‖
      refine .of_forall fun p => ?_
      --> p : Space  ⊢ ‖rexp (-s * tk p) * h p‖ ≤ ‖rexp (-1 * tk p) * h p‖
      have := tk_nonneg p
      --> this : 0 ≤ tk p
      simp only [norm_mul, Real.norm_of_nonneg (exp_pos _).le]; /-> ⊢ rexp (-s * tk p) * ‖h p‖ ≤ rexp (-1 * tk p) * ‖h p‖ -/ gcongr
    --> ⊢ ∀ᵐ (a : Space), Tendsto (fun n => rexp (-n * tk a) * h a) atTop (𝓝 (0 * h a))
    · filter_upwards [tk_pos] with p hp
      --> p : Space;  hp : 0 < tk p  ⊢ Tendsto (fun n => rexp (-n * tk p) * h p) atTop (𝓝 (0 * h p))
      exact (Real.tendsto_exp_atBot.comp (tendsto_neg_atTop_atBot.atBot_mul_const hp)).mul_const _
  have l2 := (((hE 0).continuousAt.tendsto).comp (tendsto_inv_atTop_zero.comp Real.tendsto_sqrt_atTop)).div_const (π * √π)
  --> l2 : Tendsto (fun a => ((fun u => ∫ (x : ℝ) in 0..u, rexp (-r * x ^ 2)) ∘ (fun r => r⁻¹) ∘ fun x => √x) a / (π * √π)) atTop (𝓝 ((∫ (x : ℝ) in 0..0, rexp (-r * x ^ 2)) / (π * √π)))
  have l3 : Tendsto F atTop (𝓝 0) := by simpa [F, couF] using l1.sub l2
  have hs := add_pos a.pos b.pos
  --> hs : 0 < a.s + b.s
  have l4 : Tendsto F atTop (𝓝 (F (a.s + b.s))) := tendsto_const_nhds.congr' (by
    --> ⊢ (fun x => F (a.s + b.s)) =ᶠ[atTop] F
    filter_upwards [eventually_gt_atTop 0] with s h
    --> hi : ∀ (s : ℝ), 0 < s → Integrable (fun p => rexp (-s * tk p) * h✝ p) volume
    --> l1 : Tendsto (fun s => ∫ (p : Space), rexp (-s * tk p) * h✝ p) atTop (𝓝 (∫ (p : Space), 0 * h✝ p))
    --> s : ℝ;  h : 0 < s  ⊢ F (a.s + b.s) = F s
    exact isOpen_Ioi.is_const_of_deriv_eq_zero isPreconnected_Ioi (fun s hs => (hd s hs).differentiableAt.differentiableWithinAt)
      (fun s hs => (hd s hs).deriv) hs h)
  rw [← sub_eq_zero.1 (tendsto_nhds_unique l4 l3)]
  --> ⊢ (Cou a.v) b.v = ∫ (p : Space), rexp (-(a.s + b.s) * tk p) * h p
  simp only [Cou, form_eq, Gau.v_fn, Gau.inner]
  --> ⊢ ∫ (p : Space), (2 * tk p)⁻¹ * (rexp (-(a.s + b.s) * tk p) * cs (a.c - b.c) p) = …
  exact integral_congr_ae (.of_forall fun p => mul_left_comm _ _ _)

/-! ## Many-electron functions and one-electron operators -/

lemma wt2_int : Integrable fun x => wt x * wt x := by
  refine (integrable_one_add_norm (E := Space) (r := 4) (by norm_num)).mono'
    (wt_cont.mul wt_cont).aestronglyMeasurable (.of_forall fun x => ?_)
  --> x : Space  ⊢ ‖wt x * wt x‖ ≤ (1 + ‖x‖) ^ (-4)
  rw [wt, ← Real.exp_add, Real.norm_of_nonneg (exp_pos _).le, Real.rpow_def_of_pos (by positivity)]
  --> ⊢ rexp (-2 * ‖x‖ + -2 * ‖x‖) ≤ rexp (Real.log (1 + ‖x‖) * -4)
  gcongr exp ?_
  --> ⊢ -2 * ‖x‖ + -2 * ‖x‖ ≤ Real.log (1 + ‖x‖) * -4
  linarith [Real.log_le_sub_one_of_pos (x := 1 + ‖x‖) (by positivity)]

lemma exists_unit : ∃ o : V, Ov o o = 1 := by
  let a : Gau := ⟨1, 0, one_pos⟩
  have h : 0 < ov a a := heat_pos (add_pos a.pos a.pos) _
  refine ⟨(√(ov a a))⁻¹ • a.v, ?_⟩
  --> ⊢ (Ov ((√(ov a a))⁻¹ • a.v)) ((√(ov a a))⁻¹ • a.v) = 1
  simp [Ov_gau]; field_simp; /-> ⊢ ov a a = √(ov a a) ^ 2 -/ rw [Real.sq_sqrt h.le]
def vac : V := exists_unit.choose
@[simp] lemma vac_vac : Ov vac vac = 1 := exists_unit.choose_spec
lemma vac_int : ∫ x, vac x * vac x = 1 := by rw [← Ov_eq, vac_vac]

section
variable {ι : Type} [Fintype ι] [DecidableEq ι]

lemma exch_mp (i : ι) : MeasurePreserving (fun z : (ι → Space) × Space => (update z.1 i z.2, z.1 i))
    (volume.prod volume) (volume.prod volume) := by
  have hm : Measurable fun z : (ι → Space) × Space => (update z.1 i z.2, z.1 i) := by fun_prop
  refine ⟨hm, (Measure.prod_eq_generateFrom generateFrom_pi MeasurableSpace.generateFrom_measurableSet isPiSystem_pi
    MeasurableSpace.isPiSystem_measurableSet (Measure.FiniteSpanningSetsIn.pi fun _ => volume.toFiniteSpanningSetsIn)
    volume.toFiniteSpanningSetsIn ?_).symm⟩
  --> ⊢ ∀ s ∈ Set.univ.pi '' Set.univ.pi fun i => {s | MeasurableSet s}, ∀ t ∈ {s | MeasurableSet s}, (Measure.map … (volume.prod volume)) (s ×ˢ t) = (Measure.pi fun x => volume) s * volume t
  rintro _ ⟨s, hs, rfl⟩ t ht
  --> s : ι → Set Space;  hs : s ∈ Set.univ.pi fun i => {s | MeasurableSet s};  t : Set Space
  --> ht : t ∈ {s | MeasurableSet s}
  --> ⊢ … (Set.univ.pi s ×ˢ t) = (Measure.pi fun x => volume) (Set.univ.pi s) * volume t
  rw [Measure.map_apply hm ((MeasurableSet.univ_pi (t := s) fun j => hs j trivial).prod ht)]
  --> ⊢ (volume.prod volume) (… ⁻¹' Set.univ.pi s ×ˢ t) = …
  have : (fun z : (ι → Space) × Space => (update z.1 i z.2, z.1 i)) ⁻¹' (Set.univ.pi s ×ˢ t) = Set.univ.pi (update s i t) ×ˢ s i := by
    ext z; simp only [Set.mem_preimage, Set.mem_prod, Set.mem_univ_pi]
    --> z : (ι → Space) × Space
    --> ⊢ (∀ (i_1 : ι), update z.1 i z.2 i_1 ∈ s i_1) ∧ z.1 i ∈ t ↔ (∀ (i_1 : ι), z.1 i_1 ∈ update s i t i_1) ∧ z.2 ∈ s i
    rw [forall_update_iff z.1 (fun j y => y ∈ s j), forall_update_iff s (fun j y => z.1 j ∈ y)]; /-> ⊢ (z.2 ∈ s i ∧ ∀ (x : ι), x ≠ i → z.1 x ∈ s x) ∧ z.1 i ∈ t ↔ (z.1 i ∈ t ∧ ∀ (x : ι), x ≠ i → z.1 x ∈ s x) ∧ z.2 ∈ s i -/ tauto
  rw [this, Measure.prod_prod, volume_pi, Measure.pi_pi, Measure.pi_pi, ← mul_prod_erase _ _ (mem_univ i), ← mul_prod_erase _ _ (mem_univ i),
    prod_congr rfl fun j hj => by rw [update_of_ne (ne_of_mem_erase hj)], update_self]
  --> ⊢ (volume t * ∏ j ∈ univ.erase i, volume (s j)) * volume (s i) = (volume (s i) * ∏ x ∈ univ.erase i, volume (s x)) * volume t
  ring

lemma slices (i : ι) {G : (ι → Space) → ℝ} (h : Integrable G) :
    Integrable (fun x => (∫ y, G (update x i y)) * (vac (x i) * vac (x i))) ∧
    ∫ x, G x = ∫ x, (∫ y, G (update x i y)) * (vac (x i) * vac (x i)) := by
  have h1 := h.mul_prod (vac.int2 vac)
  --> h1 : Integrable (fun z => G z.1 * (↑vac z.2 * ↑vac z.2)) (volume.prod volume)
  have h2 := (exch_mp i).integrable_comp_of_integrable h1
  --> h2 : Integrable ((fun z => G z.1 * (↑vac z.2 * ↑vac z.2)) ∘ fun z => (update z.1 i z.2, z.1 i)) (volume.prod volume)
  have h3 := integral_map (exch_mp i).aemeasurable (f := fun z => G z.1 * (vac z.2 * vac z.2)) (by rw [(exch_mp i).map_eq]; /-> ⊢ AEStronglyMeasurable (fun z => G z.1 * (↑vac z.2 * ↑vac z.2)) (volume.prod volume) -/ exact h1.1)
  --> h3 : ∫ (y : (ι → Space) × Space), G y.1 * (↑vac y.2 * ↑vac y.2) ∂Measure.map (fun z => (update z.1 i z.2, z.1 i)) (volume.prod volume) = ∫ (x : (ι → Space) × Space), G (update x.1 i x.2, x.1 i).1 * (↑vac (update x.1 i x.2, x.1 i).2 * ↑vac (update x.1 i x.2, x.1 i).2) ∂volume.prod volume
  rw [(exch_mp i).map_eq, integral_prod_mul G (fun y => vac y * vac y), vac_int, mul_one] at h3
  --> h3 : ∫ (x : ι → Space), G x ∂volume = …
  simp only [← integral_mul_const]
  --> ⊢ Integrable (fun x => ∫ (a : Space), G (update x i a) * (↑vac (x i) * ↑vac (x i))) volume ∧ ∫ (x : ι → Space), G x = ∫ (x : ι → Space) (a : Space), G (update x i a) * (↑vac (x i) * ↑vac (x i))
  exact ⟨h2.integral_prod_left, h3.trans (integral_prod _ h2)⟩

lemma slice_le (i : ι) {F G : (ι → Space) → ℝ} (hF : Integrable F) (hG : Integrable G)
    (h : ∀ x, ∫ y, F (update x i y) ≤ ∫ y, G (update x i y)) : ∫ x, F x ≤ ∫ x, G x := by
  rw [(slices i hF).2, (slices i hG).2]
  --> ⊢ ∫ (x : ι → Space), (∫ (y : Space), F (update x i y)) * (↑vac (x i) * ↑vac (x i)) ≤ ∫ (x : ι → Space), (∫ (y : Space), G (update x i y)) * (↑vac (x i) * ↑vac (x i))
  exact integral_mono (slices i hF).1 (slices i hG).1 fun x => mul_le_mul_of_nonneg_right (h x) (mul_self_nonneg _)

def Wt (x : ι → Space) : ℝ := ∏ i, wt (x i)
lemma Wt_pos (x : ι → Space) : 0 < Wt x := prod_pos fun _ _ => wt_pos _
lemma Wt_update (x : ι → Space) (i y) : Wt (update x i y) = wt y * ∏ j ∈ univ.erase i, wt (x j) := by
  rw [Wt, ← mul_prod_erase _ _ (mem_univ i), prod_congr rfl fun j hj => by rw [update_of_ne (ne_of_mem_erase hj)], update_self]

def HS (ι : Type) [Fintype ι] : Submodule ℝ ((ι → Space) → ℝ) where
  carrier := {f | Measurable f ∧ ∃ C, ∀ x, |f x| ≤ C * Wt x}
  zero_mem' := ⟨measurable_const, 0, by simp⟩
  add_mem' := fun ⟨a, C, h⟩ ⟨b, D, k⟩ => ⟨a.add b, C + D, fun x => (abs_add_le _ _).trans (by linarith [h x, k x])⟩
  smul_mem' := fun c f ⟨a, C, h⟩ => ⟨a.const_smul c, |c| * C, fun x => by
    simp only [Pi.smul_apply, smul_eq_mul, abs_mul, mul_assoc]; gcongr; exact h x⟩

def H (ι : Type) [Fintype ι] : Type := HS ι
instance : AddCommGroup (H ι) := inferInstanceAs (AddCommGroup (HS ι))
instance : Module ℝ (H ι) := inferInstanceAs (Module ℝ (HS ι))
@[coe] def H.fn (f : H ι) : (ι → Space) → ℝ := Subtype.val f
instance : CoeFun (H ι) fun _ => (ι → Space) → ℝ := ⟨H.fn⟩
def H.mk (f : (ι → Space) → ℝ) (h : Measurable f) (k : ∃ C, ∀ x, |f x| ≤ C * Wt x) : H ι := (⟨f, h, k⟩ : HS ι)
@[fun_prop] lemma H.meas (u : H ι) : Measurable u.fn := (Subtype.property u).1
lemma H.dom (u : H ι) : ∃ C, ∀ x, |u x| ≤ C * Wt x := (Subtype.property u).2
@[ext] lemma H.ext {f g : H ι} (h : ∀ x, f x = g x) : f = g := Subtype.ext (funext h)
@[simp] lemma H.mk_fn (f : (ι → Space) → ℝ) (h k) : (H.mk f h k).fn = f := rfl
@[simp] lemma H.add_fn (f g : H ι) (x) : (f + g).fn x = f x + g x := rfl
@[simp] lemma H.neg_fn (f : H ι) (x) : (-f).fn x = -f x := rfl
@[simp] lemma H.smul_fn (c : ℝ) (f : H ι) (x) : (c • f).fn x = c * f x := rfl
@[simp] lemma H.zero_fn (x) : (0 : H ι).fn x = 0 := rfl
@[simp] lemma H.sum_fn {α} (s : Finset α) (f : α → H ι) (x) : (∑ i ∈ s, f i).fn x = ∑ i ∈ s, f i x := by
  classical induction s using Finset.induction_on <;> simp [*]

lemma abs_mul_le' {a b c d : ℝ} (h : |a| ≤ c) (k : |b| ≤ d) : |a * b| ≤ c * d := by
  rw [abs_mul]; exact mul_le_mul h k (abs_nonneg _) ((abs_nonneg _).trans h)

lemma H.int2 (u v : H ι) : Integrable fun x => u x * v x := by
  obtain ⟨C, h⟩ := u.dom; obtain ⟨D, k⟩ := v.dom
  --> C : ℝ;  h : ∀ (x : ι → Space), |↑u x| ≤ C * Wt x;  D : ℝ;  k : ∀ (x : ι → Space), |↑v x| ≤ D * Wt x
  refine ((Integrable.fintype_prod fun _ : ι => wt2_int).const_mul (C * D)).mono' (u.meas.mul v.meas).aestronglyMeasurable
    (.of_forall fun x => (abs_mul_le' (h x) (k x)).trans_eq ?_)
  --> x : ι → Space  ⊢ C * Wt x * (D * Wt x) = C * D * ∏ i, wt (x i) * wt (x i)
  rw [prod_mul_distrib, Wt]; /-> ⊢ (C * ∏ i, wt (x i)) * (D * ∏ i, wt (x i)) = C * D * ((∏ x_1, wt (x x_1)) * ∏ x_1, wt (x x_1)) -/ ring

lemma H.slice_bd (u : H ι) (g : V) (i : ι) : ∃ C, ∀ x y,
    ‖g y * u (update x i y)‖ ≤ C * (∏ j ∈ univ.erase i, wt (x j)) * (wt y * wt y) := by
  obtain ⟨C, h⟩ := u.dom; obtain ⟨D, -, k⟩ := g.dom
  --> C : ℝ;  h : ∀ (x : ι → Space), |↑u x| ≤ C * Wt x;  D : ℝ;  k : ∀ (x : Space), |↑g x| ≤ D * wt x
  exact ⟨C * D, fun x y => (abs_mul_le' (k y) (h _)).trans_eq (by rw [Wt_update]; /-> x : ι → Space;  y : Space  ⊢ D * wt y * (C * (wt y * ∏ j ∈ univ.erase i, wt (x j))) = (C * D * ∏ j ∈ univ.erase i, wt (x j)) * (wt y * wt y) -/ ring)⟩

lemma H.slice_int (u : H ι) (g : V) (i x) : Integrable fun y => g y * u (update x i y) := by
  obtain ⟨C, h⟩ := u.slice_bd g i
  --> C : ℝ
  --> h : ∀ (x : ι → Space) (y : Space), ‖↑g y * ↑u (update x i y)‖ ≤ (C * ∏ j ∈ univ.erase i, wt (x j)) * (wt y * wt y)
  exact (wt2_int.const_mul _).mono' (Measurable.aestronglyMeasurable (by fun_prop)) (.of_forall (h x))

def ip : H ι →ₗ[ℝ] H ι →ₗ[ℝ] ℝ := LinearMap.mk₂ ℝ (fun u v : H ι => ∫ x, u x * v x)
  (fun u u' v => by simp only [H.add_fn, add_mul]; /-> ⊢ ∫ (x : ι → Space), ↑u x * ↑v x + ↑u' x * ↑v x = (∫ (x : ι → Space), ↑u x * ↑v x) + ∫ (x : ι → Space), ↑u' x * ↑v x -/ exact integral_add (H.int2 _ _) (H.int2 _ _))
  (fun c u v => by simp [mul_assoc, integral_const_mul])
  (fun u u' v => by simp only [H.add_fn, mul_add]; /-> ⊢ ∫ (x : ι → Space), ↑u x * ↑u' x + ↑u x * ↑v x = (∫ (x : ι → Space), ↑u x * ↑u' x) + ∫ (x : ι → Space), ↑u x * ↑v x -/ exact integral_add (H.int2 _ _) (H.int2 _ _))
  (fun c u v => by simp [mul_left_comm _ c, integral_const_mul])
lemma ip_eq (u v : H ι) : ip u v = ∫ x, u x * v x := rfl
lemma ip_comm (u v : H ι) : ip u v = ip v u := by simp [ip_eq, mul_comm]
lemma ip_nonneg (u : H ι) : 0 ≤ ip u u := integral_nonneg fun _ => mul_self_nonneg _

/-- The operator |f⟩⟨g| on electron `i`. -/
def kk (i : ι) (f g : V) : H ι →ₗ[ℝ] H ι where
  toFun u := H.mk (fun x => f (x i) * ∫ y, g y * u (update x i y))
    (Measurable.mul (by fun_prop) (StronglyMeasurable.integral_prod_right (Measurable.stronglyMeasurable (by fun_prop))).measurable)
    (by
      --> ⊢ ∃ C, ∀ (x : ι → Space), |↑f (x i) * ∫ (y : Space), ↑g y * ↑u (update x i y)| ≤ C * Wt x
      obtain ⟨C, h⟩ := u.slice_bd g i; obtain ⟨D, -, k⟩ := f.dom
      --> C : ℝ
      --> h : ∀ (x : ι → Space) (y : Space), ‖↑g y * ↑u (update x i y)‖ ≤ (C * ∏ j ∈ univ.erase i, wt (x j)) * (wt y * wt y)
      --> D : ℝ;  k : ∀ (x : Space), |↑f x| ≤ D * wt x
      refine ⟨D * C * ∫ y, wt y * wt y, fun x => (abs_mul_le' (k _)
        (norm_integral_le_of_norm_le (wt2_int.const_mul _) (.of_forall (h x)))).trans_eq ?_⟩
      --> x : ι → Space
      --> ⊢ D * wt (x i) * ∫ (x_1 : Space), (C * ∏ j ∈ univ.erase i, wt (x j)) * (wt x_1 * wt x_1) = (D * C * ∫ (y : Space), wt y * wt y) * Wt x
      rw [integral_const_mul, Wt, ← mul_prod_erase univ _ (mem_univ i)]; /-> ⊢ D * wt (x i) * ((C * ∏ j ∈ univ.erase i, wt (x j)) * ∫ (a : Space), wt a * wt a) = … * (wt (x i) * ∏ x_1 ∈ univ.erase i, wt (x x_1)) -/ ring)
  map_add' u v := by ext x; /-> x : ι → Space  ⊢ ↑(H.mk (fun x => ↑f (x i) * ∫ (y : Space), ↑g y * ↑(u + v) (update x i y)) ⋯ ⋯) x = ↑(H.mk (fun x => ↑f (x i) * ∫ (y : Space), ↑g y * ↑u (update x i y)) ⋯ ⋯ + H.mk (fun x => ↑f (x i) * ∫ (y : Space), ↑g y * ↑v (update x i y)) ⋯ ⋯) x -/ simp [mul_add, integral_add (u.slice_int g i x) (v.slice_int g i x)]
  map_smul' c u := by ext x; /-> x : ι → Space  ⊢ ↑(H.mk (fun x => ↑f (x i) * ∫ (y : Space), ↑g y * ↑(c • u) (update x i y)) ⋯ ⋯) x = ↑((RingHom.id ℝ) c • H.mk (fun x => ↑f (x i) * ∫ (y : Space), ↑g y * ↑u (update x i y)) ⋯ ⋯) x -/ simp [mul_left_comm _ c, integral_const_mul]

lemma kk_fn (i : ι) (f g u x) : (kk i f g u).fn x = f (x i) * ∫ y, g y * u (update x i y) := rfl

lemma kk_adj (i : ι) (f g u v) : ip (kk i f g u) v = ip u (kk i g f v) := by
  rw [ip_comm u, ip_eq, ip_eq, (slices i (H.int2 _ v)).2, (slices i (H.int2 _ u)).2]
  --> ⊢ ∫ (x : ι → Space), (∫ (y : Space), ↑((kk i f g) u) (update x i y) * ↑v (update x i y)) * (↑vac (x i) * ↑vac (x i)) = ∫ (x : ι → Space), (∫ (y : Space), ↑((kk i g f) v) (update x i y) * ↑u (update x i y)) * (↑vac (x i) * ↑vac (x i))
  congr 1; ext x; congr 1
  --> x : ι → Space  ⊢ ∫ (y : Space), … = ∫ (y : Space), …
  simp only [kk_fn, update_self, update_idem, mul_right_comm _ (∫ _, _), integral_mul_const]; /-> ⊢ (∫ (a : Space), ↑f a * ↑v (update x i a)) * ∫ (y : Space), ↑g y * ↑u (update x i y) = (∫ (a : Space), ↑g a * ↑u (update x i a)) * ∫ (y : Space), ↑f y * ↑v (update x i y) -/ ring

lemma kk_mul (i : ι) (f g f' g' u) : kk i f g (kk i f' g' u) = Ov g f' • kk i f g' u := by
  ext x; simp only [kk_fn, update_self, update_idem, ← mul_assoc, integral_mul_const, H.smul_fn, Ov_eq]; /-> x : ι → Space  ⊢ (↑f (x i) * ∫ (a : Space), ↑g a * ↑f' a) * ∫ (y : Space), ↑g' y * ↑u (update x i y) = (∫ (x : Space), ↑g x * ↑f' x) * ↑f (x i) * ∫ (y : Space), ↑g' y * ↑u (update x i y) -/ ring

lemma H.slice_int2 (u : H ι) (g g' : V) {i j} (hij : i ≠ j) (x) :
    Integrable (fun z : Space × Space => g z.1 * (g' z.2 * u (update (update x i z.1) j z.2))) (volume.prod volume) := by
  obtain ⟨C, h⟩ := u.slice_bd g' j; obtain ⟨D, -, k⟩ := g.dom
  --> C : ℝ
  --> h : ∀ (x : ι → Space) (y : Space), ‖↑g' y * ↑u (update x j y)‖ ≤ (C * ∏ j ∈ univ.erase j, wt (x j)) * (wt y * wt y)
  --> D : ℝ;  k : ∀ (x : Space), |↑g x| ≤ D * wt x
  refine ((wt2_int.mul_prod wt2_int).const_mul (C * D * ∏ l ∈ (univ.erase j).erase i, wt (x l))).mono'
    (Measurable.aestronglyMeasurable (by fun_prop)) (.of_forall fun z => (abs_mul_le' (k _) (h _ _)).trans_eq ?_)
  --> z : Space × Space
  --> ⊢ D * wt z.1 * ((C * ∏ j ∈ univ.erase j, wt (update x i z.1 j)) * (wt z.2 * wt z.2)) = (C * D * ∏ l ∈ (univ.erase j).erase i, wt (x l)) * (wt z.1 * wt z.1 * (wt z.2 * wt z.2))
  rw [← mul_prod_erase (univ.erase j) _ (a := i) (by simpa), prod_congr rfl fun j hj => by rw [update_of_ne (ne_of_mem_erase hj)], update_self]
  --> ⊢ D * wt z.1 * (C * (wt z.1 * ∏ j ∈ (univ.erase j).erase i, wt (x j)) * (wt z.2 * wt z.2)) = …
  ring

lemma kk_kk_fn {i j : ι} (h : i ≠ j) (f g f' g' u x) : (kk i f g (kk j f' g' u)).fn x =
    f (x i) * f' (x j) * ∫ y, ∫ z, g y * (g' z * u (update (update x i y) j z)) := by
  simp only [kk_fn, update_of_ne h.symm, mul_left_comm _ (f' (x j)), integral_const_mul]; /-> ⊢ ↑f' (x j) * (↑f (x i) * ∫ (a : Space), ↑g a * ∫ (y : Space), ↑g' y * ↑u (update (update x i a) j y)) = ↑f (x i) * ↑f' (x j) * ∫ (y : Space), ↑g y * ∫ (a : Space), ↑g' a * ↑u (update (update x i y) j a) -/ ring

lemma kk_comm {i j : ι} (h : i ≠ j) (f g f' g' u) : kk i f g (kk j f' g' u) = kk j f' g' (kk i f g u) := by
  ext x; rw [kk_kk_fn h, kk_kk_fn h.symm, integral_integral_swap (u.slice_int2 g g' h x), mul_comm (f _)]
  --> x : ι → Space
  --> ⊢ ↑f' (x j) * ↑f (x i) * ∫ (y : Space) (x_1 : Space), ↑g x_1 * (↑g' y * ↑u (update (update x i x_1) j y)) = ↑f' (x j) * ↑f (x i) * ∫ (y : Space) (z : Space), ↑g' y * (↑g z * ↑u (update (update x j y) i z))
  simp only [update_comm h, mul_left_comm]

def sw (i j : ι) : H ι →ₗ[ℝ] H ι where
  toFun u := H.mk (fun x => u (x ∘ Equiv.swap i j)) (u.meas.comp (measurable_pi_lambda _ fun _ => measurable_pi_apply _))
    (by obtain ⟨C, h⟩ := u.dom
        --> C : ℝ;  h : ∀ (x : ι → Space), |↑u x| ≤ C * Wt x
        --> ⊢ ∃ C, ∀ (x : ι → Space), |↑u (x ∘ ⇑(Equiv.swap i j))| ≤ C * Wt x
        exact ⟨C, fun x => (h _).trans_eq (by congr 1; /-> x : ι → Space  ⊢ Wt (x ∘ ⇑(Equiv.swap i j)) = Wt x -/ exact Equiv.prod_comp (Equiv.swap i j) fun l => wt (x l))⟩)
  map_add' _ _ := rfl
  map_smul' _ _ := rfl
lemma sw_fn (i j : ι) (u x) : (sw i j u).fn x = u (x ∘ Equiv.swap i j) := rfl
lemma sw_comm (i j : ι) : sw i j = sw j i := by ext; /-> x✝¹ : H ι;  x✝ : ι → Space  ⊢ ↑((sw i j) x✝¹) x✝ = ↑((sw j i) x✝¹) x✝ -/ simp only [sw_fn, Equiv.swap_comm]
@[simp] lemma sw_sw (i j : ι) (u) : sw i j (sw i j u) = u := by ext; /-> x✝ : ι → Space  ⊢ ↑((sw i j) ((sw i j) u)) x✝ = ↑u x✝ -/ simp [sw_fn, comp_def]
lemma sw_conj (i j a b : ι) (u) : sw i j (sw a b u) = sw (Equiv.swap i j a) (Equiv.swap i j b) (sw i j u) := by
  ext x; /-> x : ι → Space  ⊢ ↑((sw i j) ((sw a b) u)) x = ↑((sw ((Equiv.swap i j) a) ((Equiv.swap i j) b)) ((sw i j) u)) x -/ simp [sw_fn, comp_def, Equiv.swap_apply_apply]
lemma sw_kk (i j l : ι) (f g u) : sw i j (kk l f g u) = kk (Equiv.swap i j l) f g (sw i j u) := by
  ext x; /-> x : ι → Space  ⊢ ↑((sw i j) ((kk l f g) u)) x = ↑((kk ((Equiv.swap i j) l) f g) ((sw i j) u)) x -/ simp [sw_fn, kk_fn, update_comp_equiv]
lemma sw_adj (i j : ι) (u v) : ip (sw i j u) v = ip u (sw i j v) := by
  rw [ip_eq, ip_eq, ← (volume_measurePreserving_piCongrLeft (fun _ : ι => Space) (Equiv.swap i j)).symm.integral_comp']
  --> ⊢ ∫ (x : ι → Space), ↑((sw i j) u) ((MeasurableEquiv.piCongrLeft (fun x => Space) (Equiv.swap i j)).symm x) * ↑v ((MeasurableEquiv.piCongrLeft (fun x => Space) (Equiv.swap i j)).symm x) = ∫ (x : ι → Space), ↑u x * ↑((sw i j) v) x
  congr 1; ext x
  --> x : ι → Space  ⊢ … = ↑u x * ↑((sw i j) v) x
  show u ((x ∘ Equiv.swap i j) ∘ Equiv.swap i j) * v (x ∘ Equiv.swap i j) = _
  --> ⊢ ↑u ((x ∘ ⇑(Equiv.swap i j)) ∘ ⇑(Equiv.swap i j)) * ↑v (x ∘ ⇑(Equiv.swap i j)) = ↑u x * ↑((sw i j) v) x
  simp [sw_fn, comp_def]
lemma kk_sw_kk {a i : ι} (h : a ≠ i) (f g f' g' u) : kk a f g (sw a i (kk a f' g' u)) = kk i f' g (kk a f g' u) := by
  rw [sw_kk, Equiv.swap_apply_left]; ext x
  --> x : ι → Space  ⊢ ↑((kk a f g) ((kk i f' g') ((sw a i) u))) x = ↑((kk i f' g) ((kk a f g') u)) x
  rw [kk_kk_fn h, kk_kk_fn h.symm, mul_comm (f _)]
  --> ⊢ ↑f' (x i) * ↑f (x a) * ∫ (y : Space) (z : Space), ↑g y * (↑g' z * ↑((sw a i) u) (update (update x a y) i z)) = ↑f' (x i) * ↑f (x a) * ∫ (y : Space) (z : Space), ↑g y * (↑g' z * ↑u (update (update x i y) a z))
  congr; ext y; congr; ext z; rw [sw_fn]; congr 3; funext l
  --> y z : Space;  l : ι
  --> ⊢ (update (update x a y) i z ∘ ⇑(Equiv.swap a i)) l = update (update x i y) a z l
  by_cases h1 : l = a <;> by_cases h2 : l = i <;> simp_all [Equiv.swap_apply_def]

def EE (I : Finset ι) (f g : V) : H ι →ₗ[ℝ] H ι := ∑ i ∈ I, kk i f g
lemma EE_eq (I : Finset ι) (f g u) : EE I f g u = ∑ i ∈ I, kk i f g u := by simp [EE]
lemma EE_adj (I : Finset ι) (f g u v) : ip (EE I f g u) v = ip u (EE I g f v) := by simp [EE, kk_adj]
lemma kk_EE {I : Finset ι} {a} (h : a ∉ I) (f g f' g' u) : kk a f g (EE I f' g' u) = EE I f' g' (kk a f g u) := by
  simp only [EE_eq, map_sum]; /-> ⊢ ∑ x ∈ I, (kk a f g) ((kk x f' g') u) = ∑ i ∈ I, (kk i f' g') ((kk a f g) u) -/ exact sum_congr rfl fun i hi => kk_comm (by grind) ..
lemma sw_EE {I : Finset ι} {i j} (h : i ∈ I ↔ j ∈ I) (f g u) : sw i j (EE I f g u) = EE I f g (sw i j u) := by
  simp only [EE_eq, map_sum, sw_kk]
  --> ⊢ ∑ x ∈ I, (kk ((Equiv.swap i j) x) f g) ((sw i j) u) = ∑ i_1 ∈ I, (kk i_1 f g) ((sw i j) u)
  exact sum_equiv (Equiv.swap i j) (by grind) fun _ _ => rfl

def Anti (I : Finset ι) (u : H ι) : Prop := ∀ i ∈ I, ∀ j ∈ I, i ≠ j → sw i j u = -u
/-- Coordinate `a` holds no electron. -/
def Free (a : ι) (u : H ι) : Prop := kk a vac vac u = u

lemma Anti.kk {I : Finset ι} {u a} (h : Anti I u) (ha : a ∉ I) (f g) : Anti I (kk a f g u) := fun i hi j hj hij => by
  --> ⊢ (sw i j) ((Ring18.kk a f g) u) = -(Ring18.kk a f g) u
  rw [sw_kk, h i hi j hj hij, Equiv.swap_apply_of_ne_of_ne (by grind) (by grind), map_neg]

/-- Creates an electron in orbital `f`, antisymmetrised with those in `I`. -/
def cr (I : Finset ι) (a : ι) (f : V) (u : H ι) : H ι := kk a f vac u - ∑ i ∈ I, sw a i (kk a f vac u)

lemma cr_anti {I : Finset ι} {u a} (h : Anti I u) (ha : a ∉ I) (f) : Anti (insert a I) (cr I a f u) := by
  have hv := h.kk ha f vac
  --> hv : Anti I ((kk a f vac) u)
  have h1 : ∀ j ∈ I, sw a j (cr I a f u) = -cr I a f u := by
    intro j hj
    --> j : ι;  hj : j ∈ I
    have : ∀ i ∈ I.erase j, sw a j (sw a i (kk a f vac u)) = -sw a i (kk a f vac u) := by
      intro i hi
      --> i : ι;  hi : i ∈ I.erase j
      have := sw_conj a i i j (kk a f vac u)
      --> this : (sw a i) ((sw i j) ((kk a f vac) u)) = (sw ((Equiv.swap a i) i) ((Equiv.swap a i) j)) ((sw a i) ((kk a f vac) u))
      rw [hv i (by grind) j hj (by grind), Equiv.swap_apply_right, Equiv.swap_apply_of_ne_of_ne (by grind) (by grind)] at this
      --> this : (sw a i) (-(kk a f vac) u) = (sw a j) ((sw a i) ((kk a f vac) u))
      rw [← this, map_neg]
    rw [cr, ← add_sum_erase _ _ hj, map_sub, map_add, sw_sw, map_sum, sum_congr rfl this, sum_neg_distrib]; /-> ⊢ (sw a j) ((kk a f vac) u) - ((kk a f vac) u + -∑ x ∈ I.erase j, (sw a x) ((kk a f vac) u)) = -((kk a f vac) u - ((sw a j) ((kk a f vac) u) + ∑ x ∈ I.erase j, (sw a x) ((kk a f vac) u))) -/ abel
  intro i hi j hj hij
  --> i : ι;  hi : i ∈ insert a I;  j : ι;  hj : j ∈ insert a I;  hij : i ≠ j
  --> ⊢ (sw i j) (cr I a f u) = -cr I a f u
  rcases mem_insert.1 hi with rfl | hi'
  --> ha : i ∉ I;  hv : Anti I ((kk i f vac) u);  h1 : ∀ j ∈ I, (sw i j) (cr I i f u) = -cr I i f u
  --> hi : i ∈ insert i I;  hj : j ∈ insert i I  ⊢ (sw i j) (cr I i f u) = -cr I i f u
  · exact h1 j (by grind)
  --> hi' : i ∈ I
  rcases mem_insert.1 hj with rfl | hj'
  --> ha : j ∉ I;  hv : Anti I ((kk j f vac) u);  h1 : ∀ j_1 ∈ I, (sw j j_1) (cr I j f u) = -cr I j f u
  --> hi : i ∈ insert j I;  hj : j ∈ insert j I  ⊢ (sw i j) (cr I j f u) = -cr I j f u
  · rw [sw_comm]; /-> ⊢ (sw j i) (cr I j f u) = -cr I j f u -/ exact h1 i hi'
  --> hj' : j ∈ I
  have := sw_conj a i a j (cr I a f u)
  --> this : (sw a i) ((sw a j) (cr I a f u)) = (sw ((Equiv.swap a i) a) ((Equiv.swap a i) j)) ((sw a i) (cr I a f u))
  rw [h1 j hj', map_neg, h1 i hi', map_neg, Equiv.swap_apply_left, Equiv.swap_apply_of_ne_of_ne (by grind) (by grind)] at this
  --> this : - -cr I a f u = -(sw i j) (cr I a f u)
  exact (neg_injective this).symm

lemma cr_anti' {I J : Finset ι} {u a} (h : Anti J u) (ha : a ∉ J) (hd : ∀ i ∈ I, i ∉ J) (f) : Anti J (cr I a f u) := by
  intro i hi j hj hij
  --> i : ι;  hi : i ∈ J;  j : ι;  hj : j ∈ J;  hij : i ≠ j  ⊢ (sw i j) (cr I a f u) = -cr I a f u
  have hv := h.kk ha f vac i hi j hj hij
  --> hv : (sw i j) ((kk a f vac) u) = -(kk a f vac) u
  rw [cr, map_sub, hv, map_sum, neg_sub', ← sum_neg_distrib]; congr 1
  --> ⊢ ∑ x ∈ I, (sw i j) ((sw a x) ((kk a f vac) u)) = ∑ x ∈ I, -(sw a x) ((kk a f vac) u)
  refine sum_congr rfl fun l hl => ?_
  --> l : ι;  hl : l ∈ I  ⊢ (sw i j) ((sw a l) ((kk a f vac) u)) = -(sw a l) ((kk a f vac) u)
  rw [sw_conj, hv, map_neg, Equiv.swap_apply_of_ne_of_ne (by grind) (by grind), Equiv.swap_apply_of_ne_of_ne (by grind) (by grind)]

lemma kk_cr {I : Finset ι} {a b} (hb : b ∉ I) (h : b ≠ a) (f g f' u) : kk b f g (cr I a f' u) = cr I a f' (kk b f g u) := by
  simp only [cr, map_sub, map_sum, ← kk_comm h]; congr 1
  --> ⊢ ∑ x ∈ I, (kk b f g) ((sw a x) ((kk a f' vac) u)) = ∑ x ∈ I, (sw a x) ((kk b f g) ((kk a f' vac) u))
  refine sum_congr rfl fun l hl => ?_
  --> l : ι;  hl : l ∈ I
  --> ⊢ (kk b f g) ((sw a l) ((kk a f' vac) u)) = (sw a l) ((kk b f g) ((kk a f' vac) u))
  rw [sw_kk a l b, Equiv.swap_apply_of_ne_of_ne h (by grind)]

lemma cr_adj {I : Finset ι} {v a} (h : Anti (insert a I) v) (ha : a ∉ I) (f u) :
    ip (cr I a f u) v = (#I + 1) * ip u (kk a vac f v) := by
  have : ∀ i ∈ I, ip (sw a i (kk a f vac u)) v = -ip u (kk a vac f v) := fun i hi => by
    --> i : ι;  hi : i ∈ I  ⊢ (ip ((sw a i) ((kk a f vac) u))) v = -(ip u) ((kk a vac f) v)
    rw [sw_adj, h a (by simp) i (by simp [hi]) (by grind), map_neg, kk_adj]
  simp [cr, sum_congr rfl this, kk_adj]; /-> ⊢ (ip u) ((kk a vac f) v) + ↑(#I) * (ip u) ((kk a vac f) v) = (↑(#I) + 1) * (ip u) ((kk a vac f) v) -/ ring

lemma an_cr {I : Finset ι} {u a} (h : Free a u) (ha : a ∉ I) (f g) :
    kk a vac f (cr I a g u) = Ov f g • u - EE I g f u := by
  rw [cr, map_sub, kk_mul, h, map_sum, EE_eq]; congr 1
  --> ⊢ ∑ x ∈ I, (kk a vac f) ((sw a x) ((kk a g vac) u)) = ∑ i ∈ I, (kk i g f) u
  exact sum_congr rfl fun i hi => by rw [kk_sw_kk (by grind), h]

/-- A positive semidefinite kernel. -/
def Pos {β : Type} (K : β → β → ℝ) : Prop :=
  ∀ (α : Type) (s : Finset α) (x : α → ℝ) (p : α → β), 0 ≤ ∑ a ∈ s, ∑ b ∈ s, x a * (x b * K (p a) (p b))

lemma bil_sum {M : Type} [AddCommGroup M] [Module ℝ M] (B : M →ₗ[ℝ] M →ₗ[ℝ] ℝ) {α β} (s : Finset α) (t : Finset β)
    (x : α → ℝ) (y : β → ℝ) (u : α → M) (v : β → M) :
    B (∑ a ∈ s, x a • u a) (∑ b ∈ t, y b • v b) = ∑ a ∈ s, ∑ b ∈ t, x a * (y b * B (u a) (v b)) := by
  rw [map_sum B, LinearMap.sum_apply]; refine sum_congr rfl fun a _ => ?_
  --> a : α;  x✝ : a ∈ s  ⊢ (B (x a • u a)) (∑ b ∈ t, y b • v b) = ∑ b ∈ t, x a * (y b * (B (u a)) (v b))
  rw [map_smul, LinearMap.smul_apply]; /-> ⊢ x a • (B (u a)) (∑ b ∈ t, y b • v b) = ∑ b ∈ t, x a * (y b * (B (u a)) (v b)) -/ simp [mul_sum]

section
variable {β : Type} {K L : β → β → ℝ}
lemma Pos.gram (v : β → H ι) : Pos fun a b => ip (v a) (v b) := fun _ _ _ _ => by
  --> ⊢ 0 ≤ ∑ a ∈ x✝², ∑ b ∈ x✝², x✝¹ a * (x✝¹ b * (fun a b => (ip (v a)) (v b)) (x✝ a) (x✝ b))
  rw [← bil_sum]; /-> ⊢ 0 ≤ (ip (∑ a ∈ x✝², x✝¹ a • v (x✝ a))) (∑ b ∈ x✝², x✝¹ b • v (x✝ b)) -/ exact ip_nonneg _
lemma Pos.of (h : Pos K) (c : ℝ) (hc : 0 < c) (e : ∀ a b, K a b = c * L a b) : Pos L := fun α s x p => by
  --> ⊢ 0 ≤ ∑ a ∈ s, ∑ b ∈ s, x a * (x b * L (p a) (p b))
  have := h α s x p
  --> this : 0 ≤ ∑ a ∈ s, ∑ b ∈ s, x a * (x b * K (p a) (p b))
  simp only [e, mul_left_comm _ c, ← mul_sum _ _ c] at this
  --> this : 0 ≤ c * ∑ i ∈ s, ∑ i_1 ∈ s, x i * (x i_1 * L (p i) (p i_1))
  exact nonneg_of_mul_nonneg_right this hc
lemma Pos.add (h : Pos K) (k : Pos L) : Pos fun a b => K a b + L a b := fun α s x p => by
  --> ⊢ 0 ≤ ∑ a ∈ s, ∑ b ∈ s, x a * (x b * (fun a b => K a b + L a b) (p a) (p b))
  simp only [mul_add, sum_add_distrib]; /-> ⊢ 0 ≤ ∑ x_1 ∈ s, ∑ x_2 ∈ s, x x_1 * (x x_2 * K (p x_1) (p x_2)) + ∑ x_1 ∈ s, ∑ x_2 ∈ s, x x_1 * (x x_2 * L (p x_1) (p x_2)) -/ exact add_nonneg (h ..) (k ..)
lemma Pos.comp {γ} (h : Pos K) (t : γ → β) : Pos fun a b => K (t a) (t b) := fun _ _ _ _ => h ..
lemma Pos.sum {I : Finset ι} {K : ι → β → β → ℝ} (h : ∀ i ∈ I, Pos (K i)) : Pos fun a b => ∑ i ∈ I, K i a b := by
  induction I using Finset.induction_on with
  --> h : ∀ i ∈ ∅, Pos (K i)  ⊢ Pos fun a b => ∑ i ∈ ∅, K i a b
  | empty => simp [Pos]
  --> a : ι;  s : Finset ι;  ha : a ∉ s;  ih : (∀ i ∈ s, Pos (K i)) → Pos fun a b => ∑ i ∈ s, K i a b
  --> h : ∀ i ∈ insert a s, Pos (K i)  ⊢ Pos fun a_1 b => ∑ i ∈ insert a s, K i a_1 b
  | insert a s ha ih => simpa [ha] using (h a (by simp)).add (ih (by grind))
lemma Pos.sym (h : Pos K) (t : β → β) : Pos fun a b => K a b + K (t a) b + (K a (t b) + K (t a) (t b)) := fun α s x p => by
  --> ⊢ 0 ≤ ∑ a ∈ s, ∑ b ∈ s, x a * (x b * (fun a b => K a b + K (t a) b + (K a (t b) + K (t a) (t b))) (p a) (p b))
  simpa [sum_product, mul_add, sum_add_distrib] using h _ (s ×ˢ (univ : Finset Bool)) (fun a => x a.1) fun a => if a.2 then p a.1 else t (p a.1)
end

/-- Pauli's principle, in matrix form. -/
lemma pauli {β : Type} {I : Finset ι} {a} (ha : a ∉ I) (f : β → V) (u : β → H ι) (h : ∀ p, Anti I (u p)) (k : ∀ p, Free a (u p)) :
    Pos fun p r => Ov (f p) (f r) * ip (u p) (u r) - ip (u p) (EE I (f r) (f p) (u r)) :=
  (Pos.gram fun p => cr I a (f p) (u p)).of (#I + 1) (by positivity) fun p r => by
    --> ⊢ (ip (cr I a (f p) (u p))) (cr I a (f r) (u r)) = (↑(#I) + 1) * ((Ov (f p)) (f r) * (ip (u p)) (u r) - (ip (u p)) ((EE I (f r) (f p)) (u r)))
    rw [cr_adj (cr_anti (h r) ha _) ha, an_cr (k r) ha]; /-> ⊢ (↑(#I) + 1) * (ip (u p)) ((Ov (f p)) (f r) • u r - (EE I (f r) (f p)) (u r)) = … -/ simp

variable (ψ : H ι)
def e1 (I : Finset ι) (f g : V) : ℝ := ip ψ (EE I f g ψ)
def e2 (I J : Finset ι) (p q r s : V) : ℝ := ∑ i ∈ I, ∑ j ∈ J, if i = j then 0 else ip ψ (kk i p r (kk j q s ψ))

lemma e1_comm (I f g) : e1 ψ I f g = e1 ψ I g f := by rw [e1, ip_comm, EE_adj, e1]
lemma e2_exch (I J p q r s) : e2 ψ I J p q r s = e2 ψ J I q p s r := by
  rw [e2, sum_comm]; refine sum_congr rfl fun j _ => sum_congr rfl fun i _ => ?_
  --> j : ι;  x✝¹ : j ∈ J;  i : ι;  x✝ : i ∈ I
  --> ⊢ (if i = j then 0 else (ip ψ) ((kk i p r) ((kk j q s) ψ))) = if j = i then 0 else (ip ψ) ((kk j q s) ((kk i p r) ψ))
  by_cases h : i = j
  --> h : i = j
  · simp [h]
  --> h : ¬i = j
  · rw [if_neg h, if_neg (Ne.symm h), kk_comm h]
lemma e2_tr (I J p q r s) : e2 ψ I J p q r s = e2 ψ I J r s p q := by
  refine sum_congr rfl fun i _ => sum_congr rfl fun j _ => ?_
  --> i : ι;  x✝¹ : i ∈ I;  j : ι;  x✝ : j ∈ J
  --> ⊢ (if i = j then 0 else (ip ψ) ((kk i p r) ((kk j q s) ψ))) = if i = j then 0 else (ip ψ) ((kk i r p) ((kk j s q) ψ))
  split_ifs with h; /-> h : i = j  ⊢ 0 = 0 -/ rfl
  --> h : ¬i = j  ⊢ (ip ψ) ((kk i p r) ((kk j q s) ψ)) = (ip ψ) ((kk i r p) ((kk j s q) ψ))
  rw [ip_comm, kk_comm h, kk_adj, kk_adj]
lemma e2_anti {I} (h : Anti I ψ) (p q r s) : e2 ψ I I p q r s = -e2 ψ I I p q s r := by
  simp only [e2, ← sum_neg_distrib]
  --> ⊢ (∑ i ∈ I, ∑ j ∈ I, if i = j then 0 else (ip ψ) ((kk i p r) ((kk j q s) ψ))) = ∑ x ∈ I, ∑ x_1 ∈ I, -if x = x_1 then 0 else (ip ψ) ((kk x p s) ((kk x_1 q r) ψ))
  refine sum_congr rfl fun i hi => sum_congr rfl fun j hj => ?_
  --> i : ι;  hi : i ∈ I;  j : ι;  hj : j ∈ I
  --> ⊢ (if i = j then 0 else (ip ψ) ((kk i p r) ((kk j q s) ψ))) = -if i = j then 0 else (ip ψ) ((kk i p s) ((kk j q r) ψ))
  split_ifs with k; /-> k : i = j  ⊢ 0 = -0 -/ simp
  --> k : ¬i = j  ⊢ (ip ψ) ((kk i p r) ((kk j q s) ψ)) = -(ip ψ) ((kk i p s) ((kk j q r) ψ))
  rw [kk_comm k p s, ← kk_sw_kk k, sw_kk, h i hi j hj k]; /-> ⊢ (ip ψ) ((kk i p r) ((kk j q s) ψ)) = -(ip ψ) ((kk i p r) ((kk ((Equiv.swap i j) i) q s) (-ψ))) -/ simp
lemma EE_same (I p q r s) : ip ψ (EE I p r (EE I q s ψ)) = Ov r q * e1 ψ I p s + e2 ψ I I p q r s := by
  rw [EE_eq, e1, EE_eq I p s, map_sum, map_sum, mul_sum, e2, ← sum_add_distrib]
  --> ⊢ ∑ x ∈ I, (ip ψ) ((kk x p r) ((EE I q s) ψ)) = ∑ x ∈ I, ((Ov r) q * (ip ψ) ((kk x p s) ψ) + ∑ j ∈ I, if x = j then 0 else (ip ψ) ((kk x p r) ((kk j q s) ψ)))
  refine sum_congr rfl fun i hi => ?_
  --> i : ι;  hi : i ∈ I
  --> ⊢ (ip ψ) ((kk i p r) ((EE I q s) ψ)) = (Ov r) q * (ip ψ) ((kk i p s) ψ) + ∑ j ∈ I, if i = j then 0 else (ip ψ) ((kk i p r) ((kk j q s) ψ))
  rw [EE_eq, map_sum, map_sum, ← add_sum_erase _ _ hi, ← add_sum_erase _ _ hi, kk_mul, map_smul, if_pos rfl, zero_add]
  --> ⊢ (Ov r) q • (ip ψ) ((kk i p s) ψ) + ∑ x ∈ I.erase i, (ip ψ) ((kk i p r) ((kk x q s) ψ)) = (Ov r) q * (ip ψ) ((kk i p s) ψ) + ∑ x ∈ I.erase i, if i = x then 0 else (ip ψ) ((kk i p r) ((kk x q s) ψ))
  congr 1; /-> ⊢ ∑ x ∈ I.erase i, (ip ψ) ((kk i p r) ((kk x q s) ψ)) = ∑ x ∈ I.erase i, if i = x then 0 else (ip ψ) ((kk i p r) ((kk x q s) ψ)) -/ exact sum_congr rfl fun j hj => (if_neg (by grind)).symm
lemma EE_diff {I J : Finset ι} (h : ∀ i ∈ I, i ∉ J) (p q r s) : ip ψ (EE I p r (EE J q s ψ)) = e2 ψ I J p q r s := by
  rw [EE_eq, map_sum]; refine sum_congr rfl fun i hi => ?_
  --> i : ι;  hi : i ∈ I
  --> ⊢ (ip ψ) ((kk i p r) ((EE J q s) ψ)) = ∑ j ∈ J, if i = j then 0 else (ip ψ) ((kk i p r) ((kk j q s) ψ))
  rw [EE_eq, map_sum, map_sum]; /-> ⊢ ∑ x ∈ J, (ip ψ) ((kk i p r) ((kk x q s) ψ)) = ∑ j ∈ J, if i = j then 0 else (ip ψ) ((kk i p r) ((kk j q s) ψ)) -/ exact sum_congr rfl fun j hj => (if_neg (by grind)).symm
lemma e1_split (I : Finset ι) (f g) : e1 ψ univ f g = e1 ψ I f g + e1 ψ Iᶜ f g := by
  simp [e1, EE, sum_add_sum_compl]
lemma e2_split (I : Finset ι) (p q r s) : e2 ψ univ univ p q r s =
    e2 ψ I I p q r s + e2 ψ Iᶜ I p q r s + (e2 ψ I Iᶜ p q r s + e2 ψ Iᶜ Iᶜ p q r s) := by
  simp only [e2, ← sum_add_sum_compl I, sum_add_distrib]; try ring

variable {ψ}
lemma pos_flip {I J : Finset ι} (hd : ∀ i ∈ I, i ∉ J) (h : Anti J ψ) :
    Pos fun a b : V × V => Ov a.1 b.1 * e1 ψ I a.2 b.2 - e2 ψ I J a.2 b.1 b.2 a.1 := by
  refine (Pos.sum fun i (hi : i ∈ I) => pauli (hd i hi) Prod.fst (fun a : V × V => kk i vac a.2 ψ) (fun _ => h.kk (hd i hi) _ _)
    (fun _ => by simp [Free, kk_mul])).of 1 one_pos fun a b => ?_
  --> a b : V × V
  --> ⊢ ∑ i ∈ I, ((Ov a.1) b.1 * (ip ((kk i vac a.2) ψ)) ((kk i vac b.2) ψ) - (ip ((kk i vac a.2) ψ)) ((EE J b.1 a.1) ((kk i vac b.2) ψ))) = 1 * ((Ov a.1) b.1 * e1 ψ I a.2 b.2 - e2 ψ I J a.2 b.1 b.2 a.1)
  rw [one_mul, ← EE_diff ψ hd, e1, EE_eq I, EE_eq I, map_sum, map_sum, mul_sum, ← sum_sub_distrib]
  --> ⊢ … = ∑ x ∈ I, ((Ov a.1) b.1 * (ip ψ) ((kk x a.2 b.2) ψ) - (ip ψ) ((kk x a.2 b.2) ((EE J b.1 a.1) ψ)))
  refine sum_congr rfl fun i hi => ?_
  --> i : ι;  hi : i ∈ I
  --> ⊢ … - … = (Ov a.1) b.1 * (ip ψ) ((kk i a.2 b.2) ψ) - (ip ψ) ((kk i a.2 b.2) ((EE J b.1 a.1) ψ))
  simp [← kk_EE (hd i hi), kk_adj, kk_mul]

def qq (ψ : H ι) (I J : Finset ι) (p q r s : V) : ℝ :=
  Ov p r * Ov q s * ip ψ ψ - Ov p r * e1 ψ J q s - Ov q s * e1 ψ I p r

lemma pos_Qdiff {I J : Finset ι} {a b} (hd : ∀ i ∈ I, i ∉ J) (hI : Anti I ψ) (hJ : Anti J ψ) (fa : Free a ψ) (fb : Free b ψ)
    (hab : b ≠ a) (aI : a ∉ I) (aJ : a ∉ J) (bI : b ∉ I) (bJ : b ∉ J) :
    Pos fun a b : V × V => qq ψ I J a.1 a.2 b.1 b.2 + e2 ψ I J a.1 a.2 b.1 b.2 := by
  refine (pauli bI Prod.fst (fun x : V × V => cr J a x.2 ψ) (fun _ => cr_anti' hI aI (by grind) _)
    (fun _ => by rw [Free, kk_cr bJ hab, fb])).of (#J + 1) (by positivity) fun ⟨p, q⟩ ⟨r, s⟩ => ?_
  --> x✝¹ x✝ : V × V;  p q r s : V
  --> ⊢ (Ov (p, q).1) (r, s).1 * (ip (cr J a (p, q).2 ψ)) (cr J a (r, s).2 ψ) - (ip (cr J a (p, q).2 ψ)) ((EE I (r, s).1 (p, q).1) (cr J a (r, s).2 ψ)) = (↑(#J) + 1) * (qq ψ I J (p, q).1 (p, q).2 (r, s).1 (r, s).2 + e2 ψ I J (p, q).1 (p, q).2 (r, s).1 (r, s).2)
  have h1 := cr_anti hJ aJ s
  --> h1 : Anti (insert a J) (cr J a s ψ)
  have h2 : Anti (insert a J) (EE I r p (cr J a s ψ)) := fun i hi j hj k => by rw [sw_EE (by grind), h1 i hi j hj k, map_neg]
  dsimp only
  --> ⊢ (Ov p) r * (ip (cr J a q ψ)) (cr J a s ψ) - (ip (cr J a q ψ)) ((EE I r p) (cr J a s ψ)) = (↑(#J) + 1) * (qq ψ I J p q r s + e2 ψ I J p q r s)
  rw [cr_adj h1 aJ, cr_adj h2 aJ, kk_EE aI, an_cr fa aJ, qq, e1_comm, e1_comm ψ I, e2_tr]
  --> ⊢ (Ov p) r * ((↑(#J) + 1) * (ip ψ) ((Ov q) s • ψ - (EE J s q) ψ)) - (↑(#J) + 1) * (ip ψ) ((EE I r p) ((Ov q) s • ψ - (EE J s q) ψ)) = (↑(#J) + 1) * ((Ov p) r * (Ov q) s * (ip ψ) ψ - (Ov p) r * e1 ψ J s q - (Ov q) s * e1 ψ I r p + e2 ψ I J r s p q)
  simp [e1, EE_diff ψ hd]; /-> ⊢ (Ov p) r * ((↑(#J) + 1) * ((Ov q) s * (ip ψ) ψ - (ip ψ) ((EE J s q) ψ))) - (↑(#J) + 1) * ((Ov q) s * (ip ψ) ((EE I r p) ψ) - e2 ψ I J r s p q) = (↑(#J) + 1) * ((Ov p) r * (Ov q) s * (ip ψ) ψ - (Ov p) r * (ip ψ) ((EE J s q) ψ) - (Ov q) s * (ip ψ) ((EE I r p) ψ) + e2 ψ I J r s p q) -/ ring

lemma pos_Qsame {I : Finset ι} {a b} (hI : Anti I ψ) (fa : Free a ψ) (fb : Free b ψ) (hab : b ≠ a) (aI : a ∉ I) (bI : b ∉ I) :
    Pos fun a b : V × V => qq ψ I I a.1 a.2 b.1 b.2 - qq ψ I I a.1 a.2 b.2 b.1 + e2 ψ I I a.1 a.2 b.1 b.2 := by
  refine (pauli (I := insert a I) (a := b) (by grind) Prod.fst (fun x : V × V => cr I a x.2 ψ) (fun _ => cr_anti hI aI _)
    (fun _ => by rw [Free, kk_cr bI hab, fb])).of (#I + 1) (by positivity) fun ⟨p, q⟩ ⟨r, s⟩ => ?_
  --> x✝¹ x✝ : V × V;  p q r s : V
  --> ⊢ (Ov (p, q).1) (r, s).1 * (ip (cr I a (p, q).2 ψ)) (cr I a (r, s).2 ψ) - (ip (cr I a (p, q).2 ψ)) ((EE (insert a I) (r, s).1 (p, q).1) (cr I a (r, s).2 ψ)) = (↑(#I) + 1) * (qq ψ I I (p, q).1 (p, q).2 (r, s).1 (r, s).2 - qq ψ I I (p, q).1 (p, q).2 (r, s).2 (r, s).1 + e2 ψ I I (p, q).1 (p, q).2 (r, s).1 (r, s).2)
  have h1 := cr_anti hI aI s
  --> h1 : Anti (insert a I) (cr I a s ψ)
  have h2 : Anti (insert a I) (EE (insert a I) r p (cr I a s ψ)) := fun i hi j hj k => by rw [sw_EE (by grind), h1 i hi j hj k, map_neg]
  dsimp only
  --> ⊢ (Ov p) r * (ip (cr I a q ψ)) (cr I a s ψ) - (ip (cr I a q ψ)) ((EE (insert a I) r p) (cr I a s ψ)) = (↑(#I) + 1) * (qq ψ I I p q r s - qq ψ I I p q s r + e2 ψ I I p q r s)
  rw [cr_adj h1 aI, cr_adj h2 aI, EE_eq, sum_insert aI, ← EE_eq, map_add, kk_mul, kk_EE aI, an_cr fa aI, an_cr fa aI, qq, qq,
    e1_comm ψ I q s, e1_comm ψ I p r, e1_comm ψ I q r, e1_comm ψ I p s, e2_tr]
  --> ⊢ (Ov p) r * ((↑(#I) + 1) * (ip ψ) ((Ov q) s • ψ - (EE I s q) ψ)) - (↑(#I) + 1) * (ip ψ) ((Ov q) r • ((Ov p) s • ψ - (EE I s p) ψ) + (EE I r p) ((Ov q) s • ψ - (EE I s q) ψ)) = (↑(#I) + 1) * ((Ov p) r * (Ov q) s * (ip ψ) ψ - (Ov p) r * e1 ψ I s q - (Ov q) s * e1 ψ I r p - ((Ov p) s * (Ov q) r * (ip ψ) ψ - (Ov p) s * e1 ψ I r q - (Ov q) r * e1 ψ I s p) + e2 ψ I I r s p q)
  simp [e1, EE_same]; ring

end

/-! ## The spin-summed density matrices of a state, and their G and Q conditions -/
section
variable {ι : Type} [Fintype ι] [DecidableEq ι]

/-- Adds two spare coordinates. -/
def pad : H ι →ₗ[ℝ] H (ι ⊕ Bool) where
  toFun u := H.mk (fun x => u (x ∘ Sum.inl) * (vac (x (.inr true)) * vac (x (.inr false))))
    (by simp only [comp_def]; fun_prop) (by
      --> ⊢ ∃ C, ∀ (x : ι ⊕ Bool → Space), |↑u (x ∘ Sum.inl) * (↑vac (x (Sum.inr true)) * ↑vac (x (Sum.inr false)))| ≤ C * Wt x
      obtain ⟨C, h⟩ := u.dom; obtain ⟨D, -, k⟩ := vac.dom
      --> C : ℝ;  h : ∀ (x : ι → Space), |↑u x| ≤ C * Wt x;  D : ℝ;  k : ∀ (x : Space), |↑vac x| ≤ D * wt x
      refine ⟨C * D * D, fun x => (abs_mul_le' (h _) (abs_mul_le' (k _) (k _))).trans_eq ?_⟩
      --> x : ι ⊕ Bool → Space
      --> ⊢ C * Wt (x ∘ Sum.inl) * (D * wt (x (Sum.inr true)) * (D * wt (x (Sum.inr false)))) = C * D * D * Wt x
      simp [Wt]; /-> ⊢ (C * ∏ x_1, wt (x (Sum.inl x_1))) * … = C * D * D * ((∏ x_1, wt (x (Sum.inl x_1))) * (wt (x (Sum.inr true)) * wt (x (Sum.inr false)))) -/ ring)
  map_add' _ _ := by ext; /-> x✝ : ι ⊕ Bool → Space  ⊢ ↑(H.mk (fun x => ↑(x✝² + x✝¹) (x ∘ Sum.inl) * (↑vac (x (Sum.inr true)) * ↑vac (x (Sum.inr false)))) ⋯ ⋯) x✝ = ↑(H.mk (fun x => ↑x✝² (x ∘ Sum.inl) * (↑vac (x (Sum.inr true)) * ↑vac (x (Sum.inr false)))) ⋯ ⋯ + H.mk (fun x => ↑x✝¹ (x ∘ Sum.inl) * (↑vac (x (Sum.inr true)) * ↑vac (x (Sum.inr false)))) ⋯ ⋯) x✝ -/ simp [add_mul]
  map_smul' _ _ := by ext; /-> x✝ : ι ⊕ Bool → Space  ⊢ ↑(H.mk (fun x => ↑(x✝² • x✝¹) (x ∘ Sum.inl) * (↑vac (x (Sum.inr true)) * ↑vac (x (Sum.inr false)))) ⋯ ⋯) x✝ = ↑((RingHom.id ℝ) x✝² • H.mk (fun x => ↑x✝¹ (x ∘ Sum.inl) * (↑vac (x (Sum.inr true)) * ↑vac (x (Sum.inr false)))) ⋯ ⋯) x✝ -/ simp [mul_assoc]
lemma pad_fn (u : H ι) (x) : (pad u).fn x = u (x ∘ Sum.inl) * (vac (x (.inr true)) * vac (x (.inr false))) := rfl

lemma pad_ip (u v : H ι) : ip (pad u) (pad v) = ip u v := by
  have h := (volume_measurePreserving_sumPiEquivProdPi (fun _ : ι ⊕ Bool => Space)).integral_comp'
    (fun z => (u z.1 * v z.1) * ∏ b, vac (z.2 b) * vac (z.2 b))
  --> h : ∫ (x : ι ⊕ Bool → Space), ↑u ((MeasurableEquiv.sumPiEquivProdPi fun x => Space) x).1 * ↑v ((MeasurableEquiv.sumPiEquivProdPi fun x => Space) x).1 * ∏ b, ↑vac (((MeasurableEquiv.sumPiEquivProdPi fun x => Space) x).2 b) * ↑vac (((MeasurableEquiv.sumPiEquivProdPi fun x => Space) x).2 b) = ∫ (y : (ι → Space) × (Bool → Space)), ↑u y.1 * ↑v y.1 * ∏ b, ↑vac (y.2 b) * ↑vac (y.2 b)
  rw [Measure.volume_eq_prod, integral_prod_mul (fun x => u x * v x) (fun y : Bool → Space => ∏ b, vac (y b) * vac (y b)),
    integral_fintype_prod_volume_eq_pow (fun y => vac y * vac y), vac_int, one_pow, mul_one] at h
  --> h : … = ∫ (x : ι → Space), ↑u x * ↑v x ∂volume
  rw [ip_eq, ip_eq, ← h]; congr 1; ext x
  --> x : ι ⊕ Bool → Space
  --> ⊢ ↑(pad u) x * ↑(pad v) x = ↑u ((MeasurableEquiv.sumPiEquivProdPi fun x => Space) x).1 * ↑v ((MeasurableEquiv.sumPiEquivProdPi fun x => Space) x).1 * ∏ b, ↑vac (((MeasurableEquiv.sumPiEquivProdPi fun x => Space) x).2 b) * ↑vac (((MeasurableEquiv.sumPiEquivProdPi fun x => Space) x).2 b)
  simp [pad_fn, MeasurableEquiv.coe_sumPiEquivProdPi, comp_def]; /-> ⊢ (↑u fun x_1 => x (Sum.inl x_1)) * (↑vac (x (Sum.inr true)) * ↑vac (x (Sum.inr false))) * ((↑v fun x_1 => x (Sum.inl x_1)) * (↑vac (x (Sum.inr true)) * ↑vac (x (Sum.inr false)))) = ((↑u fun x_1 => x (Sum.inl x_1)) * ↑v fun x_1 => x (Sum.inl x_1)) * (↑vac (x (Sum.inr true)) * ↑vac (x (Sum.inr true)) * (↑vac (x (Sum.inr false)) * ↑vac (x (Sum.inr false)))) -/ ring

lemma pad_kk (i : ι) (f g u) : kk (.inl i) f g (pad u) = pad (kk i f g u) := by
  ext x; /-> x : ι ⊕ Bool → Space  ⊢ ↑((kk (Sum.inl i) f g) (pad u)) x = ↑(pad ((kk i f g) u)) x -/ simp [kk_fn, pad_fn, ← mul_assoc, integral_mul_const]

lemma pad_free (b) (u : H ι) : Free (.inr b) (pad u) := by
  unfold Free; ext x
  --> x : ι ⊕ Bool → Space  ⊢ ↑((kk (Sum.inr b) vac vac) (pad u)) x = ↑(pad u) x
  cases b <;> simp only [kk_fn, pad_fn] <;> simp
  --> ⊢ ↑vac (x (Sum.inr false)) * ∫ (y : Space), ↑vac y * (↑u (x ∘ Sum.inl) * (↑vac (x (Sum.inr true)) * ↑vac y)) = ↑u (x ∘ Sum.inl) * (↑vac (x (Sum.inr true)) * ↑vac (x (Sum.inr false)))
  · simp only [mul_left_comm (vac _) (u _), mul_left_comm (vac _) (vac (x (.inr true))), integral_const_mul, vac_int]; /-> ⊢ ↑u (x ∘ Sum.inl) * (↑vac (x (Sum.inr true)) * (↑vac (x (Sum.inr false)) * 1)) = … -/ ring
  --> ⊢ ↑vac (x (Sum.inr true)) * ∫ (y : Space), ↑vac y * (↑u (x ∘ Sum.inl) * (↑vac y * ↑vac (x (Sum.inr false)))) = ↑u (x ∘ Sum.inl) * (↑vac (x (Sum.inr true)) * ↑vac (x (Sum.inr false)))
  · have : ∀ a b c : ℝ, a * (b * (a * c)) = b * c * (a * a) := by intros; /-> a✝ b✝ c✝ : ℝ  ⊢ a✝ * (b✝ * (a✝ * c✝)) = b✝ * c✝ * (a✝ * a✝) -/ ring
    simp only [this, integral_const_mul, vac_int]; /-> ⊢ ↑vac (x (Sum.inr true)) * (↑u (x ∘ Sum.inl) * ↑vac (x (Sum.inr false)) * 1) = … -/ ring

lemma pad_anti {I : Finset ι} {u} (h : Anti I u) : Anti (I.map .inl) (pad u) := by
  simp only [Anti, forall_mem_map]
  --> ⊢ ∀ x ∈ I, ∀ x_1 ∈ I, Embedding.inl x ≠ Embedding.inl x_1 → (sw (Embedding.inl x) (Embedding.inl x_1)) (pad u) = -pad u
  intro i hi j hj k
  --> i : ι;  hi : i ∈ I;  j : ι;  hj : j ∈ I;  k : Embedding.inl i ≠ Embedding.inl j
  --> ⊢ (sw (Embedding.inl i) (Embedding.inl j)) (pad u) = -pad u
  rw [← map_neg, ← h i hi j hj (by simpa using k)]; ext x
  --> x : ι ⊕ Bool → Space  ⊢ ↑((sw (Embedding.inl i) (Embedding.inl j)) (pad u)) x = ↑(pad ((sw i j) u)) x
  simp [sw_fn, pad_fn, comp_def, Sum.inl_injective.swap_apply, Equiv.swap_apply_of_ne_of_ne]

lemma pad_e1 (ψ : H ι) (I : Finset ι) : e1 (pad ψ) (I.map .inl) = e1 ψ I := by
  ext; /-> x✝¹ x✝ : V  ⊢ e1 (pad ψ) (map Embedding.inl I) x✝¹ x✝ = e1 ψ I x✝¹ x✝ -/ simp [e1, EE, pad_kk, pad_ip]
lemma pad_e2 (ψ : H ι) (I J : Finset ι) : e2 (pad ψ) (I.map .inl) (J.map .inl) = e2 ψ I J := by
  ext; /-> x✝³ x✝² x✝¹ x✝ : V  ⊢ e2 (pad ψ) (map Embedding.inl I) (map Embedding.inl J) x✝³ x✝² x✝¹ x✝ = e2 ψ I J x✝³ x✝² x✝¹ x✝ -/ simp [e2, pad_kk, pad_ip]

def Fermi (ψ : H ι) : Prop := ∃ I : Finset ι, Anti I ψ ∧ Anti Iᶜ ψ
def r1 (ψ : H ι) := e1 ψ univ
def r2 (ψ : H ι) := e2 ψ univ univ
variable {ψ : H ι}

lemma Fermi.occ (h : Fermi ψ) (f) : r1 ψ f f ≤ 2 * Ov f f * ip ψ ψ := by
  obtain ⟨I, h1, h2⟩ := h
  --> I : Finset ι;  h1 : Anti I ψ;  h2 : Anti Iᶜ ψ
  have : ∀ I, Anti I ψ → e1 ψ I f f ≤ Ov f f * ip ψ ψ := fun I h => by
    --> h1 : Anti I✝ ψ;  h2 : Anti I✝ᶜ ψ;  h : Anti I ψ  ⊢ e1 ψ I f f ≤ (Ov f) f * (ip ψ) ψ
    have := pauli (I := I.map .inl) (a := .inr true) (by simp) (fun _ : Unit => f) (fun _ => pad ψ) (fun _ => pad_anti h)
      (fun _ => pad_free _ _) Unit univ 1 id
    --> this : 0 ≤ ∑ a, ∑ b, 1 a * (1 b * (fun p r => (Ov f) f * (ip (pad ψ)) (pad ψ) - (ip (pad ψ)) ((EE (map Embedding.inl I) f f) (pad ψ))) (id a) (id b))
    rw [← pad_e1]; /-> ⊢ e1 (pad ψ) (map Embedding.inl I) f f ≤ (Ov f) f * (ip ψ) ψ -/ simpa [pad_ip, e1] using this
  rw [r1, e1_split ψ I]; /-> ⊢ e1 ψ I f f + e1 ψ Iᶜ f f ≤ 2 * (Ov f) f * (ip ψ) ψ -/ linarith [this _ h1, this _ h2]

lemma pos_G0 (ψ : H ι) {β : Type} (p q : β → V) (m : β → ℝ) : Pos fun a b =>
    Ov (p a) (p b) * r1 ψ (q a) (q b) + r2 ψ (q a) (p b) (p a) (q b)
      - m a * r1 ψ (p b) (q b) - m b * r1 ψ (p a) (q a) + m a * m b * ip ψ ψ :=
  (Pos.gram fun a => EE univ (p a) (q a) ψ - m a • ψ).of 1 one_pos fun a b => by
    --> ⊢ (ip ((EE univ (p a) (q a)) ψ - m a • ψ)) ((EE univ (p b) (q b)) ψ - m b • ψ) = 1 * ((Ov (p a)) (p b) * r1 ψ (q a) (q b) + r2 ψ (q a) (p b) (p a) (q b) - m a * r1 ψ (p b) (q b) - m b * r1 ψ (p a) (q a) + m a * m b * (ip ψ) ψ)
    simp only [map_sub, map_smul, LinearMap.sub_apply, LinearMap.smul_apply, smul_eq_mul]
    --> ⊢ (ip ((EE univ (p a) (q a)) ψ)) ((EE univ (p b) (q b)) ψ) - m a * (ip ψ) ((EE univ (p b) (q b)) ψ) - m b * ((ip ((EE univ (p a) (q a)) ψ)) ψ - m a * (ip ψ) ψ) = …
    rw [EE_adj, EE_same, ip_comm (EE _ _ _ _)]; simp only [r1, r2, e1]; /-> ⊢ (Ov (p a)) (p b) * (ip ψ) ((EE univ (q a) (q b)) ψ) + e2 ψ univ univ (q a) (p b) (p a) (q b) - … - m b * ((ip ψ) ((EE univ (p a) (q a)) ψ) - m a * (ip ψ) ψ) = 1 * ((Ov (p a)) (p b) * (ip ψ) ((EE univ (q a) (q b)) ψ) + e2 ψ univ univ (q a) (p b) (p a) (q b) - m a * (ip ψ) ((EE univ (p b) (q b)) ψ) - m b * (ip ψ) ((EE univ (p a) (q a)) ψ) + m a * m b * (ip ψ) ψ) -/ ring

lemma Fermi.G1 (h : Fermi ψ) : Pos fun a b : V × V =>
    3 * (Ov a.1 b.1 * r1 ψ a.2 b.2) - 2 * r2 ψ a.2 b.1 b.2 a.1 - r2 ψ a.2 b.1 a.1 b.2 := by
  obtain ⟨I, h1, h2⟩ := h
  --> I : Finset ι;  h1 : Anti I ψ;  h2 : Anti Iᶜ ψ
  have d1 : ∀ i ∈ I, i ∉ Iᶜ := by simp
  have d2 : ∀ i ∈ Iᶜ, i ∉ I := by simp
  have f := (pos_flip d1 h2).add (pos_flip d2 h1)
  --> f : Pos fun a b => (Ov a.1) b.1 * e1 ψ I a.2 b.2 - e2 ψ I Iᶜ a.2 b.1 b.2 a.1 + ((Ov a.1) b.1 * e1 ψ Iᶜ a.2 b.2 - e2 ψ Iᶜ I a.2 b.1 b.2 a.1)
  refine (((Pos.gram fun a : V × V => EE I a.1 a.2 ψ - EE Iᶜ a.1 a.2 ψ).add f).add f).of 1 one_pos fun ⟨p, q⟩ ⟨r, s⟩ => ?_
  --> x✝¹ x✝ : V × V;  p q r s : V  ⊢ (long)
  simp only [map_sub, LinearMap.sub_apply, EE_adj, EE_same, EE_diff ψ d1, EE_diff ψ d2, r1, r2, e1_split ψ I, e2_split ψ I]
  rw [e2_anti ψ h1 q r p s, e2_anti ψ h2 q r p s]; ring

lemma Fermi.Q (h : Fermi ψ) : Pos fun a b : V × V =>
    6 * (Ov a.1 b.1 * Ov a.2 b.2 * ip ψ ψ) - 3 * (Ov a.1 b.1 * r1 ψ a.2 b.2) - 3 * (Ov a.2 b.2 * r1 ψ a.1 b.1)
      + 2 * r2 ψ a.1 a.2 b.1 b.2 + r2 ψ a.1 a.2 b.2 b.1 := by
  obtain ⟨I, h1, h2⟩ := h
  --> I : Finset ι;  h1 : Anti I ψ;  h2 : Anti Iᶜ ψ
  have s := fun I (h : Anti I ψ) => pos_Qsame (pad_anti h) (pad_free true ψ) (pad_free false ψ) (by simp) (by simp) (by simp)
  --> s : ∀ (I : Finset ι), Anti I ψ → Pos fun a b => qq (pad ψ) (map Embedding.inl I) (map Embedding.inl I) a.1 a.2 b.1 b.2 - qq (pad ψ) (map Embedding.inl I) (map Embedding.inl I) a.1 a.2 b.2 b.1 + e2 (pad ψ) (map Embedding.inl I) (map Embedding.inl I) a.1 a.2 b.1 b.2
  have d := fun I J (hd : ∀ i ∈ I, i ∉ J) (h : Anti I ψ) (k : Anti J ψ) => pos_Qdiff (by simpa using hd) (pad_anti h) (pad_anti k)
    (pad_free true ψ) (pad_free false ψ) (by simp) (by simp) (by simp) (by simp) (by simp)
  --> d : ∀ (I J : Finset ι), (∀ i ∈ I, i ∉ J) → Anti I ψ → Anti J ψ → Pos fun a b => qq (pad ψ) (map Embedding.inl I) (map Embedding.inl J) a.1 a.2 b.1 b.2 + e2 (pad ψ) (map Embedding.inl I) (map Embedding.inl J) a.1 a.2 b.1 b.2
  have o := (d I Iᶜ (by simp) h1 h2).add (d Iᶜ I (by simp) h2 h1)
  --> o : Pos fun a b => qq (pad ψ) (map Embedding.inl I) (map Embedding.inl Iᶜ) a.1 a.2 b.1 b.2 + e2 (pad ψ) (map Embedding.inl I) (map Embedding.inl Iᶜ) a.1 a.2 b.1 b.2 + (qq (pad ψ) (map Embedding.inl Iᶜ) (map Embedding.inl I) a.1 a.2 b.1 b.2 + e2 (pad ψ) (map Embedding.inl Iᶜ) (map Embedding.inl I) a.1 a.2 b.1 b.2)
  have t := o.add ((s _ h1).add (s _ h2))
  refine ((t.add t).add (o.sym Prod.swap)).of 2 two_pos fun ⟨p, q⟩ ⟨r, s⟩ => ?_
  --> x✝¹ x✝ : V × V;  p q r s : V  ⊢ (long)
  simp only [qq, pad_ip, pad_e1, pad_e2, Prod.swap, r1, r2, e1_split ψ I, e2_split ψ I, e2_exch ψ _ _ q p]
  rw [e2_anti ψ h1 p q s r, e2_anti ψ h2 p q s r]
  ring

lemma r2_exch (ψ : H ι) (p q r s) : r2 ψ p q r s = r2 ψ q p s r := e2_exch ..

section
variable {α : Type} [Fintype α]
def S4 (F : α → α → α → α → ℝ) : ℝ := ∑ p, ∑ q, ∑ r, ∑ s, F p q r s
lemma S4_12 (F : α → α → α → α → ℝ) : S4 F = S4 fun p q r s => F q p r s := sum_comm
lemma S4_23 (F : α → α → α → α → ℝ) : S4 F = S4 fun p q r s => F p r q s := sum_congr rfl fun _ _ => sum_comm
lemma S4_34 (F : α → α → α → α → ℝ) : S4 F = S4 fun p q r s => F p q s r :=
  sum_congr rfl fun _ _ => sum_congr rfl fun _ _ => sum_comm
end

/-- A sum of squares, in blocks. -/
def IsGram (Z : ℕ → ℕ → ℕ → ℕ → ℝ) : Prop := ∃ (l : ℕ → ℕ → ℕ) (k : ℕ → ℕ) (F : ℕ → ℕ → ℕ → ℝ),
  ∀ p q r s, Z p q r s = if l p q = l r s then ∑ a ∈ range (k (l p q)), F p q a * F r s a else 0

lemma IsGram.symm {Z} (h : IsGram Z) (p q r s) : Z p q r s = Z r s p q := by
  obtain ⟨l, k, F, h⟩ := h
  --> l : ℕ → ℕ → ℕ;  k : ℕ → ℕ;  F : ℕ → ℕ → ℕ → ℝ
  --> h : ∀ (p q r s : ℕ), Z p q r s = if l p q = l r s then ∑ a ∈ range (k (l p q)), F p q a * F r s a else 0
  rw [h, h]; by_cases e : l p q = l r s
  --> e : l p q = l r s
  --> ⊢ (if l p q = l r s then ∑ a ∈ range (k (l p q)), F p q a * F r s a else 0) = if l r s = l p q then ∑ a ∈ range (k (l r s)), F r s a * F p q a else 0
  · simp [e, mul_comm]
  --> e : ¬l p q = l r s
  --> ⊢ (if l p q = l r s then ∑ a ∈ range (k (l p q)), F p q a * F r s a else 0) = if l r s = l p q then ∑ a ∈ range (k (l r s)), F r s a * F p q a else 0
  · simp [e, Ne.symm e]

lemma IsGram.pos {Z} (h : IsGram Z) {n} {K : Fin n × Fin n → Fin n × Fin n → ℝ} (hK : Pos K) :
    0 ≤ S4 fun p q r s : Fin n => Z p q r s * K (p, q) (r, s) := by
  obtain ⟨l, k, F, h⟩ := h
  --> l : ℕ → ℕ → ℕ;  k : ℕ → ℕ;  F : ℕ → ℕ → ℕ → ℝ
  --> h : ∀ (p q r s : ℕ), Z p q r s = if l p q = l r s then ∑ a ∈ range (k (l p q)), F p q a * F r s a else 0
  let x := fun L c (a : Fin n × Fin n) => if l a.1 a.2 = L then F a.1 a.2 c else 0
  let T := univ.image fun a : Fin n × Fin n => l a.1 a.2
  have : ∀ a b : Fin n × Fin n, Z a.1 a.2 b.1 b.2 * K a b = ∑ L ∈ T, ∑ c ∈ range (k L), x L c a * (x L c b * K a b) := by
    intro a b
    --> a b : Fin n × Fin n
    rw [sum_eq_single_of_mem (l a.1 a.2) (show _ ∈ T from mem_image.2 ⟨a, mem_univ a, rfl⟩) fun L _ hL => by simp [x, hL.symm], h]
    --> ⊢ (if l ↑a.1 ↑a.2 = l ↑b.1 ↑b.2 then ∑ a_1 ∈ range (k (l ↑a.1 ↑a.2)), F (↑a.1) (↑a.2) a_1 * F (↑b.1) (↑b.2) a_1 else 0) * K a b = ∑ c ∈ range (k (l ↑a.1 ↑a.2)), x (l ↑a.1 ↑a.2) c a * (x (l ↑a.1 ↑a.2) c b * K a b)
    by_cases e : l a.1 a.2 = l b.1 b.2
    --> e : l ↑a.1 ↑a.2 = l ↑b.1 ↑b.2
    · simp [x, e, sum_mul, mul_assoc]
    --> e : ¬l ↑a.1 ↑a.2 = l ↑b.1 ↑b.2
    · simp [x, e, Ne.symm e]
  have h2 : 0 ≤ ∑ a : Fin n × Fin n, ∑ b : Fin n × Fin n, Z a.1 a.2 b.1 b.2 * K a b := by
    simp only [this, sum_comm (s := univ) (t := T), sum_comm (s := univ) (t := range _)]
    --> ⊢ 0 ≤ ∑ x_1 ∈ T, ∑ y ∈ range (k x_1), ∑ x_2, ∑ x_3, x x_1 y x_2 * (x x_1 y x_3 * K x_2 x_3)
    exact sum_nonneg fun L _ => sum_nonneg fun c _ => hK _ univ _ id
  simpa only [Fintype.sum_prod_type, S4] using h2

def IsSOS (Z : ℕ → ℕ → ℕ → ℕ → ℝ) : Prop := ∃ (Y : ℕ → ℕ → ℕ → ℕ → ℝ) (d : ℕ → ℕ → ℝ),
  (∀ p q r s, Z p q r s = if p = r ∧ q = s then Y p q r s + d p q * d p q else Y p q r s) ∧ IsGram Y

lemma IsSOS.symm {Z} (h : IsSOS Z) (p q r s) : Z p q r s = Z r s p q := by
  obtain ⟨Y, d, e, h⟩ := h
  --> Y : ℕ → ℕ → ℕ → ℕ → ℝ;  d : ℕ → ℕ → ℝ
  --> e : ∀ (p q r s : ℕ), Z p q r s = if p = r ∧ q = s then Y p q r s + d p q * d p q else Y p q r s
  --> h : IsGram Y
  rw [e, e, h.symm]; /-> ⊢ (if p = r ∧ q = s then Y r s p q + d p q * d p q else Y r s p q) = if r = p ∧ s = q then Y r s p q + d r s * d r s else Y r s p q -/ grind

lemma IsSOS.pos {Z} (h : IsSOS Z) {n} {K : Fin n × Fin n → Fin n × Fin n → ℝ} (hK : Pos K) :
    0 ≤ S4 fun p q r s : Fin n => Z p q r s * K (p, q) (r, s) := by
  obtain ⟨Y, d, e, h⟩ := h
  --> Y : ℕ → ℕ → ℕ → ℕ → ℝ;  d : ℕ → ℕ → ℝ
  --> e : ∀ (p q r s : ℕ), Z p q r s = if p = r ∧ q = s then Y p q r s + d p q * d p q else Y p q r s
  --> h : IsGram Y
  refine (h.pos hK).trans (sum_le_sum fun p _ => sum_le_sum fun q _ => sum_le_sum fun r _ => sum_le_sum fun s _ => ?_)
  --> p : Fin n;  x✝³ : p ∈ univ;  q : Fin n;  x✝² : q ∈ univ;  r : Fin n;  x✝¹ : r ∈ univ;  s : Fin n
  --> x✝ : s ∈ univ
  --> ⊢ (fun p q r s => Y ↑p ↑q ↑r ↑s * K (p, q) (r, s)) p q r s ≤ (fun p q r s => Z ↑p ↑q ↑r ↑s * K (p, q) (r, s)) p q r s
  simp only [e, Fin.val_inj]; split_ifs with k
  --> k : p = r ∧ q = s
  --> ⊢ Y ↑p ↑q ↑r ↑s * K (p, q) (r, s) ≤ (Y ↑p ↑q ↑r ↑s + d ↑p ↑q * d ↑p ↑q) * K (p, q) (r, s)
  · obtain ⟨rfl, rfl⟩ := k
    --> ⊢ Y ↑p ↑q ↑p ↑q * K (p, q) (p, q) ≤ (Y ↑p ↑q ↑p ↑q + d ↑p ↑q * d ↑p ↑q) * K (p, q) (p, q)
    exact mul_le_mul_of_nonneg_right (le_add_of_nonneg_right (mul_self_nonneg _)) (by simpa using hK Unit univ 1 fun _ => (p, q))
  --> k : ¬(p = r ∧ q = s)  ⊢ Y ↑p ↑q ↑r ↑s * K (p, q) (r, s) ≤ Y ↑p ↑q ↑r ↑s * K (p, q) (r, s)
  · rfl

/-- The piece's many-electron inequality, from three sums of squares. -/
theorem Fermi.dqg (h : Fermi ψ) (n : ℕ) (e : ℕ → V) (m S : ℕ → ℕ → ℝ) (hS : ∀ p q : Fin n, Ov (e p) (e q) = S p q)
    {A B Q} (hA : IsSOS A) (hB : IsSOS B) (hQ : IsSOS Q) (nk : ℕ) (C : ℕ → ℕ → ℕ → ℝ) (T : ℕ → ℕ → ℕ → ℕ → ℝ)
    (hT : ∀ p q r s, T p q r s = A p q r s + (∑ k ∈ range nk, C k p q * C k r s) / 2) :
    (∑ k ∈ range nk, ip (∑ p ∈ range n, ∑ q ∈ range n, C k p q • EE univ (e p) (e q) ψ)
        (∑ p ∈ range n, ∑ q ∈ range n, C k p q • EE univ (e p) (e q) ψ)) / 2 ≤
    (∑ p ∈ range n, ∑ q ∈ range n, ∑ r ∈ range n, ∑ s ∈ range n, (A p q r s * m p q * m r s + 6 * Q p q r s * S p r * S q s)) * ip ψ ψ
    + (∑ p ∈ range n, ∑ q ∈ range n, (∑ r ∈ range n, ∑ s ∈ range n,
        ((T r p s q + 3 * (B r p s q - Q r p s q - Q p r q s)) * S r s - 2 * A p q r s * m r s)) * r1 ψ (e p) (e q))
    + ∑ p ∈ range n, ∑ q ∈ range n, ∑ r ∈ range n, ∑ s ∈ range n,
        (T r p q s - B r p q s + 2 * (Q p q r s - B s p q r) + Q p q s r) * r2 ψ (e p) (e q) (e r) (e s) := by
  have a := hA.pos (pos_G0 ψ (fun a : Fin n × Fin n => e a.1) (fun a => e a.2) fun a => m a.1 a.2)
  --> a : 0 ≤ S4 fun p q r s => A ↑p ↑q ↑r ↑s * ((Ov (e ↑(p, q).1)) (e ↑(r, s).1) * r1 ψ (e ↑(p, q).2) (e ↑(r, s).2) + r2 ψ (e ↑(p, q).2) (e ↑(r, s).1) (e ↑(p, q).1) (e ↑(r, s).2) - m ↑(p, q).1 ↑(p, q).2 * r1 ψ (e ↑(r, s).1) (e ↑(r, s).2) - m ↑(r, s).1 ↑(r, s).2 * r1 ψ (e ↑(p, q).1) (e ↑(p, q).2) + m ↑(p, q).1 ↑(p, q).2 * m ↑(r, s).1 ↑(r, s).2 * (ip ψ) ψ)
  have b := hB.pos (h.G1.comp fun a : Fin n × Fin n => (e a.1, e a.2))
  have c := hQ.pos (h.Q.comp fun a : Fin n × Fin n => (e a.1, e a.2))
  have d : (∑ k ∈ range nk, ip (∑ p ∈ range n, ∑ q ∈ range n, C k p q • EE univ (e p) (e q) ψ)
        (∑ p ∈ range n, ∑ q ∈ range n, C k p q • EE univ (e p) (e q) ψ)) / 2 =
      S4 fun p q r s : Fin n => (T p q r s - A p q r s) * (S p r * r1 ψ (e q) (e s) + r2 ψ (e q) (e r) (e p) (e s)) := by
    simp only [sum_range (n := n), ← Fintype.sum_prod_type' (f := fun p q : Fin n => C _ p q • _), bil_sum, EE_adj, EE_same, hS]
    --> ⊢ (∑ x ∈ range nk, ∑ x_1, ∑ x_2, C x ↑x_1.1 ↑x_1.2 * (C x ↑x_2.1 ↑x_2.2 * (S ↑x_1.1 ↑x_2.1 * e1 ψ univ (e ↑x_1.2) (e ↑x_2.2) + e2 ψ univ univ (e ↑x_1.2) (e ↑x_2.1) (e ↑x_1.1) (e ↑x_2.2)))) / 2 = …
    simp only [sum_comm (s := range nk) (t := univ), Fintype.sum_prod_type, S4, hT, add_sub_cancel_left, sum_div, sum_mul, r1, r2]
    --> ⊢ ∑ x, ∑ x_1, ∑ x_2, ∑ x_3, ∑ i ∈ range nk, C i ↑x ↑x_1 * (C i ↑x_2 ↑x_3 * (S ↑x ↑x_2 * e1 ψ univ (e ↑x_1) (e ↑x_3) + e2 ψ univ univ (e ↑x_1) (e ↑x_2) (e ↑x) (e ↑x_3))) / 2 = ∑ x, ∑ x_1, ∑ x_2, ∑ s, ∑ i ∈ range nk, C i ↑x ↑x_1 * C i ↑x_2 ↑s / 2 * (S ↑x ↑x_2 * e1 ψ univ (e ↑x_1) (e ↑s) + e2 ψ univ univ (e ↑x_1) (e ↑x_2) (e ↑x) (e ↑s))
    iterate 5 refine sum_congr rfl fun _ _ => ?_
    --> x✝⁹ : Fin n;  x✝⁸ : x✝⁹ ∈ univ;  x✝⁷ : Fin n;  x✝⁶ : x✝⁷ ∈ univ;  x✝⁵ : Fin n;  x✝⁴ : x✝⁵ ∈ univ
    --> x✝³ : Fin n;  x✝² : x✝³ ∈ univ;  x✝ : x✝¹ ∈ range nk
    --> ⊢ C x✝¹ ↑x✝⁹ ↑x✝⁷ * (C x✝¹ ↑x✝⁵ ↑x✝³ * (S ↑x✝⁹ ↑x✝⁵ * e1 ψ univ (e ↑x✝⁷) (e ↑x✝³) + e2 ψ univ univ (e ↑x✝⁷) (e ↑x✝⁵) (e ↑x✝⁹) (e ↑x✝³))) / 2 = C x✝¹ ↑x✝⁹ ↑x✝⁷ * C x✝¹ ↑x✝⁵ ↑x✝³ / 2 * (S ↑x✝⁹ ↑x✝⁵ * e1 ψ univ (e ↑x✝⁷) (e ↑x✝³) + e2 ψ univ univ (e ↑x✝⁷) (e ↑x✝⁵) (e ↑x✝⁹) (e ↑x✝³))
    ring
  rw [d]
  --> ⊢ (S4 fun p q r s => (T ↑p ↑q ↑r ↑s - A ↑p ↑q ↑r ↑s) * (S ↑p ↑r * r1 ψ (e ↑q) (e ↑s) + r2 ψ (e ↑q) (e ↑r) (e ↑p) (e ↑s))) ≤ …
  simp only [hS] at a b c
  --> a : 0 ≤ S4 fun p q r s => A ↑p ↑q ↑r ↑s * (S ↑p ↑r * r1 ψ (e ↑q) (e ↑s) + r2 ψ (e ↑q) (e ↑r) (e ↑p) (e ↑s) - m ↑p ↑q * r1 ψ (e ↑r) (e ↑s) - m ↑r ↑s * r1 ψ (e ↑p) (e ↑q) + m ↑p ↑q * m ↑r ↑s * (ip ψ) ψ)
  --> b : 0 ≤ S4 fun p q r s => B ↑p ↑q ↑r ↑s * (3 * (S ↑p ↑r * r1 ψ (e ↑q) (e ↑s)) - 2 * r2 ψ (e ↑q) (e ↑r) (e ↑s) (e ↑p) - r2 ψ (e ↑q) (e ↑r) (e ↑p) (e ↑s))
  --> c : 0 ≤ S4 fun p q r s => Q ↑p ↑q ↑r ↑s * (6 * (S ↑p ↑r * S ↑q ↑s * (ip ψ) ψ) - 3 * (S ↑p ↑r * r1 ψ (e ↑q) (e ↑s)) - 3 * (S ↑q ↑s * r1 ψ (e ↑p) (e ↑r)) + 2 * r2 ψ (e ↑p) (e ↑q) (e ↑r) (e ↑s) + r2 ψ (e ↑p) (e ↑q) (e ↑s) (e ↑r))
  let R := fun p q : Fin n => r1 ψ (e p) (e q)
  let P := fun p q r s : Fin n => r2 ψ (e p) (e q) (e r) (e s)
  have e1 := ((S4_12 fun p q r s : Fin n => (T p q r s + 3 * (B p q r s - Q p q r s)) * S p r * R q s).trans (S4_34 _)).trans (S4_23 _)
  --> e1 : (S4 fun p q r s => (T ↑p ↑q ↑r ↑s + 3 * (B ↑p ↑q ↑r ↑s - Q ↑p ↑q ↑r ↑s)) * S ↑p ↑r * R q s) = S4 fun p q r s => (T ↑r ↑p ↑s ↑q + 3 * (B ↑r ↑p ↑s ↑q - Q ↑r ↑p ↑s ↑q)) * S ↑r ↑s * R p q
  have e2 := S4_23 fun p q r s : Fin n => -3 * Q p q r s * S q s * R p r
  --> e2 : (S4 fun p q r s => -3 * Q ↑p ↑q ↑r ↑s * S ↑q ↑s * R p r) = S4 fun p q r s => -3 * Q ↑p ↑r ↑q ↑s * S ↑r ↑s * R p q
  have e3 := (((S4_23 fun p q r s : Fin n => -A r s p q * m p q * R r s).trans (S4_12 _)).trans (S4_34 _)).trans (S4_23 _)
  --> e3 : (S4 fun p q r s => -A ↑r ↑s ↑p ↑q * m ↑p ↑q * R r s) = S4 fun p q r s => -A ↑p ↑q ↑r ↑s * m ↑r ↑s * R p q
  have e4 := (S4_12 fun p q r s : Fin n => (T p q r s - B p q r s) * P q r p s).trans (S4_23 _)
  --> e4 : (S4 fun p q r s => (T ↑p ↑q ↑r ↑s - B ↑p ↑q ↑r ↑s) * P q r p s) = S4 fun p q r s => (T ↑r ↑p ↑q ↑s - B ↑r ↑p ↑q ↑s) * P p q r s
  have e5 := ((S4_12 fun p q r s : Fin n => -2 * B p q r s * P q r s p).trans (S4_23 _)).trans (S4_34 _)
  --> e5 : (S4 fun p q r s => -2 * B ↑p ↑q ↑r ↑s * P q r s p) = S4 fun p q r s => -2 * B ↑s ↑p ↑q ↑r * P p q r s
  have e6 := S4_34 fun p q r s : Fin n => Q p q r s * P p q s r
  --> e6 : (S4 fun p q r s => Q ↑p ↑q ↑r ↑s * P p q s r) = S4 fun p q r s => Q ↑p ↑q ↑s ↑r * P p q r s
  have := add_nonneg (add_nonneg (add_nonneg a b) c) (sub_nonneg.2
    (add_le_add (add_le_add (add_le_add e1.le e2.le) (add_le_add e3.le e4.le)) (add_le_add e5.le e6.le)))
  rw [← sub_nonneg]; refine this.trans_eq ?_
  simp only [sum_range (n := n), S4, sum_mul, ← sum_add_distrib, ← sum_sub_distrib, R, P]
  refine sum_congr rfl fun p _ => sum_congr rfl fun q _ => sum_congr rfl fun r _ => sum_congr rfl fun s _ => ?_
  --> p : Fin n;  x✝³ : p ∈ univ;  q : Fin n;  x✝² : q ∈ univ;  r : Fin n;  x✝¹ : r ∈ univ;  s : Fin n
  --> x✝ : s ∈ univ  ⊢ (long)
  rw [hA.symm r s p q]; ring

end

/-! ## One electron: what a finite basis leaves out -/

def tri : V →ₗ[ℝ] V →ₗ[ℝ] V →ₗ[ℝ] ℝ where
  toFun U := LinearMap.mk₂ ℝ (fun f g : V => ∫ x, U x * (f x * g x))
    (fun u u' v => by simp only [V.add_fn, Pi.add_apply, add_mul, mul_add]; /-> ⊢ ∫ (x : Space), ↑U x * (↑u x * ↑v x) + ↑U x * (↑u' x * ↑v x) = (∫ (x : Space), ↑U x * (↑u x * ↑v x)) + ∫ (x : Space), ↑U x * (↑u' x * ↑v x) -/ exact integral_add (U.bd.int (V.int2 _ _)) (U.bd.int (V.int2 _ _)))
    (fun c u v => by simp [mul_assoc, mul_left_comm _ c, integral_const_mul])
    (fun u u' v => by simp only [V.add_fn, Pi.add_apply, add_mul, mul_add]; /-> ⊢ ∫ (x : Space), ↑U x * (↑u x * ↑u' x) + ↑U x * (↑u x * ↑v x) = (∫ (x : Space), ↑U x * (↑u x * ↑u' x)) + ∫ (x : Space), ↑U x * (↑u x * ↑v x) -/ exact integral_add (U.bd.int (V.int2 _ _)) (U.bd.int (V.int2 _ _)))
    (fun c u v => by simp [mul_left_comm _ c, integral_const_mul])
  map_add' U W := by ext f g; /-> f g : V  ⊢ ((LinearMap.mk₂ ℝ (fun f g => ∫ (x : Space), ↑(U + W) x * (↑f x * ↑g x)) ⋯ ⋯ ⋯ ⋯) f) g = ((LinearMap.mk₂ ℝ (fun f g => ∫ (x : Space), ↑U x * (↑f x * ↑g x)) ⋯ ⋯ ⋯ ⋯ + LinearMap.mk₂ ℝ (fun f g => ∫ (x : Space), ↑W x * (↑f x * ↑g x)) ⋯ ⋯ ⋯ ⋯) f) g -/ simp [add_mul, integral_add (U.bd.int (f.int2 g)) (W.bd.int (f.int2 g))]
  map_smul' c U := by ext; /-> ⊢ ((LinearMap.mk₂ ℝ (fun f g => ∫ (x : Space), ↑(c • U) x * (↑f x * ↑g x)) ⋯ ⋯ ⋯ ⋯) x✝) y✝ = (((RingHom.id ℝ) c • LinearMap.mk₂ ℝ (fun f g => ∫ (x : Space), ↑U x * (↑f x * ↑g x)) ⋯ ⋯ ⋯ ⋯) x✝) y✝ -/ simp [mul_assoc, integral_const_mul]
lemma tri_eq (U f g : V) : tri U f g = ∫ x, U x * (f x * g x) := rfl
lemma tri_comm (U f g : V) : tri U f g = tri U g f := by simp only [tri_eq, mul_comm (f _)]
lemma tri_nonneg {U : V} (h : ∀ x, 0 ≤ U x) (f) : 0 ≤ tri U f f := integral_nonneg fun x => mul_nonneg (h x) (mul_self_nonneg _)
lemma tri_le {U : V} {c} (h : ∀ x, U x ≤ c) (f) : tri U f f ≤ c * Ov f f := by
  rw [Ov_eq, ← integral_const_mul]
  --> ⊢ ((tri U) f) f ≤ ∫ (a : Space), c * (↑f a * ↑f a)
  exact integral_mono (U.bd.int (f.int2 f)) ((f.int2 f).const_mul c) fun x => mul_le_mul_of_nonneg_right (h x) (mul_self_nonneg _)
lemma tri_Ov {U f ξ : V} (h : ∀ x, ξ x = U x * f x) (g) : tri U f g = Ov ξ g := by simp only [tri_eq, Ov_eq, h, mul_assoc]
lemma tri_gau (a b c : Gau) : tri a.v b.v c.v = ov b c * ov (b.mul c) a := by
  rw [← Ov_gau _ a, Ov_eq, ← integral_const_mul, tri_eq]; congr 1; ext x
  --> x : Space  ⊢ ↑a.v x * (↑b.v x * ↑c.v x) = ov b c * (↑(b.mul c).v x * ↑a.v x)
  simp only [Gau.v_fn]; rw [b.f_mul]; /-> ⊢ a.f x * (ov b c * (b.mul c).f x) = ov b c * ((b.mul c).f x * a.f x) -/ ring

lemma Gau.total (a : Gau) : ∫ x, a.f x = 1 := by
  simpa [FT_eq, ph, tk, integral_complex_ofReal] using a.FT 0

def Gau.at (a : Gau) (z : Space) : Gau := ⟨a.s, z, a.pos⟩
def Gau.wide (l a : Gau) : Gau := ⟨l.s + a.s, a.c, add_pos l.pos a.pos⟩

lemma low_conv (l : Gau) (w : V) : (fun z => Ov (l.at z).v w) = convolution w.fn (l.at 0).f (ContinuousLinearMap.mul ℝ ℝ) volume := by
  ext z; /-> z : Space  ⊢ (Ov (l.at z).v) w = MeasureTheory.convolution (↑w) (l.at 0).f (ContinuousLinearMap.mul ℝ ℝ) volume z -/ simp [Ov_eq, MeasureTheory.convolution, Gau.f, Gau.at, norm_sub_rev, mul_comm]

lemma low_FT (l : Gau) (w : V) (p) : FT (fun z => Ov (l.at z).v w) p = exp (-l.s * tk p) • FT w p := by
  have h := Real.fourier_mul_convolution_eq (f₁ := fun x => (w x : ℂ)) (f₂ := fun x => ((l.at 0).f x : ℂ)) w.good.int.ofReal (l.at 0).int.ofReal p
  --> h : 𝓕 (MeasureTheory.convolution (fun x => ↑(↑w x)) (fun x => ↑((l.at 0).f x)) (ContinuousLinearMap.mul ℂ ℂ) volume) p = 𝓕 (fun x => ↑(↑w x)) p * 𝓕 (fun x => ↑((l.at 0).f x)) p
  have e : FT w p * FT (l.at 0).f p = exp (-l.s * tk p) • FT w p := by rw [Gau.FT]; /-> ⊢ FT (↑w) p * (↑(rexp (-(l.at 0).s * tk p)) * ph (l.at 0).c p) = rexp (-l.s * tk p) • FT (↑w) p -/ simp [Gau.at, ph, mul_comm]
  rw [← e, low_conv]; refine Eq.trans ?_ h
  --> ⊢ FT (MeasureTheory.convolution (↑w) (l.at 0).f (ContinuousLinearMap.mul ℝ ℝ) volume) p = 𝓕 (MeasureTheory.convolution (fun x => ↑(↑w x)) (fun x => ↑((l.at 0).f x)) (ContinuousLinearMap.mul ℂ ℂ) volume) p
  refine congrArg (fun f : Space → ℂ => 𝓕 f p) ?_; ext x; /-> x : Space  ⊢ ↑(MeasureTheory.convolution (↑w) (l.at 0).f (ContinuousLinearMap.mul ℝ ℝ) volume x) = MeasureTheory.convolution (fun x => ↑(↑w x)) (fun x => ↑((l.at 0).f x)) (ContinuousLinearMap.mul ℂ ℂ) volume x -/ simp [MeasureTheory.convolution, ← integral_complex_ofReal]

lemma exp_tk_le {s : ℝ} (h : 0 < s) (p) : ‖exp (-s * tk p)‖ ≤ 1 := by simp; /-> ⊢ 0 ≤ s * tk p -/ exact mul_nonneg h.le (tk_nonneg p)

lemma low_good (l : Gau) (w : V) : Good fun z => Ov (l.at z).v w := by
  have hm : AEStronglyMeasurable (fun p => exp (-l.s * tk p)) volume := Continuous.aestronglyMeasurable (by fun_prop)
  refine ⟨?_, ?_, ?_, ?_, ?_⟩
  --> ⊢ Continuous fun z => (Ov (l.at z).v) w
  · rw [low_conv]
    --> ⊢ Continuous (MeasureTheory.convolution (↑w) (l.at 0).f (ContinuousLinearMap.mul ℝ ℝ) volume)
    refine BddAbove.continuous_convolution_right_of_integrable _ ⟨heat l.s 0, ?_⟩ w.good.int (Gau.cont _)
    --> ⊢ heat l.s 0 ∈ upperBounds (Set.range fun x => ‖(l.at 0).f x‖)
    rintro _ ⟨x, rfl⟩; /-> x : Space  ⊢ (fun x => ‖(l.at 0).f x‖) x ≤ heat l.s 0 -/ exact (Real.norm_of_nonneg (Gau.f_pos _ _).le).trans_le (Gau.f_le _ _)
  --> ⊢ Integrable (fun z => (Ov (l.at z).v) w) volume
  · rw [low_conv]; /-> ⊢ Integrable (MeasureTheory.convolution (↑w) (l.at 0).f (ContinuousLinearMap.mul ℝ ℝ) volume) volume -/ exact w.good.int.integrable_convolution _ (Gau.int _)
  --> ⊢ Integrable (FT fun z => (Ov (l.at z).v) w) volume
  · rw [funext (low_FT l w)]; /-> ⊢ Integrable (fun x => rexp (-l.s * tk x) • FT (↑w) x) volume -/ exact w.good.f0.bdd_smul 1 hm (.of_forall (exp_tk_le l.pos))
  --> ⊢ Integrable (fun p => tk p • FT (fun z => (Ov (l.at z).v) w) p) volume
  · simp only [low_FT, smul_comm (tk _)]; /-> ⊢ Integrable (fun p => rexp (-l.s * tk p) • tk p • FT (↑w) p) volume -/ exact w.good.f2.bdd_smul 1 hm (.of_forall (exp_tk_le l.pos))
  --> ⊢ ∃ C, ∀ (x : Space), |(Ov (l.at x).v) w| ≤ C * wt x
  · obtain ⟨C, h0, h⟩ := w.dom
    --> C : ℝ;  h0 : 0 ≤ C;  h : ∀ (x : Space), |↑w x| ≤ C * wt x
    have hl := l.pos; have h1 := heat_pos hl 0; have h2 := heat_pos (add_pos hl hl) 0
    --> hl : 0 < l.s;  h1 : 0 < heat l.s 0;  h2 : 0 < heat (l.s + l.s) 0
    refine ⟨C * heat l.s 0 / heat (l.s + l.s) 0 * exp (2 * l.s), fun z => ?_⟩
    --> z : Space  ⊢ |(Ov (l.at z).v) w| ≤ C * heat l.s 0 / heat (l.s + l.s) 0 * rexp (2 * l.s) * wt z
    rw [Ov_eq, ← mul_one (_ * wt z), ← (l.wide (l.at z)).total, ← integral_const_mul]
    --> ⊢ |∫ (x : Space), ↑(l.at z).v x * ↑w x| ≤ ∫ (a : Space), … * (l.wide (l.at z)).f a
    refine norm_integral_le_of_norm_le (f := fun x => (l.at z).v x * w x) ((Gau.int _).const_mul _) (.of_forall fun y => ?_)
    --> y : Space
    --> ⊢ ‖↑(l.at z).v y * ↑w y‖ ≤ C * heat l.s 0 / heat (l.s + l.s) 0 * rexp (2 * l.s) * wt z * (l.wide (l.at z)).f y
    refine (abs_mul_le' (abs_of_pos (Gau.f_pos _ y)).le (h y)).trans ?_
    --> ⊢ (l.at z).f y * (C * wt y) ≤ …
    simp only [Gau.f, Gau.at, Gau.wide, heat_eq _ (_ ^ 2), wt]
    --> ⊢ heat l.s 0 * rexp (-‖y - z‖ ^ 2 / l.s) * (C * rexp (-2 * ‖y‖)) ≤ … * rexp (-2 * ‖z‖) * (heat (l.s + l.s) 0 * rexp (-‖y - z‖ ^ 2 / (l.s + l.s)))
    have : exp (-‖y - z‖ ^ 2 / l.s) * exp (-2 * ‖y‖) ≤ exp (2 * l.s) * exp (-2 * ‖z‖) * exp (-‖y - z‖ ^ 2 / (l.s + l.s)) := by
      simp only [← Real.exp_add]; gcongr exp ?_
      --> ⊢ -‖y - z‖ ^ 2 / l.s + -2 * ‖y‖ ≤ 2 * l.s + -2 * ‖z‖ + -‖y - z‖ ^ 2 / (l.s + l.s)
      have := norm_sub_norm_le z y; rw [norm_sub_rev] at this
      --> this : ‖z‖ - ‖y‖ ≤ ‖y - z‖
      have e : (‖y - z‖ - 2 * l.s) ^ 2 / (2 * l.s) = 2 * l.s - 2 * ‖y - z‖ + -‖y - z‖ ^ 2 / (l.s + l.s) - -‖y - z‖ ^ 2 / l.s := by field_simp; /-> ⊢ (‖y - z‖ - 2 * l.s) ^ 2 * (1 + 1) = 2 * (2 * l.s * (l.s - ‖y - z‖) * (1 + 1) + -‖y - z‖ ^ 2 - -(‖y - z‖ ^ 2 * (1 + 1))) -/ ring
      linarith [(by positivity : 0 ≤ (‖y - z‖ - 2 * l.s) ^ 2 / (2 * l.s))]
    refine le_of_eq_of_le (by ring) ((mul_le_mul_of_nonneg_left this (mul_nonneg h0 h1.le)).trans_eq (by generalize heat (l.s + l.s) 0 = t at h2; /-> t : ℝ;  h2 : 0 < t  ⊢ C * heat l.s 0 * (rexp (2 * l.s) * rexp (-2 * ‖z‖) * rexp (-‖y - z‖ ^ 2 / (l.s + l.s))) = C * heat l.s 0 / t * rexp (2 * l.s) * rexp (-2 * ‖z‖) * (t * rexp (-‖y - z‖ ^ 2 / (l.s + l.s))) -/ field_simp))

/-- Smoothing by a Gaussian of the width of `l`. -/
def low (l : Gau) : V →ₗ[ℝ] V where
  toFun w := V.mk _ (low_good l w)
  map_add' _ _ := by ext; /-> x✝ : Space  ⊢ ↑(V.mk (fun z => (Ov (l.at z).v) (x✝² + x✝¹)) ⋯) x✝ = ↑(V.mk (fun z => (Ov (l.at z).v) x✝²) ⋯ + V.mk (fun z => (Ov (l.at z).v) x✝¹) ⋯) x✝ -/ simp
  map_smul' _ _ := by ext; /-> x✝ : Space  ⊢ ↑(V.mk (fun z => (Ov (l.at z).v) (x✝² • x✝¹)) ⋯) x✝ = ↑((RingHom.id ℝ) x✝² • V.mk (fun z => (Ov (l.at z).v) x✝¹) ⋯) x✝ -/ simp
lemma low_fn (l w z) : (low l w).fn z = Ov (l.at z).v w := rfl
lemma low_gau (l a : Gau) : low l a.v = (l.wide a).v := by ext; rw [low_fn, Ov_gau]; /-> x✝ : Space  ⊢ ov (l.at x✝) a = ↑(l.wide a).v x✝ -/ rfl

def En (κ : ℝ) := Kin + κ • Ov
lemma En_eq (κ f g) : En κ f g = Kin f g + κ * Ov f g := rfl
lemma En_comm (κ f g) : En κ f g = En κ g f := by rw [En_eq, En_eq, Kin_comm, Ov_comm]
lemma En_nonneg {κ : ℝ} (h : 0 ≤ κ) (f) : 0 ≤ En κ f f := add_nonneg (Kin_nonneg f) (mul_nonneg h (Ov_nonneg f))

/-- `f` has the integral `c`. -/
def HI {X} [MeasureSpace X] (f : X → ℝ) (c : ℝ) : Prop := Integrable f ∧ ∫ x, f x = c
section
variable {X : Type} [MeasureSpace X] {f g : X → ℝ} {a b : ℝ}
lemma HI.add (h : HI f a) (k : HI g b) : HI (fun x => f x + g x) (a + b) := ⟨h.1.add k.1, by rw [integral_add h.1 k.1, h.2, k.2]⟩
lemma HI.sub (h : HI f a) (k : HI g b) : HI (fun x => f x - g x) (a - b) := ⟨h.1.sub k.1, by rw [integral_sub h.1 k.1, h.2, k.2]⟩
lemma HI.mul (h : HI f a) (c : ℝ) : HI (fun x => c * f x) (c * a) := ⟨h.1.const_mul c, by rw [integral_const_mul, h.2]⟩
lemma HI.sum {α} (s : Finset α) {f : α → X → ℝ} {a : α → ℝ} (h : ∀ i ∈ s, HI (f i) (a i)) : HI (fun x => ∑ i ∈ s, f i x) (∑ i ∈ s, a i) := …  -- left out, as it's much like another proof
lemma HI.le_ae (h : HI f a) (k : HI g b) (l : ∀ᵐ x, f x ≤ g x) : a ≤ b := by rw [← h.2, ← k.2]; exact integral_mono_ae h.1 k.1 l
lemma HI.le (h : HI f a) (k : HI g b) (l : ∀ x, f x ≤ g x) : a ≤ b := h.le_ae k (.of_forall l)
lemma HI.congr (h : HI f a) (k : ∀ x, f x = g x) (e : a = b) : HI g b := by rwa [← e, ← funext k]
end
lemma Adm.hi {m} (h : Adm m) (f g : V) : HI (fun p => m p * inner ℝ (FT f p) (FT g p)) (form h f g) := ⟨h.int f g, rfl⟩

lemma residual (f g w : V) : 2 * (Ov f w + Kin g w) ≤ Cou f f + 2 * Ov f g + Kin g g + Kin w w := by
  refine (((adm1.hi f w).add (admK.hi g w)).mul 2).le_ae ((((admC.hi f f).add ((adm1.hi f g).mul 2)).add (admK.hi g g)).add (admK.hi w w)) ?_
  --> ⊢ ∀ᵐ (x : Space), 2 * (1 * inner ℝ (FT (↑f) x) (FT (↑w) x) + 2 * tk x * inner ℝ (FT (↑g) x) (FT (↑w) x)) ≤ (2 * tk x)⁻¹ * inner ℝ (FT (↑f) x) (FT (↑f) x) + 2 * (1 * inner ℝ (FT (↑f) x) (FT (↑g) x)) + 2 * tk x * inner ℝ (FT (↑g) x) (FT (↑g) x) + 2 * tk x * inner ℝ (FT (↑w) x) (FT (↑w) x)
  filter_upwards [tk_pos] with p hp
  --> p : Space;  hp : 0 < tk p
  --> ⊢ 2 * (1 * inner ℝ (FT (↑f) p) (FT (↑w) p) + 2 * tk p * inner ℝ (FT (↑g) p) (FT (↑w) p)) ≤ (2 * tk p)⁻¹ * inner ℝ (FT (↑f) p) (FT (↑f) p) + 2 * (1 * inner ℝ (FT (↑f) p) (FT (↑g) p)) + 2 * tk p * inner ℝ (FT (↑g) p) (FT (↑g) p) + 2 * tk p * inner ℝ (FT (↑w) p) (FT (↑w) p)
  have : 0 ≤ (2 * tk p)⁻¹ * inner ℝ (FT f p + (2 * tk p) • (FT g p - FT w p)) (FT f p + (2 * tk p) • (FT g p - FT w p)) :=
    mul_nonneg (by positivity) real_inner_self_nonneg
  rw [← sub_nonneg]; refine this.trans_eq ?_
  --> ⊢ (2 * tk p)⁻¹ * inner ℝ (FT (↑f) p + (2 * tk p) • (FT (↑g) p - FT (↑w) p)) (FT (↑f) p + (2 * tk p) • (FT (↑g) p - FT (↑w) p)) = … - 2 * (1 * inner ℝ (FT (↑f) p) (FT (↑w) p) + 2 * tk p * inner ℝ (FT (↑g) p) (FT (↑w) p))
  simp only [inner_add_left, inner_add_right, inner_sub_left, inner_sub_right, real_inner_smul_left, real_inner_smul_right,
    real_inner_comm (FT f p), real_inner_comm (FT g p) (FT w p)]
  --> ⊢ (2 * tk p)⁻¹ * (inner ℝ (FT (↑f) p) (FT (↑f) p) + 2 * tk p * (inner ℝ (FT (↑f) p) (FT (↑g) p) - inner ℝ (FT (↑f) p) (FT (↑w) p)) + (2 * tk p * (inner ℝ (FT (↑f) p) (FT (↑g) p) - inner ℝ (FT (↑f) p) (FT (↑w) p)) + 2 * tk p * (2 * tk p * (inner ℝ (FT (↑g) p) (FT (↑g) p) - inner ℝ (FT (↑g) p) (FT (↑w) p)) - 2 * tk p * (inner ℝ (FT (↑g) p) (FT (↑w) p) - inner ℝ (FT (↑w) p) (FT (↑w) p))))) = …
  field_simp; /-> ⊢ … + 2 * tk p * (inner ℝ (FT (↑f) p) (FT (↑g) p) - inner ℝ (FT (↑f) p) (FT (↑w) p) + 2 * tk p * (inner ℝ (FT (↑g) p) (FT (↑g) p) - inner ℝ (FT (↑g) p) (FT (↑w) p) - …)) = inner ℝ (FT (↑f) p) (FT (↑f) p) + 2 ^ 2 * tk p * inner ℝ (FT (↑f) p) (FT (↑g) p) + 2 ^ 2 * tk p ^ 2 * inner ℝ (FT (↑g) p) (FT (↑g) p) + 2 ^ 2 * tk p ^ 2 * inner ℝ (FT (↑w) p) (FT (↑w) p) - 2 ^ 2 * tk p * (inner ℝ (FT (↑f) p) (FT (↑w) p) + …) -/ ring

def filt (n : ℕ) (c : ℕ → ℝ) (l : ℕ → Gau) : V →ₗ[ℝ] V := ∑ j ∈ range n, c j • low (l j)
lemma filt_eq (n c l w) : filt n c l w = ∑ j ∈ range n, c j • low (l j) w := by simp [filt]
def FTat (p : Space) : V →ₗ[ℝ] ℂ where
  toFun f := FT f p
  map_add' f g := congrFun (FT_add f.good.int g.good.int) p
  map_smul' c f := congrFun (FT_smul c f) p

lemma high_le {κ η : ℝ} (n : ℕ) (k : ℕ → ℕ) (c : ℕ → ℕ → ℝ) (l : ℕ → ℕ → Gau) (d : ℕ → ℝ)
    (h : ∀ x, 0 ≤ x → ∑ m ∈ range n, d m * (1 - ∑ j ∈ range (k m), c m j * exp (-(l m j).s * x)) ^ 2 ≤ η * (2 * x + κ)) (w : V) :
    ∑ m ∈ range n, d m * Ov (w - filt (k m) (c m) (l m) w) (w - filt (k m) (c m) (l m) w) ≤ η * En κ w w := by
  refine (HI.sum _ fun m _ => (adm1.hi _ _).mul (d m)).le (((admK.hi w w).add ((adm1.hi w w).mul κ)).mul η) fun p => ?_
  --> p : Space
  --> ⊢ ∑ i ∈ range n, d i * (1 * inner ℝ (FT (↑(w - (filt (k i) (c i) (l i)) w)) p) (FT (↑(w - (filt (k i) (c i) (l i)) w)) p)) ≤ η * (2 * tk p * inner ℝ (FT (↑w) p) (FT (↑w) p) + κ * (1 * inner ℝ (FT (↑w) p) (FT (↑w) p)))
  have e : ∀ m, FT (w - filt (k m) (c m) (l m) w).fn p = (1 - ∑ j ∈ range (k m), c m j * exp (-(l m j).s * tk p)) • FT w p := fun m => by
    --> m : ℕ
    --> ⊢ FT (↑(w - (filt (k m) (c m) (l m)) w)) p = (1 - ∑ j ∈ range (k m), c m j * rexp (-(l m j).s * tk p)) • FT (↑w) p
    show FTat p _ = _
    --> ⊢ (FTat p) (w - (filt (k m) (c m) (l m)) w) = …
    simp only [filt_eq, map_sub, map_sum, map_smul, sub_smul, one_smul, sum_smul, mul_smul, ← low_FT]; /-> ⊢ (FTat p) w - ∑ x ∈ range (k m), c m x • (FTat p) ((low (l m x)) w) = FT (↑w) p - ∑ x ∈ range (k m), c m x • FT (fun z => (Ov ((l m x).at z).v) w) p -/ rfl
  refine le_of_eq_of_le ?_ ((mul_le_mul_of_nonneg_right (h _ (tk_nonneg p)) (real_inner_self_nonneg (x := FT w p))).trans_eq (by ring))
  --> ⊢ … = (∑ m ∈ range n, d m * (1 - ∑ j ∈ range (k m), c m j * rexp (-(l m j).s * tk p)) ^ 2) * inner ℝ (FT (↑w) p) (FT (↑w) p)
  rw [sum_mul]; simp only [e, real_inner_smul_left, real_inner_smul_right]; /-> ⊢ ∑ x ∈ range n, d x * (1 * ((1 - ∑ j ∈ range (k x), c x j * rexp (-(l x j).s * tk p)) * ((1 - ∑ j ∈ range (k x), c x j * rexp (-(l x j).s * tk p)) * inner ℝ (FT (↑w) p) (FT (↑w) p)))) = ∑ i ∈ range n, d i * (1 - ∑ j ∈ range (k i), c i j * rexp (-(l i j).s * tk p)) ^ 2 * inner ℝ (FT (↑w) p) (FT (↑w) p) -/ exact sum_congr rfl fun _ _ => by ring

lemma low_le {κ c0 : ℝ} (hκ : 0 < κ) (n : ℕ) (c σ : ℕ → ℝ) (hσ : ∀ j, 0 < σ j)
    (h : ∀ x, 0 ≤ x → (2 * x + κ)⁻¹ ≤ c0 + ∑ j ∈ range n, c j * exp (-σ j * x)) (k : ℕ) (b : ℕ → ℝ) (l : ℕ → Gau) (G : ℝ → ℝ)
    (hG : ∀ s, G s = ∑ i ∈ range k, ∑ j ∈ range k, b i * (b j * heat ((l i).s + (l j).s + s) 0)) (w : V) (z) :
    2 * (filt k b l w).fn z ≤ c0 * G 0 + ∑ j ∈ range n, c j * G (σ j) + En κ w w := by
  obtain ⟨f, e, hh⟩ : ∃ f : V, (filt k b l w).fn z = Ov f w ∧ ∀ s, 0 ≤ s → HI (fun p => exp (-s * tk p) * inner ℝ (FT f p) (FT f p)) (G s) := by
    refine ⟨∑ i ∈ range k, b i • ((l i).at z).v, by simp [filt_eq, low_fn], fun s hs => ?_⟩
    --> s : ℝ;  hs : 0 ≤ s
    --> ⊢ HI (fun p => rexp (-s * tk p) * inner ℝ (FT (↑(∑ i ∈ range k, b i • ((l i).at z).v)) p) (FT (↑(∑ i ∈ range k, b i • ((l i).at z).v)) p)) (G s)
    have hh : ∀ s, 0 < s → HI (fun p => exp (-s * tk p)) (heat s 0) := fun s hs => ⟨int_tk hs, by simpa [cs, ph] using int_heat hs 0⟩
    refine (HI.sum _ fun i _ => HI.sum _ fun j _ => ((hh _ (add_pos_of_pos_of_nonneg (add_pos (l i).pos (l j).pos) hs)).mul (b j)).mul (b i)).congr (fun p => ?_) (hG s).symm
    --> p : Space
    --> ⊢ ∑ i ∈ range k, ∑ i_1 ∈ range k, b i * (b i_1 * rexp (-((l i).s + (l i_1).s + s) * tk p)) = …
    show _ = _ * inner ℝ (FTat p _) (FTat p _)
    --> ⊢ … = rexp (-s * tk p) * inner ℝ ((FTat p) …) ((FTat p) …)
    rw [map_sum, sum_inner]; simp only [inner_sum, map_smul, real_inner_smul_left, real_inner_smul_right, mul_sum]
    --> ⊢ … = ∑ x ∈ range k, ∑ i ∈ range k, rexp (-s * tk p) * (b i * (b x * inner ℝ ((FTat p) ((l x).at z).v) ((FTat p) ((l i).at z).v)))
    refine sum_congr rfl fun i _ => sum_congr rfl fun j _ => ?_
    --> i : ℕ;  x✝¹ : i ∈ range k;  j : ℕ;  x✝ : j ∈ range k
    --> ⊢ b i * (b j * rexp (-((l i).s + (l j).s + s) * tk p)) = rexp (-s * tk p) * (b j * (b i * inner ℝ ((FTat p) ((l i).at z).v) ((FTat p) ((l j).at z).v)))
    erw [Gau.inner]; simp only [neg_add, add_mul, Real.exp_add]; simp [cs, ph, Gau.at]; /-> ⊢ b i * (b j * (rexp (-((l i).s * tk p)) * rexp (-((l j).s * tk p)) * rexp (-(s * tk p)))) = rexp (-(s * tk p)) * (b j * (b i * (rexp (-((l i).s * tk p)) * rexp (-((l j).s * tk p))))) -/ ring
  rw [e]
  --> ⊢ 2 * (Ov f) w ≤ c0 * G 0 + ∑ j ∈ range n, c j * G (σ j) + ((En κ) w) w
  refine ((adm1.hi f w).mul 2).le ((((hh _ le_rfl).mul c0).add (HI.sum _ fun j _ => (hh _ (hσ j).le).mul (c j))).add
    ((admK.hi w w).add ((adm1.hi w w).mul κ))) fun p => ?_
  --> p : Space
  --> ⊢ 2 * (1 * inner ℝ (FT (↑f) p) (FT (↑w) p)) ≤ c0 * (rexp (-0 * tk p) * inner ℝ (FT (↑f) p) (FT (↑f) p)) + ∑ i ∈ range n, c i * (rexp (-σ i * tk p) * inner ℝ (FT (↑f) p) (FT (↑f) p)) + (2 * tk p * inner ℝ (FT (↑w) p) (FT (↑w) p) + κ * (1 * inner ℝ (FT (↑w) p) (FT (↑w) p)))
  have hp := tk_nonneg p
  --> hp : 0 ≤ tk p
  have h1 := mul_le_mul_of_nonneg_right (h _ hp) (real_inner_self_nonneg (x := FT f p))
  --> h1 : (2 * tk p + κ)⁻¹ * inner ℝ (FT (↑f) p) (FT (↑f) p) ≤ (c0 + ∑ j ∈ range n, c j * rexp (-σ j * tk p)) * inner ℝ (FT (↑f) p) (FT (↑f) p)
  have h2 : 0 ≤ (2 * tk p + κ)⁻¹ * inner ℝ (FT f p - (2 * tk p + κ) • FT w p) (FT f p - (2 * tk p + κ) • FT w p) :=
    mul_nonneg (by positivity) real_inner_self_nonneg
  rw [← sub_nonneg]; refine (add_nonneg h2 (sub_nonneg.2 h1)).trans_eq ?_
  --> ⊢ (2 * tk p + κ)⁻¹ * inner ℝ (FT (↑f) p - (2 * tk p + κ) • FT (↑w) p) (FT (↑f) p - (2 * tk p + κ) • FT (↑w) p) + ((c0 + ∑ j ∈ range n, c j * rexp (-σ j * tk p)) * inner ℝ (FT (↑f) p) (FT (↑f) p) - (2 * tk p + κ)⁻¹ * inner ℝ (FT (↑f) p) (FT (↑f) p)) = … - 2 * (1 * inner ℝ (FT (↑f) p) (FT (↑w) p))
  simp only [inner_sub_left, inner_sub_right, real_inner_smul_left, real_inner_smul_right, real_inner_comm (FT f p), ← mul_assoc (c _), ← sum_mul, neg_zero, zero_mul, Real.exp_zero]
  --> ⊢ (2 * tk p + κ)⁻¹ * (inner ℝ (FT (↑f) p) (FT (↑f) p) - (2 * tk p + κ) * inner ℝ (FT (↑f) p) (FT (↑w) p) - ((2 * tk p + κ) * inner ℝ (FT (↑f) p) (FT (↑w) p) - (2 * tk p + κ) * ((2 * tk p + κ) * inner ℝ (FT (↑w) p) (FT (↑w) p)))) + … = c0 * (1 * inner ℝ (FT (↑f) p) (FT (↑f) p)) + (∑ i ∈ range n, c i * rexp (-σ i * tk p)) * inner ℝ (FT (↑f) p) (FT (↑f) p) + … - …
  generalize ∑ j ∈ range n, c j * exp (-σ j * tk p) = S
  --> S : ℝ
  --> ⊢ … + ((c0 + S) * inner ℝ (FT (↑f) p) (FT (↑f) p) - …) = … + S * inner ℝ (FT (↑f) p) (FT (↑f) p) + … - …
  field_simp; /-> ⊢ … - (2 * tk p + κ) * (inner ℝ (FT (↑f) p) (FT (↑w) p) - (2 * tk p + κ) * inner ℝ (FT (↑w) p) (FT (↑w) p)) + inner ℝ (FT (↑f) p) (FT (↑f) p) * ((2 * tk p + κ) * (c0 + S) - 1) = (2 * tk p + κ) * (inner ℝ (FT (↑f) p) (FT (↑f) p) * (c0 + S) + (2 * tk p + κ) * inner ℝ (FT (↑w) p) (FT (↑w) p) - 2 * inner ℝ (FT (↑f) p) (FT (↑w) p)) -/ ring

lemma young {B : V →ₗ[ℝ] V →ₗ[ℝ] ℝ} (h : ∀ f, 0 ≤ B f f) {ε : ℝ} (hε : 0 < ε) (f g : V) :
    B (f + g) (f + g) ≤ (1 + ε) * B f f + (1 + 1 / ε) * B g g := by
  rw [← sub_nonneg]; refine (div_nonneg (h (ε • f - g)) hε.le).trans_eq ?_
  --> ⊢ (B (ε • f - g)) (ε • f - g) / ε = (1 + ε) * (B f) f + (1 + 1 / ε) * (B g) g - (B (f + g)) (f + g)
  simp; field_simp; /-> ⊢ ε * (ε * (B f) f - (B f) g) - (ε * (B g) f - (B g) g) = ε * (B f) f * (1 + ε) + (B g) g * (ε + 1) - ε * ((B f) f + (B f) g + ((B g) f + (B g) g)) -/ ring

lemma trace_le {κ g I : ℝ} (L : V →ₗ[ℝ] V) (a : V) (h0 : ∀ z, 0 ≤ a z) (hI : HI a.fn I) (hg : ∀ v z, 2 * (L v).fn z ≤ g + En κ v v) (n : ℕ) (Z : ℕ → V)
    (hZ : ∀ t : ℕ → ℝ, En κ (∑ k ∈ range n, t k • Z k) (∑ k ∈ range n, t k • Z k) ≤ ∑ k ∈ range n, t k * t k)
    (w : V) (hw : ∀ k, En κ (Z k) w = 0) :
    tri a (L w) (L w) ≤ En κ w w * (g * I - ∑ k ∈ range n, tri a (L (Z k)) (L (Z k))) := by
  have ht : ∀ f : V, HI (fun x => a x * (f x * f x)) (tri a f f) := fun f => ⟨a.bd.int (f.int2 f), rfl⟩
  have h1 := hI.mul g
  --> h1 : HI (fun x => g * ↑a x) (g * I)
  refine (ht _).le ((h1.sub (HI.sum _ fun k _ => ht _)).mul _) fun z => ?_
  --> z : Space
  --> ⊢ ↑a z * (↑(L w) z * ↑(L w) z) ≤ ((En κ) w) w * (g * ↑a z - ∑ i ∈ range n, ↑a z * (↑(L (Z i)) z * ↑(L (Z i)) z))
  set S := ∑ k ∈ range n, (L (Z k)).fn z * (L (Z k)).fn z
  have := discrim_le_zero (a := En κ w w) (b := -2 * (L w).fn z) (c := g - S) fun t => by
    --> t : ℝ  ⊢ 0 ≤ ((En κ) w) w * (t * t) + -2 * ↑(L w) z * t + (g - S)
    have h1 := hZ fun k => (L (Z k)).fn z
    --> h1 : ((En κ) (∑ k ∈ range n, ↑(L (Z k)) z • Z k)) (∑ k ∈ range n, ↑(L (Z k)) z • Z k) ≤ ∑ k ∈ range n, ↑(L (Z k)) z * ↑(L (Z k)) z
    have h2 := hg (t • w + ∑ k ∈ range n, (L (Z k)).fn z • Z k) z
    --> h2 : 2 * ↑(L (t • w + ∑ k ∈ range n, ↑(L (Z k)) z • Z k)) z ≤ g + ((En κ) (t • w + ∑ k ∈ range n, ↑(L (Z k)) z • Z k)) (t • w + ∑ k ∈ range n, ↑(L (Z k)) z • Z k)
    have h3 : En κ (∑ k ∈ range n, (L (Z k)).fn z • Z k) w = 0 := by simp [hw]
    have h4 : (L (∑ k ∈ range n, (L (Z k)).fn z • Z k)).fn z = S := by simp [S]
    generalize ∑ k ∈ range n, (L (Z k)).fn z • Z k = u at *
    --> u : V;  h1 : ((En κ) u) u ≤ ∑ k ∈ range n, ↑(L (Z k)) z * ↑(L (Z k)) z
    --> h2 : 2 * ↑(L (t • w + u)) z ≤ g + ((En κ) (t • w + u)) (t • w + u);  h3 : ((En κ) u) w = 0
    --> h4 : ↑(L u) z = S
    simp [h3, h4, En_comm κ w u] at h2; /-> h2 : 2 * (t * ↑(L w) z + S) ≤ g + (t * (t * ((En κ) w) w) + ((En κ) u) u) -/ linarith
  --> this : discrim (((En κ) w) w) (-2 * ↑(L w) z) (g - S) ≤ 0
  rw [← mul_sum]; unfold discrim at this
  --> this : (-2 * ↑(L w) z) ^ 2 - 4 * ((En κ) w) w * (g - S) ≤ 0
  --> ⊢ ↑a z * (↑(L w) z * ↑(L w) z) ≤ ((En κ) w) w * (g * ↑a z - ↑a z * ∑ i ∈ range n, ↑(L (Z i)) z * ↑(L (Z i)) z)
  nlinarith [h0 z]

lemma tri_heat (a b c : Gau) : tri a.v b.v c.v =
    heat (π * (b.s * c.s + a.s * (b.s + c.s))) (π * (a.s * ‖b.c - c.c‖ ^ 2 + c.s * ‖b.c - a.c‖ ^ 2 + b.s * ‖c.c - a.c‖ ^ 2)) := by
  have ha := a.pos; have hb := b.pos; have hc := c.pos
  --> ha : 0 < a.s;  hb : 0 < b.s;  hc : 0 < c.s
  simp only [tri_gau, ov, heat, div_mul_div_comm, ← Real.exp_add, Gau.mul]
  --> ⊢ rexp (-‖b.c - c.c‖ ^ 2 / (b.s + c.s) + -‖(c.s / (b.s + c.s)) • b.c + (b.s / (b.s + c.s)) • c.c - a.c‖ ^ 2 / (b.s * c.s / (b.s + c.s) + a.s)) / (π * (b.s + c.s) * √(π * (b.s + c.s)) * (π * (b.s * c.s / (b.s + c.s) + a.s) * √(π * (b.s * c.s / (b.s + c.s) + a.s)))) = rexp (-… / (π * (b.s * c.s + a.s * (b.s + c.s)))) / (π * (π * (b.s * c.s + a.s * (b.s + c.s))) * √(π * (π * (b.s * c.s + a.s * (b.s + c.s)))))
  congr 1
  --> ⊢ rexp (-‖b.c - c.c‖ ^ 2 / (b.s + c.s) + -‖(c.s / (b.s + c.s)) • b.c + (b.s / (b.s + c.s)) • c.c - a.c‖ ^ 2 / (b.s * c.s / (b.s + c.s) + a.s)) = rexp (-(π * (a.s * ‖b.c - c.c‖ ^ 2 + c.s * ‖b.c - a.c‖ ^ 2 + b.s * ‖c.c - a.c‖ ^ 2)) / (π * (b.s * c.s + a.s * (b.s + c.s))))
  · congr 1; simp [nsq]; field_simp; ring
  --> ⊢ π * (b.s + c.s) * √(π * (b.s + c.s)) * (π * (b.s * c.s / (b.s + c.s) + a.s) * √(π * (b.s * c.s / (b.s + c.s) + a.s))) = π * (π * (b.s * c.s + a.s * (b.s + c.s))) * √(π * (π * (b.s * c.s + a.s * (b.s + c.s))))
  · have h : ∀ u v : ℝ, 0 ≤ u → u * √u * (v * √v) = (u * v) * √(u * v) := by
      intro u v hu; rw [Real.sqrt_mul hu]; ring
    rw [h _ _ (by positivity)]
    --> ⊢ π * (b.s + c.s) * … * √(π * (b.s + c.s) * (π * (b.s * c.s / (b.s + c.s) + a.s))) = …
    exact congrArg (fun t => t * √t) (by field_simp)

lemma exists_proj {B : V →ₗ[ℝ] V →ₗ[ℝ] ℝ} (h : ∀ f, 0 ≤ B f f) (hc : ∀ f g, B f g = B g f) {α} (s : Finset α) (χ : α → V) (ψ : V) :
    ∃ u ∈ Submodule.span ℝ (χ '' s), ∀ i ∈ s, B (χ i) (ψ - u) = 0 := by
  classical
  induction s using Finset.induction_on generalizing ψ with
  --> ⊢ ∃ u ∈ Submodule.span ℝ (χ '' ↑∅), ∀ i ∈ ∅, (B (χ i)) (ψ - u) = 0
  | empty => exact ⟨0, by simp⟩
  | insert a s _ ih =>
    --> a : α;  a✝ : a ∉ s;  ih : ∀ (ψ : V), ∃ u ∈ Submodule.span ℝ (χ '' ↑s), ∀ i ∈ s, (B (χ i)) (ψ - u) = 0
    --> ⊢ ∃ u ∈ Submodule.span ℝ (χ '' ↑(insert a s)), ∀ i ∈ insert a s, (B (χ i)) (ψ - u) = 0
    obtain ⟨u, hu, h1⟩ := ih ψ; obtain ⟨v, hv, h2⟩ := ih (χ a)
    --> u : V;  hu : u ∈ Submodule.span ℝ (χ '' ↑s);  h1 : ∀ i ∈ s, (B (χ i)) (ψ - u) = 0;  v : V
    --> hv : v ∈ Submodule.span ℝ (χ '' ↑s);  h2 : ∀ i ∈ s, (B (χ i)) (χ a - v) = 0
    have le : Submodule.span ℝ (χ '' s) ≤ Submodule.span ℝ (χ '' ↑(insert a s)) := Submodule.span_mono (Set.image_mono (by simp))
    set d := χ a - v with hd
    obtain ⟨t, ht⟩ : ∃ t, B d (ψ - u) = t * B d d := by
      generalize ψ - u = w
      --> w : V  ⊢ ∃ t, (B d) w = t * (B d) d
      by_cases e : B d d = 0
      --> e : (B d) d = 0
      · have := discrim_le_zero (a := 0) (b := 2 * B d w) (c := B w w) fun t => by
          --> t : ℝ  ⊢ 0 ≤ 0 * (t * t) + 2 * (B d) w * t + (B w) w
          have := h (t • d + w); clear_value d; simp [e, hc w d] at this; /-> this : 0 ≤ t * (B d) w + (t * (B d) w + (B w) w) -/ linarith
        --> this : discrim 0 (2 * (B d) w) ((B w) w) ≤ 0
        exact ⟨0, by simpa [discrim] using this⟩
      --> e : ¬(B d) d = 0
      · exact ⟨_, (div_mul_cancel₀ _ e).symm⟩
    refine ⟨u + t • d, add_mem (le hu) (Submodule.smul_mem _ _ (sub_mem (Submodule.subset_span ⟨a, by simp, rfl⟩) (le hv))), ?_⟩
    --> ⊢ ∀ i ∈ insert a s, (B (χ i)) (ψ - (u + t • d)) = 0
    rw [← sub_sub]; generalize ψ - u = w at *
    --> w : V;  h1 : ∀ i ∈ s, (B (χ i)) w = 0;  ht : (B d) w = t * (B d) d
    --> ⊢ ∀ i ∈ insert a s, (B (χ i)) (w - t • d) = 0
    have h3 : ∀ i ∈ s, B (χ i) (w - t • d) = 0 := fun i hi => by rw [map_sub, map_smul, h1 i hi, h2 i hi]; /-> i : α;  hi : i ∈ s  ⊢ 0 - t • 0 = 0 -/ simp
    have h4 : B v (w - t • d) = 0 :=
      (Submodule.span_le (p := LinearMap.ker (B.flip (w - t • d)))).2 (by rintro _ ⟨i, hi, rfl⟩; exact h3 i hi) hv
    refine (forall_mem_insert _ _ _).2 ⟨?_, h3⟩
    --> ⊢ (B (χ a)) (w - t • d) = 0
    rw [show χ a = d + v by simp [hd], map_add, LinearMap.add_apply, h4, map_sub (B d), map_smul, ht]; /-> ⊢ t * (B d) d - t • (B d) d + 0 = 0 -/ simp

/-! ## Smooth functions of compact support -/

lemma dom_of_compact {X} [TopologicalSpace X] {f w : X → ℝ} (hf : Continuous f) (hs : HasCompactSupport f) (hw : Continuous w)
    (hp : ∀ x, 0 < w x) : ∃ C, ∀ x, |f x| ≤ C * w x := …  -- left out, as it's much like another proof

def dd (φ : Space → ℝ) (k : Fin 3) (x : Space) : ℝ := fderiv ℝ φ x (EuclideanSpace.single k 1)

section
variable {φ : Space → ℝ} (hφ : ContDiff ℝ (⊤ : ℕ∞) φ) (hs : HasCompactSupport φ)
include hφ hs

def toS (hφ : ContDiff ℝ (⊤ : ℕ∞) φ) (hs : HasCompactSupport φ) : SchwartzMap Space ℂ :=
  HasCompactSupport.toSchwartzMap (f := fun x => (φ x : ℂ)) (hs.comp_left Complex.ofReal_zero) (Complex.ofRealCLM.contDiff.comp hφ)

lemma smooth_good : Good φ := by
  have e : FT φ = ⇑(𝓕 (toS hφ hs) : SchwartzMap Space ℂ) := rfl
  refine ⟨hφ.continuous, hφ.continuous.integrable_of_hasCompactSupport hs, ?_, ?_, dom_of_compact hφ.continuous hs wt_cont wt_pos⟩
  --> ⊢ Integrable (FT φ) volume
  · rw [e]; /-> ⊢ Integrable (⇑(𝓕 (toS hφ hs))) volume -/ exact SchwartzMap.integrable _
  --> ⊢ Integrable (fun p => tk p • FT φ p) volume
  · rw [e]
    --> ⊢ Integrable (fun p => tk p • (𝓕 (toS hφ hs)) p) volume
    refine (((𝓕 (toS hφ hs) : SchwartzMap Space ℂ).integrable_pow_mul volume 2).const_mul (π ^ 2)).mono' (Continuous.aestronglyMeasurable (by fun_prop)) (.of_forall fun p => ?_)
    --> p : Space  ⊢ ‖tk p • (𝓕 (toS hφ hs)) p‖ ≤ π ^ 2 * (‖p‖ ^ 2 * ‖(𝓕 (toS hφ hs)) p‖)
    rw [norm_smul, Real.norm_of_nonneg (tk_nonneg p), tk, mul_assoc]

lemma dd_good (k) : Good (dd φ k) :=
  smooth_good ((hφ.fderiv_right (by simp)).clm_apply contDiff_const) (hs.fderiv_apply ℝ _)

lemma FT_dd (k p) : FT (dd φ k) p = 2 * π * Complex.I * (p k * FT φ p) := by
  have h := congrArg (fun f : SchwartzMap Space ℂ => f p) (SchwartzMap.fourier_lineDerivOp_eq (toS hφ hs) (EuclideanSpace.single k 1))
  --> h : (𝓕 (LineDeriv.lineDerivOp (EuclideanSpace.single k 1) (toS hφ hs))) p = ((2 * ↑π * Complex.I) • (SchwartzMap.smulLeftCLM ℂ fun x => inner ℝ x (EuclideanSpace.single k 1)) (𝓕 (toS hφ hs))) p
  have t : (fun x : Space => inner ℝ x (EuclideanSpace.single k 1)).HasTemperateGrowth := by fun_prop
  simp only [SchwartzMap.smul_apply, SchwartzMap.smulLeftCLM_apply_apply t, SchwartzMap.fourier_coe] at h
  --> h : 𝓕 (⇑…) p = (2 * ↑π * Complex.I) • inner ℝ p (EuclideanSpace.single k 1) • 𝓕 (⇑(toS hφ hs)) p
  refine Eq.trans ?_ (h.trans ?_)
  --> ⊢ FT (dd φ k) p = 𝓕 (⇑(LineDeriv.lineDerivOp (EuclideanSpace.single k 1) (toS hφ hs))) p
  · refine congrArg (fun f : Space → ℂ => 𝓕 f p) ?_; ext x
    --> x : Space  ⊢ ↑(dd φ k x) = (LineDeriv.lineDerivOp (EuclideanSpace.single k 1) (toS hφ hs)) x
    rw [SchwartzMap.lineDerivOp_apply_eq_fderiv]
    --> ⊢ ↑(dd φ k x) = (fderiv ℝ (⇑(toS hφ hs)) x) (EuclideanSpace.single k 1)
    have : HasFDerivAt (toS hφ hs) _ x := Complex.ofRealCLM.hasFDerivAt.comp x (hφ.differentiable (by simp) x).hasFDerivAt
    --> this : HasFDerivAt (⇑(toS hφ hs)) (Complex.ofRealCLM ∘SL fderiv ℝ φ x) x
    rw [this.fderiv]; /-> ⊢ ↑(dd φ k x) = (Complex.ofRealCLM ∘SL fderiv ℝ φ x) (EuclideanSpace.single k 1) -/ rfl
  --> ⊢ (2 * ↑π * Complex.I) • inner ℝ p (EuclideanSpace.single k 1) • 𝓕 (⇑(toS hφ hs)) p = …
  · simp [EuclideanSpace.inner_single_right]; left; /-> ⊢ 𝓕 (⇑(toS hφ hs)) p = FT φ p -/ rfl

lemma smooth_kin : HI (fun x => ∑ k, dd φ k x ^ 2 / 2) (Kin (V.mk φ (smooth_good hφ hs)) (V.mk φ (smooth_good hφ hs))) := by
  let D := fun k => V.mk _ (dd_good hφ hs k)
  refine (HI.sum univ fun k _ => HI.mul ⟨(D k).int2 (D k), (Ov_eq _ _).symm⟩ (1 / 2)).congr (fun x => sum_congr rfl fun _ _ => by simp [D]; ring) ?_
  --> ⊢ ∑ i, 1 / 2 * (Ov (D i)) (D i) = (Kin (V.mk φ ⋯)) (V.mk φ ⋯)
  refine (HI.sum univ fun k _ => (adm1.hi (D k) (D k)).mul (1 / 2)).2.symm.trans (integral_congr_ae (.of_forall fun p => ?_))
  --> p : Space
  --> ⊢ (fun x => ∑ i, 1 / 2 * (1 * inner ℝ (FT (↑(D i)) x) (FT (↑(D i)) x))) p = (fun p => (fun p => 2 * tk p) p * inner ℝ (FT (↑(V.mk φ ⋯)) p) (FT (↑(V.mk φ ⋯)) p)) p
  simp [D, FT_dd hφ hs, tk, nsq p, Fin.sum_univ_three, mul_pow]; /-> ⊢ 2⁻¹ * (2 ^ 2 * π ^ 2 * (p.ofLp 0 ^ 2 * ‖FT φ p‖ ^ 2)) + 2⁻¹ * (2 ^ 2 * π ^ 2 * (p.ofLp 1 ^ 2 * ‖FT φ p‖ ^ 2)) + 2⁻¹ * (2 ^ 2 * π ^ 2 * (p.ofLp 2 ^ 2 * ‖FT φ p‖ ^ 2)) = 2 * (π ^ 2 * (p.ofLp 0 ^ 2 + p.ofLp 1 ^ 2 + p.ofLp 2 ^ 2)) * ‖FT φ p‖ ^ 2 -/ ring

omit hφ hs in
lemma int_sing' {f : Space → ℝ} (h : Integrable f) (hb : Bd f) (c : Space) : Integrable fun x => (‖x - c‖ ^ 2)⁻¹ * f x := by
  obtain ⟨-, C, hC⟩ := hb
  --> C : ℝ;  hC : ∀ (x : Space), |f x| ≤ C
  simpa using (int_sing (h.comp_add_right c) fun x => hC _).comp_sub_right c

open Filter Topology in
lemma hardy (c : Space) : ∫ x, (‖x - c‖ ^ 2)⁻¹ * (φ x * φ x) ≤ 8 * Kin (V.mk φ (smooth_good hφ hs)) (V.mk φ (smooth_good hφ hs)) := by
  set f := V.mk φ (smooth_good hφ hs)
  --> ⊢ ∫ (x : Space), (‖x - c‖ ^ 2)⁻¹ * (φ x * φ x) ≤ 8 * (Kin f) f
  have hc := hφ.continuous
  --> hc : Continuous φ
  have hD := fun k => (dd_good hφ hs k).cont
  --> hD : ∀ (k : Fin 3), Continuous (dd φ k)
  have I : ∀ g : Space → ℝ, Continuous g → Integrable fun x => g x * φ x := fun g hg => (hg.mul hc).integrable_of_hasCompactSupport hs.mul_left
  have key : ∀ δ : ℝ, 0 < δ → ∫ x, (‖x - c‖ ^ 2 + δ)⁻¹ * (φ x * φ x) ≤ 8 * Kin f f := by
    intro δ hδ
    --> δ : ℝ;  hδ : 0 < δ
    let u := fun x : Space => (‖x - c‖ ^ 2 + δ)⁻¹
    have hne : ∀ x : Space, ‖x - c‖ ^ 2 + δ ≠ 0 := fun x => by positivity
    have hu : Continuous u := Continuous.inv₀ (by fun_prop) hne
    have parts : ∀ k : Fin 3, HI (fun x => (x k - c k) * u x * (2 * dd φ k x) * φ x + (u x - 2 * (x k - c k) ^ 2 * u x ^ 2) * φ x * φ x) 0 := by
      intro k
      --> k : Fin 3
      have d1 := fun x : Space => ((EuclideanSpace.proj (𝕜 := ℝ) k).hasFDerivAt.sub_const (c k)).fun_mul
        ((hasDerivAt_inv (hne x)).comp_hasFDerivAt x ((((hasFDerivAt_id (𝕜 := ℝ) x).sub_const c).norm_sq).add_const δ))
      --> d1 : ∀ (x : Space), HasFDerivAt (fun i => ((EuclideanSpace.proj k) i - c.ofLp k) * ((fun y => y⁻¹) ∘ fun x => ‖id x - c‖ ^ 2 + δ) i) (((EuclideanSpace.proj k) x - c.ofLp k) • -((‖x - c‖ ^ 2 + δ) ^ 2)⁻¹ • 2 • (innerSL ℝ) (id x - c) ∘SL ContinuousLinearMap.id ℝ Space + ((fun y => y⁻¹) ∘ fun x => ‖id x - c‖ ^ 2 + δ) x • EuclideanSpace.proj k) x
      have d2 := fun x => (hφ.differentiable (by simp) x).hasFDerivAt.fun_mul (hφ.differentiable (by simp) x).hasFDerivAt
      --> d2 : ∀ (x : Space), HasFDerivAt (fun i => φ i * φ i) (φ x • fderiv ℝ φ x + φ x • fderiv ℝ φ x) x
      have e1 : ∀ x, fderiv ℝ (fun x : Space => (x k - c k) * u x) x (EuclideanSpace.single k 1) = u x - 2 * (x k - c k) ^ 2 * u x ^ 2 := fun x => by
        --> x : Space
        --> ⊢ (fderiv ℝ (fun x => (x.ofLp k - c.ofLp k) * u x) x) (EuclideanSpace.single k 1) = u x - …
        erw [(d1 x).fderiv]; simp [u, EuclideanSpace.inner_single_right]; /-> ⊢ -((x.ofLp k - c.ofLp k) * (((‖x - c‖ ^ 2 + δ) ^ 2)⁻¹ * (2 * (x.ofLp k - c.ofLp k)))) + (‖x - c‖ ^ 2 + δ)⁻¹ = (‖x - c‖ ^ 2 + δ)⁻¹ - 2 * (x.ofLp k - c.ofLp k) ^ 2 * ((‖x - c‖ ^ 2 + δ) ^ 2)⁻¹ -/ ring
      have e2 : ∀ x, fderiv ℝ (fun x => φ x * φ x) x (EuclideanSpace.single k 1) = 2 * dd φ k x * φ x := fun x => by
        --> x : Space  ⊢ (fderiv ℝ (fun x => φ x * φ x) x) (EuclideanSpace.single k 1) = 2 * dd φ k x * φ x
        rw [(d2 x).fderiv]; simp [dd]; /-> ⊢ φ x * (fderiv ℝ φ x) (EuclideanSpace.single k 1) + φ x * (fderiv ℝ φ x) (EuclideanSpace.single k 1) = 2 * (fderiv ℝ φ x) (EuclideanSpace.single k 1) * φ x -/ ring
      have := hD k
      --> this : Continuous (dd φ k)
      have i1 := I (fun x => (x k - c k) * u x * (2 * dd φ k x)) (by fun_prop)
      --> i1 : Integrable (fun x => (x.ofLp k - c.ofLp k) * u x * (2 * dd φ k x) * φ x) volume
      have i2 := I (fun x => (u x - 2 * (x k - c k) ^ 2 * u x ^ 2) * φ x) (by fun_prop)
      --> i2 : Integrable (fun x => (u x - 2 * (x.ofLp k - c.ofLp k) ^ 2 * u x ^ 2) * φ x * φ x) volume
      have := integral_mul_fderiv_eq_neg_fderiv_mul_of_integrable (μ := volume) (f := fun x : Space => (x k - c k) * u x) (g := fun x => φ x * φ x)
        (v := EuclideanSpace.single k 1) (by simpa only [e1, mul_assoc] using i2) (by simpa only [e2, mul_assoc] using i1)
        (by simpa only [mul_assoc] using I (fun x => (x k - c k) * u x * φ x) (by fun_prop)) (fun x _ => (d1 x).differentiableAt) (fun x _ => (d2 x).differentiableAt)
      --> this : ∫ (x : Space), (x.ofLp k - c.ofLp k) * u x * (fderiv ℝ (fun x => φ x * φ x) x) (EuclideanSpace.single k 1) = -∫ (x : Space), (fderiv ℝ (fun x => (x.ofLp k - c.ofLp k) * u x) x) (EuclideanSpace.single k 1) * (φ x * φ x)
      refine ⟨i1.add i2, ?_⟩
      --> ⊢ ∫ (x : Space), … x = 0
      rw [integral_add i1 i2]; simp only [e1, e2, mul_assoc] at this ⊢; /-> this : ∫ (x : Space), (x.ofLp k - c.ofLp k) * (u x * (2 * (dd φ k x * φ x))) = -∫ (x : Space), (u x - 2 * ((x.ofLp k - c.ofLp k) ^ 2 * u x ^ 2)) * (φ x * φ x)  ⊢ ∫ (a : Space), (a.ofLp k - c.ofLp k) * (u a * (2 * (dd φ k a * φ a))) ∂volume + ∫ (a : Space), (u a - 2 * ((a.ofLp k - c.ofLp k) ^ 2 * u a ^ 2)) * (φ a * φ a) ∂volume = 0 -/ linarith
    have i3 : Integrable fun x => u x * (φ x * φ x) := by simpa only [mul_assoc] using I (fun x => u x * φ x) (by fun_prop)
    refine (HI.le ⟨i3, rfl⟩ (((smooth_kin hφ hs).mul 8).add ((HI.sum univ fun k _ => parts k).mul 2)) fun x => ?_).trans (by simp [f])
    --> x : Space
    --> ⊢ u x * (φ x * φ x) ≤ 8 * ∑ k, dd φ k x ^ 2 / 2 + 2 * ∑ i, ((x.ofLp i - c.ofLp i) * u x * (2 * dd φ i x) * φ x + (u x - 2 * (x.ofLp i - c.ofLp i) ^ 2 * u x ^ 2) * φ x * φ x)
    have h1 : u x * ‖x - c‖ ^ 2 ≤ 1 := inv_mul_le_one_of_le₀ (by linarith) (by positivity)
    have h2 := mul_le_mul_of_nonneg_left h1 (mul_nonneg (by positivity : 0 ≤ u x) (mul_self_nonneg (φ x)))
    --> h2 : u x * (φ x * φ x) * (u x * ‖x - c‖ ^ 2) ≤ u x * (φ x * φ x) * 1
    have h3 := fun k => sq_nonneg (2 * dd φ k x + (x k - c k) * u x * φ x)
    --> h3 : ∀ (k : Fin 3), 0 ≤ (2 * dd φ k x + (x.ofLp k - c.ofLp k) * u x * φ x) ^ 2
    simp only [nsq, PiLp.sub_apply] at h2; simp only [Fin.sum_univ_three]
    --> h2 : u x * (φ x * φ x) * (u x * ((x.ofLp 0 - c.ofLp 0) ^ 2 + (x.ofLp 1 - c.ofLp 1) ^ 2 + (x.ofLp 2 - c.ofLp 2) ^ 2)) ≤ u x * (φ x * φ x) * 1
    --> ⊢ (long)
    linarith [h3 0, h3 1, h3 2]
  refine le_of_tendsto (x := 𝓝[>] 0) (tendsto_integral_filter_of_dominated_convergence _ ?_ ?_ (int_sing' (f.int2 f) (f.bd.mul f.bd) c) ?_)
    (eventually_nhdsWithin_of_forall key)
  --> ⊢ ∀ᶠ (n : ℝ) in 𝓝[>] 0, AEStronglyMeasurable (fun a => (‖a - c‖ ^ 2 + n)⁻¹ * (φ a * φ a)) volume
  · exact .of_forall fun δ => Measurable.aestronglyMeasurable (by fun_prop)
  --> ⊢ ∀ᶠ (n : ℝ) in 𝓝[>] 0, ∀ᵐ (a : Space), ‖(‖a - c‖ ^ 2 + n)⁻¹ * (φ a * φ a)‖ ≤ (‖a - c‖ ^ 2)⁻¹ * (↑f a * ↑f a)
  · refine eventually_nhdsWithin_of_forall fun δ (hδ : 0 < δ) => ?_
    --> δ : ℝ;  hδ : 0 < δ
    --> ⊢ ∀ᵐ (a : Space), ‖(‖a - c‖ ^ 2 + δ)⁻¹ * (φ a * φ a)‖ ≤ (‖a - c‖ ^ 2)⁻¹ * (↑f a * ↑f a)
    filter_upwards [Measure.ae_ne volume c] with x hx
    --> x : Space;  hx : x ≠ c  ⊢ ‖(‖x - c‖ ^ 2 + δ)⁻¹ * (φ x * φ x)‖ ≤ (‖x - c‖ ^ 2)⁻¹ * (↑f x * ↑f x)
    have := norm_sub_pos_iff.2 hx; have h2 := mul_self_nonneg (φ x)
    --> this : 0 < ‖x - c‖;  h2 : 0 ≤ φ x * φ x
    rw [Real.norm_of_nonneg (mul_nonneg (by positivity) h2)]
    --> ⊢ (‖x - c‖ ^ 2 + δ)⁻¹ * (φ x * φ x) ≤ (‖x - c‖ ^ 2)⁻¹ * (↑f x * ↑f x)
    exact mul_le_mul_of_nonneg_right (inv_anti₀ (by positivity) (by linarith)) h2
  --> ⊢ ∀ᵐ (a : Space), Tendsto (fun n => (‖a - c‖ ^ 2 + n)⁻¹ * (φ a * φ a)) (𝓝[>] 0) (𝓝 ((‖a - c‖ ^ 2)⁻¹ * (φ a * φ a)))
  · filter_upwards [Measure.ae_ne volume c] with x hx
    --> x : Space;  hx : x ≠ c
    --> ⊢ Tendsto (fun n => (‖x - c‖ ^ 2 + n)⁻¹ * (φ x * φ x)) (𝓝[>] 0) (𝓝 ((‖x - c‖ ^ 2)⁻¹ * (φ x * φ x)))
    have := norm_sub_pos_iff.2 hx
    --> this : 0 < ‖x - c‖
    exact ((((continuous_const.add continuous_id).tendsto' 0 (‖x - c‖ ^ 2) (add_zero _)).inv₀ (by positivity)).mul_const _).mono_left nhdsWithin_le_nhds
end

/-! ## The ring's rotations, and sums over them -/

lemma sum_two (n : ℕ) (f : ℕ → ℝ) : ∑ I ∈ range (2 * n), f I = ∑ i ∈ range n, (f (2 * i) + f (2 * i + 1)) := by
  induction n with
  | zero => simp
  | succ n ih => rw [Nat.mul_succ, sum_range_succ, sum_range_succ, sum_range_succ, ih, add_assoc]

def PSD (n : ℕ) (m : ℕ → ℕ → ℝ) : Prop := … (left out)

/-- Atom `d`, counted from atom `A`. -/
def nb (P A d : ℕ) : ℕ := 2 * (if A % 2 = 0 then (if A / 2 + d / 2 < P then A / 2 + d / 2 else A / 2 + d / 2 - P)
  else (if d / 2 ≤ A / 2 then A / 2 - d / 2 else A / 2 + P - d / 2)) + (A + d) % 2

section
variable {P : ℕ}
lemma nb_lt {A d} (hA : A < 2 * P) (hd : d < 2 * P) : nb P A d < 2 * P := by unfold nb; /-> ⊢ (2 * if A % 2 = 0 then if A / 2 + d / 2 < P then A / 2 + d / 2 else A / 2 + d / 2 - P else if d / 2 ≤ A / 2 then A / 2 - d / 2 else A / 2 + P - d / 2) + (A + d) % 2 < 2 * P -/ split_ifs <;> omega
lemma nb_zero {A} (hA : A < 2 * P) : nb P A 0 = A := by unfold nb; /-> ⊢ (2 * if A % 2 = 0 then if A / 2 + 0 / 2 < P then A / 2 + 0 / 2 else A / 2 + 0 / 2 - P else if 0 / 2 ≤ A / 2 then A / 2 - 0 / 2 else A / 2 + P - 0 / 2) + (A + 0) % 2 = A -/ split_ifs <;> omega
lemma nb_sum {M} [AddCommMonoid M] {A} (hA : A < 2 * P) (f : ℕ → M) : ∑ B ∈ range (2 * P), f B = ∑ d ∈ range (2 * P), f (nb P A d) := by
  have inj : Set.InjOn (nb P A) (range (2 * P)) := fun d hd e he h => by
    --> d : ℕ;  hd : d ∈ ↑(range (2 * P));  e : ℕ;  he : e ∈ ↑(range (2 * P));  h : nb P A d = nb P A e
    --> ⊢ d = e
    simp at hd he; unfold nb at h; /-> h : (2 * if A % 2 = 0 then if A / 2 + d / 2 < P then A / 2 + d / 2 else A / 2 + d / 2 - P else if d / 2 ≤ A / 2 then A / 2 - d / 2 else A / 2 + P - d / 2) + (A + d) % 2 = (2 * if A % 2 = 0 then if A / 2 + e / 2 < P then A / 2 + e / 2 else A / 2 + e / 2 - P else if e / 2 ≤ A / 2 then A / 2 - e / 2 else A / 2 + P - e / 2) + (A + e) % 2;  hd : d < 2 * P;  he : e < 2 * P -/ split_ifs at h <;> omega
  rw [← sum_image inj]; congr 1
  --> ⊢ range (2 * P) = image (nb P A) (range (2 * P))
  refine (eq_of_subset_of_card_le ?_ (card_image_of_injOn inj).ge).symm
  --> ⊢ image (nb P A) (range (2 * P)) ⊆ range (2 * P)
  simpa [image_subset_iff] using fun d => nb_lt hA

def sgn (d : ℕ) : ℝ := 1 - 2 * ((d % 2 : ℕ) : ℝ)
def ang (P q : ℕ) (α : ℝ) (d : ℕ) : ℝ := 2 * π * (α * ((d % 2 : ℕ) : ℝ) + q * ((d / 2 : ℕ) : ℝ)) / P
lemma sgn_cases (d) : sgn d = 1 ∨ sgn d = -1 := by rcases Nat.mod_two_eq_zero_or_one d with h | h <;> norm_num [sgn, h]
lemma nb_mod (A d) : nb P A d % 2 = (A % 2 + d % 2) % 2 := by unfold nb; /-> ⊢ ((2 * if A % 2 = 0 then if A / 2 + d / 2 < P then A / 2 + d / 2 else A / 2 + d / 2 - P else if d / 2 ≤ A / 2 then A / 2 - d / 2 else A / 2 + P - d / 2) + (A + d) % 2) % 2 = (A % 2 + d % 2) % 2 -/ omega
lemma sgn_nb (A d) : sgn (nb P A d) = sgn A * sgn d := by
  simp only [sgn, nb_mod]
  --> ⊢ 1 - 2 * ↑((A % 2 + d % 2) % 2) = (1 - 2 * ↑(A % 2)) * (1 - 2 * ↑(d % 2))
  rcases Nat.mod_two_eq_zero_or_one d with h | h <;> rcases Nat.mod_two_eq_zero_or_one A with k | k <;> rw [h, k] <;> norm_num

lemma ang_nb {A d} (hA : A < 2 * P) (hd : d < 2 * P) (q α) :
    Real.cos (ang P q α (nb P A d)) = Real.cos (ang P q α A) * Real.cos (ang P q α d) - sgn A * Real.sin (ang P q α A) * Real.sin (ang P q α d) ∧
    Real.sin (ang P q α (nb P A d)) = Real.sin (ang P q α A) * Real.cos (ang P q α d) + sgn A * Real.cos (ang P q α A) * Real.sin (ang P q α d) := by
  have hP : (P : ℝ) ≠ 0 := by norm_cast; /-> ⊢ ¬P = 0 -/ omega
  obtain ⟨z, hz⟩ : ∃ z : ℤ, ((nb P A d / 2 : ℕ) : ℤ) = (A / 2 : ℕ) + (1 - 2 * (A % 2 : ℕ)) * (d / 2 : ℕ) + z * P := by
    unfold nb; rcases Nat.mod_two_eq_zero_or_one A with k | k <;> rw [k] <;> split_ifs <;>
      first | exact ⟨0, by omega⟩ | exact ⟨1, by omega⟩ | exact ⟨-1, by omega⟩ | contradiction
  have h1 := congrArg (Int.cast (R := ℝ)) hz
  --> h1 : ↑↑(nb P A d / 2) = ↑(↑(A / 2) + (1 - 2 * ↑(A % 2)) * ↑(d / 2) + z * ↑P)
  simp only [Int.cast_natCast, Int.cast_add, Int.cast_mul, Int.cast_sub, Int.cast_one, Int.cast_ofNat] at h1
  --> h1 : ↑(nb P A d / 2) = ↑(A / 2) + (1 - 2 * ↑(A % 2)) * ↑(d / 2) + ↑z * ↑P
  have h2 : ((nb P A d % 2 : ℕ) : ℝ) = (1 - sgn A * sgn d) / 2 := by rw [← sgn_nb (P := P), sgn]; /-> ⊢ ↑(nb P A d % 2) = (1 - (1 - 2 * ↑(nb P A d % 2))) / 2 -/ ring
  have : ang P q α (nb P A d) = ang P q α A + sgn A * ang P q α d + (q * z : ℤ) * (2 * π) := by
    simp only [ang, h1, h2, sgn, Int.cast_mul, Int.cast_natCast]; field_simp; /-> ⊢ α * (1 - (1 - 2 * ↑(A % 2)) * (1 - 2 * ↑(d % 2))) + 2 * ↑q * (↑(A / 2) + (1 - 2 * ↑(A % 2)) * ↑(d / 2) + ↑z * ↑P) = 2 * (α * ↑(A % 2) + ↑q * ↑(A / 2) + (1 - 2 * ↑(A % 2)) * (α * ↑(d % 2) + ↑q * ↑(d / 2)) + ↑q * ↑z * ↑P) -/ ring
  rw [this, Real.cos_add_int_mul_two_pi, Real.sin_add_int_mul_two_pi, Real.cos_add, Real.sin_add]
  --> ⊢ Real.cos (ang P q α A) * Real.cos (sgn A * ang P q α d) - Real.sin (ang P q α A) * Real.sin (sgn A * ang P q α d) = … ∧ Real.sin (ang P q α A) * Real.cos (sgn A * ang P q α d) + Real.cos (ang P q α A) * Real.sin (sgn A * ang P q α d) = …
  rcases sgn_cases A with h | h <;> simp [h]

def rot (P : ℕ) (α : ℝ) (d : ℕ) : Space →ₗᵢ[ℝ] Space where
  toFun x := !₂[Real.cos (ang P 1 α d) * x 0 - sgn d * Real.sin (ang P 1 α d) * x 1,
    Real.sin (ang P 1 α d) * x 0 + sgn d * Real.cos (ang P 1 α d) * x 1, sgn d * x 2]
  map_add' x y := by ext i; /-> i : Fin 3  ⊢ (long) -/ fin_cases i <;> simp <;> ring
  map_smul' c x := by ext i; fin_cases i <;> simp <;> ring
  norm_map' x := by
    --> ⊢ ‖{ toFun := fun x => !₂[Real.cos (ang P 1 α d) * x.ofLp 0 - sgn d * Real.sin (ang P 1 α d) * x.ofLp 1, Real.sin (ang P 1 α d) * x.ofLp 0 + sgn d * Real.cos (ang P 1 α d) * x.ofLp 1, sgn d * x.ofLp 2], map_add' := ⋯, map_smul' := ⋯ } x‖ = ‖x‖
    rw [← sq_eq_sq₀ (norm_nonneg _) (norm_nonneg _), nsq, nsq]
    rcases sgn_cases d with h | h <;> simp [h] <;> linear_combination (x 0 ^ 2 + x 1 ^ 2) * Real.sin_sq_add_cos_sq (ang P 1 α d)
lemma rot_eq (α d) (x : Space) : rot P α d x = !₂[Real.cos (ang P 1 α d) * x 0 - sgn d * Real.sin (ang P 1 α d) * x 1,
    Real.sin (ang P 1 α d) * x 0 + sgn d * Real.cos (ang P 1 α d) * x 1, sgn d * x 2] := rfl
lemma rot_nb {A d} (hA : A < 2 * P) (hd : d < 2 * P) (α x) : rot P α (nb P A d) x = rot P α A (rot P α d x) := by
  simp only [rot_eq, ang_nb hA hd, sgn_nb]
  ext i; rcases sgn_cases A with h | h <;> fin_cases i <;> simp [h] <;> ring

def rho (P q d a b : ℕ) : ℝ :=
  if b = 0 then (if a = 0 then Real.cos (ang P q 0 d) else Real.sin (ang P q 0 d))
  else sgn d * (if a = 0 then -Real.sin (ang P q 0 d) else Real.cos (ang P q 0 d))

lemma cos_sum {a b : ℕ} (ha : a < P) (hb : b < P) :
    ∑ q ∈ range P, Real.cos (2 * π * (q * a) / P - 2 * π * (q * b) / P) = if a = b then P else 0 := by
  split_ifs with h; /-> h : a = b  ⊢ ∑ q ∈ range P, Real.cos (2 * π * (↑q * ↑a) / ↑P - 2 * π * (↑q * ↑b) / ↑P) = ↑P -/ simp [h]
  --> h : ¬a = b  ⊢ ∑ q ∈ range P, Real.cos (2 * π * (↑q * ↑a) / ↑P - 2 * π * (↑q * ↑b) / ↑P) = ↑0
  have hz := Complex.isPrimitiveRoot_exp P (by omega)
  --> hz : IsPrimitiveRoot (Complex.exp (2 * ↑π * Complex.I / ↑P)) P
  set z := Complex.exp (2 * π * Complex.I / P) with ez
  have z0 : z ≠ 0 := Complex.exp_ne_zero _
  have h1 : z ^ a / z ^ b ≠ 1 := fun e => h (hz.pow_inj ha hb ((div_eq_one_iff_eq (pow_ne_zero _ z0)).1 e))
  have h2 := congrArg Complex.re (geom_sum_eq h1 P)
  --> h2 : (∑ i ∈ range P, (z ^ a / z ^ b) ^ i).re = (((z ^ a / z ^ b) ^ P - 1) / (z ^ a / z ^ b - 1)).re
  rw [div_pow, pow_right_comm, pow_right_comm z b, hz.pow_eq_one, Complex.re_sum] at h2
  --> h2 : ∑ i ∈ range P, ((z ^ a / z ^ b) ^ i).re = ((1 ^ a / 1 ^ b - 1) / (z ^ a / z ^ b - 1)).re
  refine Eq.trans (sum_congr rfl fun q _ => ?_) (h2.trans (by simp))
  --> q : ℕ;  x✝ : q ∈ range P
  --> ⊢ Real.cos (2 * π * (↑q * ↑a) / ↑P - 2 * π * (↑q * ↑b) / ↑P) = ((z ^ a / z ^ b) ^ q).re
  rw [← Complex.exp_ofReal_mul_I_re, ez, ← Complex.exp_nat_mul, ← Complex.exp_nat_mul, ← Complex.exp_sub, ← Complex.exp_nat_mul]
  --> ⊢ (Complex.exp (↑… * Complex.I)).re = (Complex.exp (↑q * (↑a * (2 * ↑π * Complex.I / ↑P) - ↑b * (2 * ↑π * Complex.I / ↑P)))).re
  congr 2; push_cast; /-> ⊢ (2 * ↑π * (↑q * ↑a) / ↑P - 2 * ↑π * (↑q * ↑b) / ↑P) * Complex.I = ↑q * … -/ ring

lemma rho_orth {A B} (hA : A < 2 * P) (hB : B < 2 * P) :
    ∑ q ∈ range P, ∑ c ∈ range 2, (rho P q A c 0 * rho P q B c 0 + rho P q A c 1 * rho P q B c 1) = if A = B then 2 * (P : ℝ) else 0 := by
  trans (1 + sgn A * sgn B) * ∑ q ∈ range P, Real.cos (2 * π * (q * (A / 2 : ℕ)) / P - 2 * π * (q * (B / 2 : ℕ)) / P)
  --> ⊢ … = (1 + sgn A * sgn B) * ∑ q ∈ range P, Real.cos (2 * π * (↑q * ↑(A / 2)) / ↑P - 2 * π * (↑q * ↑(B / 2)) / ↑P)
  · rw [mul_sum]; refine sum_congr rfl fun q _ => ?_
    --> q : ℕ;  x✝ : q ∈ range P  ⊢ … = (1 + sgn A * sgn B) * …
    simp [rho, sum_range_succ, Real.cos_sub, ang]; ring
  --> ⊢ (1 + sgn A * sgn B) * ∑ q ∈ range P, Real.cos (2 * π * (↑q * ↑(A / 2)) / ↑P - 2 * π * (↑q * ↑(B / 2)) / ↑P) = if A = B then 2 * ↑P else 0
  rw [cos_sum (by omega) (by omega), sgn, sgn]
  --> ⊢ (1 + (1 - 2 * ↑(A % 2)) * (1 - 2 * ↑(B % 2))) * ↑(if A / 2 = B / 2 then P else 0) = if A = B then 2 * ↑P else 0
  rcases Nat.mod_two_eq_zero_or_one B with h | h <;> rcases Nat.mod_two_eq_zero_or_one A with k | k <;> rw [h, k] <;> split_ifs <;>
    first | omega | norm_num

def conv (P n : ℕ) (M : ℕ → ℕ → ℕ → ℝ) (x : ℕ → ℕ → ℝ) (A i : ℕ) : ℝ := ∑ d ∈ range (2 * P), ∑ j ∈ range n, x (nb P A d) j * M d i j
def hat (P q c : ℕ) (x : ℕ → ℕ → ℝ) (I : ℕ) : ℝ := ∑ A ∈ range (2 * P), rho P q A c (I % 2) * x A (I / 2)
def blk (P : ℕ) (M : ℕ → ℕ → ℕ → ℝ) (q I J : ℕ) : ℝ := ∑ d ∈ range (2 * P), rho P q d (I % 2) (J % 2) * M d (I / 2) (J / 2)

lemma halves (i : ℕ) : 2 * i % 2 = 0 ∧ (2 * i + 1) % 2 = 1 ∧ 2 * i / 2 = i ∧ (2 * i + 1) / 2 = i := by omega

lemma hat_conv (n q c M x I) : hat P q c (conv P n M x) I = ∑ J ∈ range (2 * n), blk P M q I J * hat P q c x J := by
  have inj : ∀ d < 2 * P, ∀ f : ℕ → ℝ, ∑ B ∈ range (2 * P), f B = ∑ A ∈ range (2 * P), f (nb P A d) := fun d hd f => by
    --> d : ℕ;  hd : d < 2 * P;  f : ℕ → ℝ  ⊢ ∑ B ∈ range (2 * P), f B = ∑ A ∈ range (2 * P), f (nb P A d)
    have inj : Set.InjOn (nb P · d) (range (2 * P)) := fun A hA e he h => by
      --> A : ℕ;  hA : A ∈ ↑(range (2 * P));  e : ℕ;  he : e ∈ ↑(range (2 * P))
      --> h : (fun x => nb P x d) A = (fun x => nb P x d) e  ⊢ A = e
      simp at hA he; unfold nb at h; dsimp only at h; /-> h : (2 * if A % 2 = 0 then if A / 2 + d / 2 < P then A / 2 + d / 2 else A / 2 + d / 2 - P else if d / 2 ≤ A / 2 then A / 2 - d / 2 else A / 2 + P - d / 2) + (A + d) % 2 = (2 * if e % 2 = 0 then if e / 2 + d / 2 < P then e / 2 + d / 2 else e / 2 + d / 2 - P else if d / 2 ≤ e / 2 then e / 2 - d / 2 else e / 2 + P - d / 2) + (e + d) % 2;  hA : A < 2 * P;  he : e < 2 * P -/ split_ifs at h <;> omega
    rw [← sum_image inj]; congr 1
    --> ⊢ range (2 * P) = image (fun x => nb P x d) (range (2 * P))
    refine (eq_of_subset_of_card_le ?_ (card_image_of_injOn inj).ge).symm
    --> ⊢ image (fun x => nb P x d) (range (2 * P)) ⊆ range (2 * P)
    simpa [image_subset_iff] using fun A hA => nb_lt hA hd
  rw [sum_two n, hat]; simp only [conv, mul_sum, blk, halves, sum_mul, ← sum_add_distrib]
  --> ⊢ ∑ A ∈ range (2 * P), ∑ x_1 ∈ range (2 * P), ∑ i ∈ range n, rho P q A c (I % 2) * (x (nb P A x_1) i * M x_1 (I / 2) i) = ∑ x_1 ∈ range n, ∑ x_2 ∈ range (2 * P), (rho P q x_2 (I % 2) 0 * M x_2 (I / 2) x_1 * hat P q c x (2 * x_1) + rho P q x_2 (I % 2) 1 * M x_2 (I / 2) x_1 * hat P q c x (2 * x_1 + 1))
  rw [sum_comm, sum_comm (s := range n)]; refine sum_congr rfl fun d hd => ?_
  --> d : ℕ;  hd : d ∈ range (2 * P)
  --> ⊢ ∑ x_1 ∈ range (2 * P), ∑ i ∈ range n, rho P q x_1 c (I % 2) * (x (nb P x_1 d) i * M d (I / 2) i) = ∑ x_1 ∈ range n, (rho P q d (I % 2) 0 * M d (I / 2) x_1 * hat P q c x (2 * x_1) + rho P q d (I % 2) 1 * M d (I / 2) x_1 * hat P q c x (2 * x_1 + 1))
  rw [sum_comm]; refine sum_congr rfl fun j _ => ?_
  --> j : ℕ;  x✝ : j ∈ range n
  --> ⊢ ∑ x_1 ∈ range (2 * P), rho P q x_1 c (I % 2) * (x (nb P x_1 d) j * M d (I / 2) j) = rho P q d (I % 2) 0 * M d (I / 2) j * hat P q c x (2 * j) + rho P q d (I % 2) 1 * M d (I / 2) j * hat P q c x (2 * j + 1)
  simp only [hat, halves, mul_sum, ← sum_add_distrib]
  --> ⊢ … = ∑ x_1 ∈ range (2 * P), (rho P q d (I % 2) 0 * M d (I / 2) j * (rho P q x_1 c 0 * x x_1 j) + rho P q d (I % 2) 1 * M d (I / 2) j * (rho P q x_1 c 1 * x x_1 j))
  symm; rw [inj d (mem_range.1 hd)]; refine sum_congr rfl fun A hA => ?_
  --> A : ℕ;  hA : A ∈ range (2 * P)
  --> ⊢ rho P q d (I % 2) 0 * M d (I / 2) j * (rho P q (nb P A d) c 0 * x (nb P A d) j) + rho P q d (I % 2) 1 * M d (I / 2) j * (rho P q (nb P A d) c 1 * x (nb P A d) j) = rho P q A c (I % 2) * (x (nb P A d) j * M d (I / 2) j)
  simp only [rho, ang_nb (mem_range.1 hA) (mem_range.1 hd), sgn_nb, if_true, one_ne_zero, if_false]
  have := Real.sin_sq_add_cos_sq (ang P q 0 d)
  --> this : Real.sin (ang P q 0 d) ^ 2 + Real.cos (ang P q 0 d) ^ 2 = 1  ⊢ (long)
  generalize Real.sin (ang P q 0 d) = s at *; generalize Real.cos (ang P q 0 d) = t at *
  --> s t : ℝ;  this : s ^ 2 + t ^ 2 = 1  ⊢ (long)
  rcases sgn_cases A with h | h <;> rcases sgn_cases d with k | k <;> rw [h, k] <;> clear h k inj <;> split_ifs <;> grobner

lemma parseval (n) (x y : ℕ → ℕ → ℝ) : 2 * P * ∑ A ∈ range (2 * P), ∑ i ∈ range n, x A i * y A i =
    ∑ q ∈ range P, ∑ c ∈ range 2, ∑ I ∈ range (2 * n), hat P q c x I * hat P q c y I := by
  rw [← sum_product' (range P), sum_comm (s := _ ×ˢ _), sum_two n, sum_comm, mul_sum]
  --> ⊢ ∑ i ∈ range n, 2 * ↑P * ∑ x_1 ∈ range (2 * P), x x_1 i * y x_1 i = ∑ i ∈ range n, (∑ x_1 ∈ range P ×ˢ range 2, hat P x_1.1 x_1.2 x (2 * i) * hat P x_1.1 x_1.2 y (2 * i) + ∑ x_1 ∈ range P ×ˢ range 2, hat P x_1.1 x_1.2 x (2 * i + 1) * hat P x_1.1 x_1.2 y (2 * i + 1))
  refine sum_congr rfl fun i _ => ?_
  --> i : ℕ;  x✝ : i ∈ range n
  --> ⊢ 2 * ↑P * ∑ x_1 ∈ range (2 * P), x x_1 i * y x_1 i = ∑ x_1 ∈ range P ×ˢ range 2, hat P x_1.1 x_1.2 x (2 * i) * hat P x_1.1 x_1.2 y (2 * i) + ∑ x_1 ∈ range P ×ˢ range 2, hat P x_1.1 x_1.2 x (2 * i + 1) * hat P x_1.1 x_1.2 y (2 * i + 1)
  simp only [hat, halves, sum_mul_sum, ← sum_add_distrib]
  --> ⊢ … = ∑ x_1 ∈ range P ×ˢ range 2, ∑ x_2 ∈ range (2 * P), ∑ x_3 ∈ range (2 * P), (rho P x_1.1 x_2 x_1.2 0 * x x_2 i * (rho P x_1.1 x_3 x_1.2 0 * y x_3 i) + rho P x_1.1 x_2 x_1.2 1 * x x_2 i * (rho P x_1.1 x_3 x_1.2 1 * y x_3 i))
  rw [sum_comm, mul_sum]; refine sum_congr rfl fun A hA => ?_
  --> A : ℕ;  hA : A ∈ range (2 * P)
  --> ⊢ 2 * ↑P * (x A i * y A i) = ∑ x_1 ∈ range P ×ˢ range 2, ∑ x_2 ∈ range (2 * P), (rho P x_1.1 A x_1.2 0 * x A i * (rho P x_1.1 x_2 x_1.2 0 * y x_2 i) + rho P x_1.1 A x_1.2 1 * x A i * (rho P x_1.1 x_2 x_1.2 1 * y x_2 i))
  rw [sum_comm]
  --> ⊢ 2 * ↑P * (x A i * y A i) = ∑ y_1 ∈ range (2 * P), ∑ x_1 ∈ range P ×ˢ range 2, (rho P x_1.1 A x_1.2 0 * x A i * (rho P x_1.1 y_1 x_1.2 0 * y y_1 i) + rho P x_1.1 A x_1.2 1 * x A i * (rho P x_1.1 y_1 x_1.2 1 * y y_1 i))
  trans ∑ B ∈ range (2 * P), (if A = B then 2 * (P : ℝ) else 0) * (x A i * y B i)
  --> ⊢ 2 * ↑P * (x A i * y A i) = ∑ B ∈ range (2 * P), (if A = B then 2 * ↑P else 0) * (x A i * y B i)
  · simp only [ite_mul, zero_mul, sum_ite_eq, hA, if_true]
  --> ⊢ ∑ B ∈ range (2 * P), (if A = B then 2 * ↑P else 0) * (x A i * y B i) = …
  refine sum_congr rfl fun B hB => ?_
  --> B : ℕ;  hB : B ∈ range (2 * P)
  --> ⊢ … = ∑ x_1 ∈ range P ×ˢ range 2, (rho P x_1.1 A x_1.2 0 * x A i * (rho P x_1.1 B x_1.2 0 * y B i) + rho P x_1.1 A x_1.2 1 * x A i * (rho P x_1.1 B x_1.2 1 * y B i))
  rw [← rho_orth (mem_range.1 hA) (mem_range.1 hB), ← sum_product', sum_mul]
  --> ⊢ ∑ i_1 ∈ range P ×ˢ range 2, (rho P i_1.1 A i_1.2 0 * rho P i_1.1 B i_1.2 0 + rho P i_1.1 A i_1.2 1 * rho P i_1.1 B i_1.2 1) * (x A i * y B i) = …
  exact sum_congr rfl fun _ _ => by ring

/-- A sum of rotated copies of a quadratic form is nonnegative if each of its blocks is. -/
theorem bloch (hP : 0 < P) {n m : ℕ} {M B N : ℕ → ℕ → ℕ → ℝ}
    (h : ∀ q < P / 2 + 1, PSD (2 * n) fun I J => blk P M q I J + ∑ Y ∈ range (2 * m), blk P B q Y I * blk P N q Y J) (x : ℕ → ℕ → ℝ) :
    0 ≤ ∑ A ∈ range (2 * P), ∑ i ∈ range n, x A i * conv P n M x A i + ∑ A ∈ range (2 * P), ∑ y ∈ range m, conv P n B x A y * conv P n N x A y := by
  refine nonneg_of_mul_nonneg_right ?_ (by positivity : (0 : ℝ) < 2 * P)
  --> ⊢ 0 ≤ 2 * ↑P * (… + …)
  rw [mul_add, parseval, parseval, ← sum_add_distrib]; refine sum_nonneg fun q hq => ?_
  --> q : ℕ;  hq : q ∈ range P
  --> ⊢ 0 ≤ ∑ c ∈ range 2, ∑ I ∈ range (2 * n), hat P q c x I * hat P q c (conv P n M x) I + ∑ c ∈ range 2, ∑ I ∈ range (2 * m), hat P q c (conv P n B x) I * hat P q c (conv P n N x) I
  rw [← sum_add_distrib]; refine sum_nonneg fun c _ => ?_
  --> c : ℕ;  x✝ : c ∈ range 2
  --> ⊢ 0 ≤ ∑ I ∈ range (2 * n), hat P q c x I * hat P q c (conv P n M x) I + ∑ I ∈ range (2 * m), hat P q c (conv P n B x) I * hat P q c (conv P n N x) I
  have hq := mem_range.1 hq
  --> hq : q < P
  have : PSD (2 * n) fun I J => blk P M q I J + ∑ Y ∈ range (2 * m), blk P B q Y I * blk P N q Y J := by
    by_cases e : q < P / 2 + 1; /-> e : q < P / 2 + 1 -/ exact h q e
    --> e : ¬q < P / 2 + 1
    have a : ∀ d, ang P (P - q) 0 d = (d / 2 : ℕ) * (2 * π) - ang P q 0 d := fun d => by
      --> d : ℕ  ⊢ ang P (P - q) 0 d = ↑(d / 2) * (2 * π) - ang P q 0 d
      simp only [ang, Nat.cast_sub hq.le]; field_simp; /-> ⊢ 0 * ↑(d % 2) + (↑P - ↑q) * ↑(d / 2) = ↑P * ↑(d / 2) - (0 * ↑(d % 2) + ↑q * ↑(d / 2)) -/ ring
    have b : ∀ M I J, blk P M (P - q) I J = sgn I * sgn J * blk P M q I J := fun M I J => by
      --> h : ∀ q < P / 2 + 1, PSD (2 * n) fun I J => blk P M✝ q I J + ∑ Y ∈ range (2 * m), blk P B q Y I * blk P N q Y J
      --> I J : ℕ  ⊢ blk P M (P - q) I J = sgn I * sgn J * blk P M q I J
      rw [blk, blk, mul_sum]; refine sum_congr rfl fun d _ => ?_
      --> d : ℕ;  x✝ : d ∈ range (2 * P)
      --> ⊢ rho P (P - q) d (I % 2) (J % 2) * M d (I / 2) (J / 2) = sgn I * sgn J * (rho P q d (I % 2) (J % 2) * M d (I / 2) (J / 2))
      simp only [rho, a, Real.cos_nat_mul_two_pi_sub, Real.sin_nat_mul_two_pi_sub, sgn.eq_1 I, sgn.eq_1 J]
      rcases Nat.mod_two_eq_zero_or_one I with h | h <;> rcases Nat.mod_two_eq_zero_or_one J with k | k <;> rw [h, k] <;> norm_num
    intro x
    refine (h (P - q) (by omega) fun I => sgn I * x I).trans_eq (sum_congr rfl fun I _ => sum_congr rfl fun J _ => ?_)
    --> I : ℕ;  x✝¹ : I ∈ range (2 * n);  J : ℕ;  x✝ : J ∈ range (2 * n)
    --> ⊢ sgn I * x I * (fun I J => blk P M (P - q) I J + ∑ Y ∈ range (2 * m), blk P B (P - q) Y I * blk P N (P - q) Y J) I J * (sgn J * x J) = x I * … I J * x J
    have : ∑ Y ∈ range (2 * m), blk P B (P - q) Y I * blk P N (P - q) Y J = sgn I * sgn J * ∑ Y ∈ range (2 * m), blk P B q Y I * blk P N q Y J := by
      rw [mul_sum]; refine sum_congr rfl fun Y _ => ?_
      --> Y : ℕ;  x✝ : Y ∈ range (2 * m)
      --> ⊢ blk P B (P - q) Y I * blk P N (P - q) Y J = sgn I * sgn J * (blk P B q Y I * blk P N q Y J)
      rw [b, b]; /-> ⊢ sgn Y * sgn I * blk P B q Y I * (sgn Y * sgn J * blk P N q Y J) = … -/ rcases sgn_cases Y with h | h <;> rw [h] <;> ring
    dsimp only; rw [this, b]; /-> ⊢ sgn I * x I * (sgn I * sgn J * blk P M q I J + sgn I * sgn J * …) * (sgn J * x J) = x I * (blk P M q I J + ∑ Y ∈ range (2 * m), blk P B q Y I * blk P N q Y J) * x J -/ rcases sgn_cases I with h | h <;> rcases sgn_cases J with k | k <;> rw [h, k] <;> ring
  refine (this (hat P q c x)).trans_eq ?_
  --> ⊢ ∑ i ∈ range (2 * n), ∑ j ∈ range (2 * n), hat P q c x i * (fun I J => blk P M q I J + ∑ Y ∈ range (2 * m), blk P B q Y I * blk P N q Y J) i j * hat P q c x j = …
  simp only [hat_conv, sum_mul_sum]
  --> ⊢ ∑ x_1 ∈ range (2 * n), ∑ x_2 ∈ range (2 * n), hat P q c x x_1 * (blk P M q x_1 x_2 + ∑ Y ∈ range (2 * m), blk P B q Y x_1 * blk P N q Y x_2) * hat P q c x x_2 = ∑ x_1 ∈ range (2 * n), hat P q c x x_1 * ∑ J ∈ range (2 * n), blk P M q x_1 J * hat P q c x J + ∑ x_1 ∈ range (2 * m), ∑ i ∈ range (2 * n), ∑ j ∈ range (2 * n), blk P B q x_1 i * hat P q c x i * (blk P N q x_1 j * hat P q c x j)
  rw [sum_comm (s := range (2 * m)), ← sum_add_distrib]; refine sum_congr rfl fun I _ => ?_
  --> I : ℕ;  x✝ : I ∈ range (2 * n)
  --> ⊢ ∑ x_1 ∈ range (2 * n), hat P q c x I * (blk P M q I x_1 + ∑ Y ∈ range (2 * m), blk P B q Y I * blk P N q Y x_1) * hat P q c x x_1 = hat P q c x I * ∑ J ∈ range (2 * n), blk P M q I J * hat P q c x J + ∑ x_1 ∈ range (2 * m), ∑ j ∈ range (2 * n), blk P B q x_1 I * hat P q c x I * (blk P N q x_1 j * hat P q c x j)
  rw [sum_comm (s := range (2 * m)), mul_sum, ← sum_add_distrib]; refine sum_congr rfl fun J _ => ?_
  --> J : ℕ;  x✝ : J ∈ range (2 * n)
  --> ⊢ hat P q c x I * (blk P M q I J + ∑ Y ∈ range (2 * m), blk P B q Y I * blk P N q Y J) * hat P q c x J = hat P q c x I * (blk P M q I J * hat P q c x J) + ∑ x_1 ∈ range (2 * m), blk P B q x_1 I * hat P q c x I * (blk P N q x_1 J * hat P q c x J)
  rw [mul_add, add_mul, mul_sum, sum_mul, mul_assoc]; congr 1; /-> ⊢ ∑ i ∈ range (2 * m), hat P q c x I * (blk P B q i I * blk P N q i J) * hat P q c x J = … -/ exact sum_congr rfl fun _ _ => by ring

/-! ## Small facts about quadratic forms -/

lemma PSD.le_one {n} {G : ℕ → ℕ → ℝ} (h : PSD n fun i j => (if i = j then 1 else 0) - G i j) (t : ℕ → ℝ) :
    ∑ i ∈ range n, ∑ j ∈ range n, t i * (t j * G i j) ≤ ∑ i ∈ range n, t i * t i := by
  rw [← sub_nonneg, ← sum_sub_distrib]; refine (h t).trans_eq (sum_congr rfl fun i hi => ?_)
  --> i : ℕ;  hi : i ∈ range n
  --> ⊢ ∑ j ∈ range n, t i * (fun i j => (if i = j then 1 else 0) - G i j) i j * t j = t i * t i - ∑ j ∈ range n, t i * (t j * G i j)
  simp only [mul_sub, sub_mul, sum_sub_distrib, mul_ite, ite_mul, mul_zero, zero_mul, sum_ite_eq, hi, if_true, mul_one]
  --> ⊢ t i * t i - ∑ x ∈ range n, t i * G i x * t x = t i * t i - ∑ j ∈ range n, t i * (t j * G i j)
  congr 1; /-> ⊢ ∑ x ∈ range n, t i * G i x * t x = ∑ j ∈ range n, t i * (t j * G i j) -/ exact sum_congr rfl fun _ _ => by ring

lemma window {n o m : ℕ} (h : o + m ≤ n) (f : ℕ → ℝ) :
    ∑ y ∈ range n, (if o ≤ y ∧ y < o + m then f y else 0) = ∑ p ∈ range m, f (o + p) := by
  rw [← sum_filter, show filter (fun y => o ≤ y ∧ y < o + m) (range n) = Ico o (o + m) by ext; simp; omega, sum_Ico_eq_sum_range]; simp

/-! ## Inequalities in one variable, from values on a grid -/

lemma cover {Q : ℝ → Prop} (g : ℕ → ℝ) (n : ℕ) (h : ∀ i < n, ∀ x, g i ≤ x → x ≤ g (i + 1) → Q x) (t : ∀ x, g n ≤ x → Q x) :
    ∀ x, g 0 ≤ x → Q x := by
  induction n with
  | zero => exact t
  | succ n ih => exact ih (fun i hi => h i (by omega)) fun x hx => (le_total x (g (n + 1))).elim (h n (by omega) x hx) (t x)

def under (c a u x : ℝ) : ℝ := min (c * exp (-a * x)) (c * (exp (-a * u) * (1 - a * (x - u))))

lemma affine_convex (a b : ℝ) {s : Set ℝ} (hs : Convex ℝ s) : ConvexOn ℝ s fun x => a + b * x :=
  ⟨hs, fun x _ y _ p q _ _ h => by simp only [smul_eq_mul]; apply le_of_eq; /-> ⊢ a + b * (p * x + q * y) = p * (a + b * x) + q * (a + b * y) -/ linear_combination -a * h⟩

lemma between {F : ℝ → ℝ} {u v c0 : ℝ} {α} {s : Finset α} {c a : α → ℝ} (hF : ConvexOn ℝ (Set.Ici u) F)
    (h1 : F u ≤ c0 + ∑ j ∈ s, under (c j) (a j) u u) (h2 : F v ≤ c0 + ∑ j ∈ s, under (c j) (a j) u v) (x) (hu : u ≤ x) (hv : x ≤ v) :
    F x ≤ c0 + ∑ j ∈ s, c j * exp (-a j * x) := by
  obtain ⟨p, q, hp, hq, e, rfl⟩ := Icc_subset_segment (𝕜 := ℝ) ⟨hu, hv⟩
  --> p q : ℝ;  hp : 0 ≤ p;  hq : 0 ≤ q;  e : p + q = 1;  hu : u ≤ p • u + q • v;  hv : p • u + q • v ≤ v
  --> ⊢ F (p • u + q • v) ≤ c0 + ∑ j ∈ s, c j * rexp (-a j * (p • u + q • v))
  have h3 := hF.2 (Set.mem_Ici.2 le_rfl) (hu.trans hv) hp hq e
  --> h3 : F (p • u + q • v) ≤ p • F u + q • F v
  simp only [smul_eq_mul] at *
  --> hu : u ≤ p * u + q * v;  hv : p * u + q * v ≤ v;  h3 : F (p * u + q * v) ≤ p * F u + q * F v
  --> ⊢ F (p * u + q * v) ≤ c0 + ∑ x ∈ s, c x * rexp (-a x * (p * u + q * v))
  have : p * ∑ j ∈ s, under (c j) (a j) u u + q * ∑ j ∈ s, under (c j) (a j) u v ≤ ∑ j ∈ s, c j * exp (-a j * (p * u + q * v)) := by
    rw [mul_sum, mul_sum, ← sum_add_distrib]; refine sum_le_sum fun j _ => ?_
    --> j : α;  x✝ : j ∈ s
    --> ⊢ p * under (c j) (a j) u u + q * under (c j) (a j) u v ≤ c j * rexp (-a j * (p * u + q * v))
    rcases le_total (c j) 0 with k | k
    --> k : c j ≤ 0
    · have := mul_le_mul_of_nonpos_left (convexOn_exp.2 (x := -a j * u) trivial (y := -a j * v) trivial hp hq e) k
      --> this : c j * (p • rexp (-a j * u) + q • rexp (-a j * v)) ≤ c j * rexp (p • (-a j * u) + q • (-a j * v))
      refine (add_le_add (mul_le_mul_of_nonneg_left (min_le_left _ _) hp) (mul_le_mul_of_nonneg_left (min_le_left _ _) hq)).trans ?_
      --> ⊢ p * (c j * rexp (-a j * u)) + q * (c j * rexp (-a j * v)) ≤ c j * rexp (-a j * (p * u + q * v))
      simp only [smul_eq_mul] at this; ring_nf at this ⊢; /-> this : c j * p * rexp (-(a j * u)) + c j * q * rexp (-(a j * v)) ≤ c j * rexp (-(p * a j * u) - a j * q * v)  ⊢ c j * p * rexp (-(a j * u)) + c j * q * rexp (-(a j * v)) ≤ c j * rexp (-(p * a j * u) - a j * q * v) -/ linarith
    --> k : 0 ≤ c j
    · have := mul_le_mul_of_nonneg_left (Real.add_one_le_exp (-a j * q * (v - u))) (mul_nonneg k (exp_pos (-a j * u)).le)
      --> this : c j * rexp (-a j * u) * (-a j * q * (v - u) + 1) ≤ c j * rexp (-a j * u) * rexp (-a j * q * (v - u))
      refine (add_le_add (mul_le_mul_of_nonneg_left (min_le_right _ _) hp) (mul_le_mul_of_nonneg_left (min_le_right _ _) hq)).trans ?_
      --> ⊢ p * (c j * (rexp (-a j * u) * (1 - a j * (u - u)))) + q * (c j * (rexp (-a j * u) * (1 - a j * (v - u)))) ≤ c j * rexp (-a j * (p * u + q * v))
      obtain rfl : p = 1 - q := by linarith
      --> ⊢ (1 - q) * … + … ≤ c j * rexp (-a j * ((1 - q) * u + q * v))
      refine le_of_eq_of_le (by ring) (this.trans_eq ?_)
      --> ⊢ c j * rexp (-a j * u) * rexp (-a j * q * (v - u)) = c j * rexp (-a j * ((1 - q) * u + q * v))
      rw [mul_assoc, ← Real.exp_add]; /-> ⊢ c j * rexp (-a j * u + -a j * q * (v - u)) = c j * rexp (-a j * ((1 - q) * u + q * v)) -/ ring_nf
  have e2 : p * c0 + q * c0 = c0 := by linear_combination c0 * e
  linarith [mul_le_mul_of_nonneg_left h1 hp, mul_le_mul_of_nonneg_left h2 hq]

lemma convex_isqrt {u : ℝ} (h : 0 < u) : ConvexOn ℝ (Set.Ici u) fun x => 6 / √x := by
  refine ⟨convex_Ici u, fun x hx y hy p q hp hq e => ?_⟩
  --> x : ℝ;  hx : x ∈ Set.Ici u;  y : ℝ;  hy : y ∈ Set.Ici u;  p q : ℝ;  hp : 0 ≤ p;  hq : 0 ≤ q
  --> e : p + q = 1
  --> ⊢ (fun x => 6 / √x) (p • x + q • y) ≤ p • (fun x => 6 / √x) x + q • (fun x => 6 / √x) y
  have x0 := h.trans_le hx; have y0 := h.trans_le hy
  --> x0 : 0 < x;  y0 : 0 < y
  have h1 := Real.strictConcaveOn_sqrt.concaveOn.2 x0.le y0.le hp hq e
  --> h1 : p • (fun x => √x) x + q • (fun x => √x) y ≤ (fun x => √x) (p • x + q • y)
  have h2 := (convexOn_zpow (𝕜 := ℝ) (-1)).2 (Real.sqrt_pos.2 x0) (Real.sqrt_pos.2 y0) hp hq e
  --> h2 : (fun x => x ^ (-1)) (p • √x + q • √y) ≤ p • (fun x => x ^ (-1)) √x + q • (fun x => x ^ (-1)) √y
  have h3 := inv_anti₀ (convex_Ioi (0 : ℝ) (Real.sqrt_pos.2 x0) (Real.sqrt_pos.2 y0) hp hq e) h1
  --> h3 : ((fun x => √x) (p • x + q • y))⁻¹ ≤ (p • (fun x => √x) x + q • (fun x => √x) y)⁻¹
  simp only [smul_eq_mul, zpow_neg_one, div_eq_mul_inv] at *; /-> h1 : p * √x + q * √y ≤ √(p * x + q * y);  h3 : (√(p * x + q * y))⁻¹ ≤ (p * √x + q * √y)⁻¹;  h2 : (p * √x + q * √y)⁻¹ ≤ p * (√x)⁻¹ + q * (√y)⁻¹  ⊢ 6 * (√(p * x + q * y))⁻¹ ≤ p * (6 * (√x)⁻¹) + q * (6 * (√y)⁻¹) -/ linarith

lemma convex_res {u κ : ℝ} (h : 0 ≤ u) (k : 0 < κ) : ConvexOn ℝ (Set.Ici u) fun x => (2 * x + κ)⁻¹ := by
  refine ⟨convex_Ici u, fun x hx y hy p q hp hq e => ?_⟩
  --> x : ℝ;  hx : x ∈ Set.Ici u;  y : ℝ;  hy : y ∈ Set.Ici u;  p q : ℝ;  hp : 0 ≤ p;  hq : 0 ≤ q
  --> e : p + q = 1
  --> ⊢ (fun x => (2 * x + κ)⁻¹) (p • x + q • y) ≤ p • (fun x => (2 * x + κ)⁻¹) x + q • (fun x => (2 * x + κ)⁻¹) y
  have h2 := (convexOn_zpow (𝕜 := ℝ) (-1)).2 (x := 2 * x + κ) (by simp at *; linarith) (y := 2 * y + κ) (by simp at *; linarith) hp hq e
  --> h2 : (fun x => x ^ (-1)) (p • (2 * x + κ) + q • (2 * y + κ)) ≤ p • (fun x => x ^ (-1)) (2 * x + κ) + q • (fun x => x ^ (-1)) (2 * y + κ)
  simp only [smul_eq_mul, zpow_neg_one] at *
  --> h2 : (p * (2 * x + κ) + q * (2 * y + κ))⁻¹ ≤ p * (2 * x + κ)⁻¹ + q * (2 * y + κ)⁻¹
  --> ⊢ (2 * (p * x + q * y) + κ)⁻¹ ≤ p * (2 * x + κ)⁻¹ + q * (2 * y + κ)⁻¹
  refine le_of_eq_of_le ?_ h2; congr 1; /-> ⊢ 2 * (p * x + q * y) + κ = p * (2 * x + κ) + q * (2 * y + κ) -/ linear_combination -κ * e

lemma isqrt_tangent {u x : ℝ} (hu : 0 < u) (hx : 0 < x) : 3 / (2 * √u) - 1 / (2 * u * √u) * x ≤ 1 / √x := by
  obtain ⟨a, ha, rfl⟩ : ∃ a, 0 < a ∧ u = a ^ 2 := ⟨√u, by positivity, (Real.sq_sqrt hu.le).symm⟩
  --> ⊢ 3 / (2 * √(a ^ 2)) - 1 / (2 * a ^ 2 * √(a ^ 2)) * x ≤ 1 / √x
  obtain ⟨b, hb, rfl⟩ : ∃ a, 0 < a ∧ x = a ^ 2 := ⟨√x, by positivity, (Real.sq_sqrt hx.le).symm⟩
  --> ⊢ 3 / (2 * √(a ^ 2)) - 1 / (2 * a ^ 2 * √(a ^ 2)) * b ^ 2 ≤ 1 / √(b ^ 2)
  rw [Real.sqrt_sq ha.le, Real.sqrt_sq hb.le, ← sub_nonneg]
  --> ⊢ 0 ≤ 1 / b - (3 / (2 * a) - 1 / (2 * a ^ 2 * a) * b ^ 2)
  exact (by positivity : 0 ≤ (b - a) ^ 2 * (b + 2 * a) / (2 * a ^ 3 * b)).trans_eq (by field_simp; /-> ⊢ (b - a) ^ 2 * (b + a * 2) = a ^ 3 * 2 - b * (a ^ 2 * 3 - b ^ 2) -/ ring)

lemma cell {r h : ℝ} {n : ℕ} (h0 : 0 ≤ h) (hn : 2 * r ≤ n * h) (t : ℝ) :
    ∃ i < n + 1, ∀ X, |X| ≤ r → max (|i * h - r - X| - h / 2) 0 ^ 2 ≤ (t - X) ^ 2 := by
  suffices ∃ i < n + 1, ∀ X, |X| ≤ r → |i * h - r - X| - h / 2 ≤ |t - X| by
    --> this : ∃ i < n + 1, ∀ (X : ℝ), |X| ≤ r → |↑i * h - r - X| - h / 2 ≤ |t - X|
    obtain ⟨i, hi, k⟩ := this
    --> i : ℕ;  hi : i < n + 1;  k : ∀ (X : ℝ), |X| ≤ r → |↑i * h - r - X| - h / 2 ≤ |t - X|
    exact ⟨i, hi, fun X hX => by rw [← sq_abs (t - X)]; /-> X : ℝ;  hX : |X| ≤ r  ⊢ max (|↑i * h - r - X| - h / 2) 0 ^ 2 ≤ |t - X| ^ 2 -/ exact pow_le_pow_left₀ (le_max_right _ _) (max_le (k X hX) (abs_nonneg _)) 2⟩
  rcases le_total t (-r - h / 2) with k | k
  --> k : t ≤ -r - h / 2
  · exact ⟨0, by omega, fun X hX => by simp only [Nat.cast_zero, zero_mul]; /-> X : ℝ;  hX : |X| ≤ r  ⊢ |0 - r - X| - h / 2 ≤ |t - X| -/ grind⟩
  --> k : -r - h / 2 ≤ t
  refine cover (Q := fun t => ∃ i < n + 1, ∀ X, |X| ≤ r → |i * h - r - X| - h / 2 ≤ |t - X|) (fun i => i * h - r - h / 2) n
    (fun i hi x a b => ⟨i, by omega, fun X _ => ?_⟩) (fun x a => ⟨n, by omega, fun X hX => ?_⟩) t (by simpa using k)
  --> i : ℕ;  hi : i < n;  x : ℝ;  a : ↑i * h - r - h / 2 ≤ x;  b : x ≤ ↑(i + 1) * h - r - h / 2;  X : ℝ
  --> x✝ : |X| ≤ r  ⊢ |↑i * h - r - X| - h / 2 ≤ |x - X|
  · simp only [Nat.cast_succ, add_mul, one_mul] at a b; generalize i * h = z at *; /-> z : ℝ;  a : z - r - h / 2 ≤ x;  b : x ≤ z + h - r - h / 2  ⊢ |z - r - X| - h / 2 ≤ |x - X| -/ grind
  --> x : ℝ;  a : ↑n * h - r - h / 2 ≤ x;  X : ℝ;  hX : |X| ≤ r  ⊢ |↑n * h - r - X| - h / 2 ≤ |x - X|
  · generalize n * h = z at *; /-> z : ℝ;  hn : 2 * r ≤ z;  a : z - r - h / 2 ≤ x  ⊢ |z - r - X| - h / 2 ≤ |x - X| -/ grind
end

/-! ## From one and two electrons to many -/

lemma bl {M : Type} [AddCommGroup M] [Module ℝ M] (B : M →ₗ[ℝ] M →ₗ[ℝ] ℝ) {α} (s : Finset α) (c : α → ℝ) (f : α → M) (h) :
    B (∑ i ∈ s, c i • f i) h = ∑ i ∈ s, c i * B (f i) h := by simp
lemma br {M : Type} [AddCommGroup M] [Module ℝ M] (B : M →ₗ[ℝ] M →ₗ[ℝ] ℝ) {α} (s : Finset α) (c : α → ℝ) (f : α → M) (h) :
    B h (∑ i ∈ s, c i • f i) = ∑ i ∈ s, c i * B h (f i) := by simp

def gem (β s r : ℝ) : ℝ := 1 / ((1 + β * s) * √(1 + β * s)) * exp (-β / (1 + β * s) * r)

lemma Gau.gem (a : Gau) {β} (h : 0 < 1 + β * a.s) (y : Space) :
    HI (fun x => a.f x * exp (-β * ‖x - y‖ ^ 2)) (gem β a.s (‖a.c - y‖ ^ 2)) := by
  have ha := a.pos
  --> ha : 0 < a.s
  let b : Gau := ⟨a.s / (1 + β * a.s), (1 + β * a.s)⁻¹ • (a.c + (β * a.s) • y), by positivity⟩
  refine (HI.mul ⟨b.int, b.total⟩ (Ring18.gem β a.s (‖a.c - y‖ ^ 2))).congr (fun x => ?_) (mul_one _)
  --> x : Space  ⊢ Ring18.gem β a.s (‖a.c - y‖ ^ 2) * b.f x = a.f x * rexp (-β * ‖x - y‖ ^ 2)
  simp only [Gau.f, heat, Ring18.gem, b]
  --> ⊢ 1 / ((1 + β * a.s) * √(1 + β * a.s)) * rexp (-β / (1 + β * a.s) * ‖a.c - y‖ ^ 2) * (rexp (-‖x - (1 + β * a.s)⁻¹ • (a.c + (β * a.s) • y)‖ ^ 2 / (a.s / (1 + β * a.s))) / (π * (a.s / (1 + β * a.s)) * √(π * (a.s / (1 + β * a.s))))) = rexp (-‖x - a.c‖ ^ 2 / a.s) / (π * a.s * √(π * a.s)) * rexp (-β * ‖x - y‖ ^ 2)
  rw [one_div_mul_eq_div, div_mul_div_comm, div_mul_eq_mul_div _ _ (exp _), ← Real.exp_add, ← Real.exp_add]
  --> ⊢ rexp (-β / (1 + β * a.s) * ‖a.c - y‖ ^ 2 + … / (a.s / (1 + β * a.s))) / ((1 + β * a.s) * √(1 + β * a.s) * …) = rexp (-‖x - a.c‖ ^ 2 / a.s + -β * ‖x - y‖ ^ 2) / (π * a.s * √(π * a.s))
  congr 1
  --> ⊢ rexp (-β / (1 + β * a.s) * ‖a.c - y‖ ^ 2 + -‖x - (1 + β * a.s)⁻¹ • (a.c + (β * a.s) • y)‖ ^ 2 / (a.s / (1 + β * a.s))) = rexp (-‖x - a.c‖ ^ 2 / a.s + -β * ‖x - y‖ ^ 2)
  · congr 1; simp [nsq]; generalize hd : 1 + β * a.s = d at *
    --> d : ℝ;  hd : 1 + β * a.s = d;  h : 0 < d  ⊢ (long)
    obtain rfl : β = (d - 1) / a.s := by field_simp; /-> ⊢ β * a.s = d - 1 -/ linarith
    field_simp; ring
  --> ⊢ (1 + β * a.s) * √(1 + β * a.s) * … = π * a.s * √(π * a.s)
  · rw [← mul_div_assoc, Real.sqrt_div' _ h.le]; generalize 1 + β * a.s = d at *; /-> d : ℝ;  h : 0 < d  ⊢ d * √d * (π * a.s / d * (√(π * a.s) / √d)) = π * a.s * √(π * a.s) -/ field_simp

lemma gem2 (a b : Gau) {β} (h : 0 < 1 + β * (a.s + b.s)) :
    HI (fun z : Space × Space => a.f z.1 * (b.f z.2 * exp (-β * ‖z.2 - z.1‖ ^ 2))) (gem β (a.s + b.s) (‖a.c - b.c‖ ^ 2)) := by
  have ha := a.pos; have hb := b.pos
  --> ha : 0 < a.s;  hb : 0 < b.s
  have h1 : 0 < 1 + β * b.s := by rcases le_total 0 β with k | k <;> nlinarith
  have e : 1 + β / (1 + β * b.s) * a.s = (1 + β * (a.s + b.s)) / (1 + β * b.s) := by field_simp; /-> ⊢ 1 + β * b.s + β * a.s = 1 + β * (a.s + b.s) -/ ring
  have i1 := fun x => (b.gem h1 x).mul (a.f x)
  --> i1 : ∀ (x : Space), HI (fun x_1 => a.f x * (b.f x_1 * rexp (-β * ‖x_1 - x‖ ^ 2))) (a.f x * gem β b.s (‖b.c - x‖ ^ 2))
  have i2 : HI (fun x => a.f x * gem β b.s (‖b.c - x‖ ^ 2)) (gem β (a.s + b.s) (‖a.c - b.c‖ ^ 2)) := by
    refine ((a.gem (β := β / (1 + β * b.s)) (by rw [e]; positivity) b.c).mul (1 / ((1 + β * b.s) * √(1 + β * b.s)))).congr (fun x => ?_) ?_
    --> x : Space
    --> ⊢ 1 / ((1 + β * b.s) * √(1 + β * b.s)) * (a.f x * rexp (-(β / (1 + β * b.s)) * ‖x - b.c‖ ^ 2)) = a.f x * gem β b.s (‖b.c - x‖ ^ 2)
    · rw [gem, norm_sub_rev, neg_div]; /-> ⊢ … * (a.f x * rexp (-(β / (1 + β * b.s)) * ‖b.c - x‖ ^ 2)) = a.f x * (1 / ((1 + β * b.s) * √(1 + β * b.s)) * rexp (-(β / (1 + β * b.s)) * ‖b.c - x‖ ^ 2)) -/ ring
    --> ⊢ 1 / ((1 + β * b.s) * √(1 + β * b.s)) * gem (β / (1 + β * b.s)) a.s (‖a.c - b.c‖ ^ 2) = gem β (a.s + b.s) (‖a.c - b.c‖ ^ 2)
    · rw [gem, gem, e, Real.sqrt_div h.le, ← mul_assoc]
      --> ⊢ … * (1 / ((1 + β * (a.s + b.s)) / (1 + β * b.s) * (√(1 + β * (a.s + b.s)) / √(1 + β * b.s)))) * rexp (-(β / (1 + β * b.s)) / ((1 + β * (a.s + b.s)) / (1 + β * b.s)) * ‖a.c - b.c‖ ^ 2) = 1 / ((1 + β * (a.s + b.s)) * √(1 + β * (a.s + b.s))) * rexp (-β / (1 + β * (a.s + b.s)) * ‖a.c - b.c‖ ^ 2)
      generalize 1 + β * (a.s + b.s) = d at *; generalize 1 + β * b.s = d at *
      --> h : 0 < d✝;  d : ℝ;  h1 : 0 < d;  e : 1 + β / d * a.s = d✝ / d
      --> ⊢ 1 / (d * √d) * (1 / (d✝ / d * (√d✝ / √d))) * rexp (-(β / d) / (d✝ / d) * ‖a.c - b.c‖ ^ 2) = 1 / (d✝ * √d✝) * rexp (-β / d✝ * ‖a.c - b.c‖ ^ 2)
      congr 1; field_simp; congr 1; /-> ⊢ -(β / d) / (d✝ / d) * ‖a.c - b.c‖ ^ 2 = -β / d✝ * ‖a.c - b.c‖ ^ 2 -/ field_simp
  have I : Integrable (fun z : Space × Space => a.f z.1 * (b.f z.2 * exp (-β * ‖z.2 - z.1‖ ^ 2))) (volume.prod volume) := by
    refine (integrable_prod_iff (Continuous.aestronglyMeasurable (by fun_prop))).2 ⟨.of_forall fun x => (i1 x).1, i2.1.congr (.of_forall fun x => ?_)⟩
    --> x : Space
    --> ⊢ (fun x => a.f x * gem β b.s (‖b.c - x‖ ^ 2)) x = (fun x => ∫ (y : Space), ‖a.f (x, y).1 * (b.f (x, y).2 * rexp (-β * ‖(x, y).2 - (x, y).1‖ ^ 2))‖) x
    refine (i1 x).2.symm.trans (integral_congr_ae (.of_forall fun y => (Real.norm_of_nonneg ?_).symm))
    --> y : Space  ⊢ 0 ≤ (fun x_1 => a.f x * (b.f x_1 * rexp (-β * ‖x_1 - x‖ ^ 2))) y
    exact (mul_pos (a.f_pos _) (mul_pos (b.f_pos _) (exp_pos _))).le
  exact ⟨I, (integral_prod _ I).trans ((integral_congr_ae (.of_forall fun x => (i1 x).2)).trans i2.2)⟩

def Gau.tilt (a : Gau) (K : Space) : Gau := ⟨a.s, a.c + (a.s / 2) • K, a.pos⟩
def Gau.gain (a : Gau) (K : Space) : ℝ := exp (Inner.inner ℝ K a.c + a.s / 4 * ‖K‖ ^ 2)
lemma inner3 (x y : Space) : inner ℝ x y = x 0 * y 0 + x 1 * y 1 + x 2 * y 2 := by simp [PiLp.inner_apply, Fin.sum_univ_three, mul_comm]
lemma Gau.f_tilt (a : Gau) (K x) : a.gain K * (a.tilt K).f x = a.f x * exp (Inner.inner ℝ K x) := by
  have := a.pos
  --> this : 0 < a.s
  simp only [Gau.f, heat, Gau.tilt, Gau.gain]
  --> ⊢ rexp (Inner.inner ℝ K a.c + a.s / 4 * ‖K‖ ^ 2) * (rexp (-‖x - (a.c + (a.s / 2) • K)‖ ^ 2 / a.s) / (π * a.s * √(π * a.s))) = rexp (-‖x - a.c‖ ^ 2 / a.s) / (π * a.s * √(π * a.s)) * rexp (Inner.inner ℝ K x)
  rw [← mul_div_assoc, div_mul_eq_mul_div _ _ (exp _), ← Real.exp_add, ← Real.exp_add]; congr 2
  --> ⊢ Inner.inner ℝ K a.c + a.s / 4 * ‖K‖ ^ 2 + -‖x - (a.c + (a.s / 2) • K)‖ ^ 2 / a.s = -‖x - a.c‖ ^ 2 / a.s + Inner.inner ℝ K x
  simp [nsq, inner3]; field_simp; ring

structure Pair where
  f : Space × Space → ℝ
  sq : Integrable fun z => f z * f z
  int : ∀ g h : V, Integrable fun z => g z.1 * (h z.2 * f z)

def Pair.z (Ψ : Pair) : V →ₗ[ℝ] V →ₗ[ℝ] ℝ := LinearMap.mk₂ ℝ (fun g h : V => ∫ z, g z.1 * (h z.2 * Ψ.f z))
  (fun u u' v => by simp only [V.add_fn, Pi.add_apply, add_mul]; /-> ⊢ ∫ (z : Space × Space), ↑u z.1 * (↑v z.2 * Ψ.f z) + ↑u' z.1 * (↑v z.2 * Ψ.f z) = (∫ (z : Space × Space), ↑u z.1 * (↑v z.2 * Ψ.f z)) + ∫ (z : Space × Space), ↑u' z.1 * (↑v z.2 * Ψ.f z) -/ exact integral_add (Ψ.int _ _) (Ψ.int _ _))
  (fun c u v => by simp [mul_assoc, integral_const_mul])
  (fun u u' v => by simp only [V.add_fn, Pi.add_apply, add_mul, mul_add]; /-> ⊢ ∫ (z : Space × Space), ↑u z.1 * (↑u' z.2 * Ψ.f z) + ↑u z.1 * (↑v z.2 * Ψ.f z) = (∫ (z : Space × Space), ↑u z.1 * (↑u' z.2 * Ψ.f z)) + ∫ (z : Space × Space), ↑u z.1 * (↑v z.2 * Ψ.f z) -/ exact integral_add (Ψ.int _ _) (Ψ.int _ _))
  (fun c u v => by simp [mul_assoc, mul_left_comm _ c, integral_const_mul])

/-- Bazley's inequality for the repulsion `1 / Y`. -/
lemma Pair.bazley (Ψ : Pair) {Y : Space × Space → ℝ} (hY : ∀ z, 0 < Y z) (hb : Bd fun z => (Y z)⁻¹) {α} (s : Finset α) (t : α → ℝ) (p q : α → V)
    (G : α → α → ℝ) (hG : ∀ a ∈ s, ∀ b ∈ s, HI (fun z => Y z * ((p a z.1 * p b z.1) * (q a z.2 * q b z.2))) (G a b)) :
    2 * ∑ a ∈ s, t a * Ψ.z (p a) (q a) ≤ (∫ z, (Y z)⁻¹ * (Ψ.f z * Ψ.f z)) + ∑ a ∈ s, ∑ b ∈ s, t a * (t b * G a b) := by
  refine ((HI.sum s fun a _ => HI.mul ⟨Ψ.int (p a) (q a), rfl⟩ (t a)).mul 2).le
    (HI.add ⟨hb.int Ψ.sq, rfl⟩ (HI.sum s fun a ha => HI.sum s fun b hb => ((hG a ha b hb).mul _).mul _)) fun z => ?_
  --> z : Space × Space
  --> ⊢ 2 * ∑ i ∈ s, t i * (↑(p i) z.1 * (↑(q i) z.2 * Ψ.f z)) ≤ (Y z)⁻¹ * (Ψ.f z * Ψ.f z) + ∑ i ∈ s, ∑ i_1 ∈ s, t i * (t i_1 * (Y z * (↑(p i) z.1 * ↑(p i_1) z.1 * (↑(q i) z.2 * ↑(q i_1) z.2))))
  set F := ∑ a ∈ s, t a * (p a z.1 * q a z.2)
  have e1 : ∑ a ∈ s, t a * (p a z.1 * (q a z.2 * Ψ.f z)) = F * Ψ.f z := by simp only [F, sum_mul, mul_assoc]
  have e2 : ∑ a ∈ s, ∑ b ∈ s, t a * (t b * (Y z * ((p a z.1 * p b z.1) * (q a z.2 * q b z.2)))) = Y z * (F * F) := by
    rw [sum_mul_sum]; simp only [mul_sum]; /-> ⊢ … = ∑ x ∈ s, ∑ i ∈ s, Y z * (t x * (↑(p x) z.1 * ↑(q x) z.2) * (t i * (↑(p i) z.1 * ↑(q i) z.2))) -/ exact sum_congr rfl fun _ _ => sum_congr rfl fun _ _ => by ring
  have := hY z
  --> this : 0 < Y z
  rw [e1, e2, ← sub_nonneg]; /-> ⊢ 0 ≤ (Y z)⁻¹ * (Ψ.f z * Ψ.f z) + Y z * (F * F) - 2 * (F * Ψ.f z) -/ exact (by positivity : 0 ≤ (Ψ.f z - Y z * F) ^ 2 / Y z).trans_eq (by field_simp; /-> ⊢ (Ψ.f z - Y z * F) ^ 2 = Ψ.f z ^ 2 + Y z ^ 2 * F ^ 2 - Ψ.f z * Y z * F * 2 -/ ring)

def Q4 (n : ℕ) (M : ℕ → ℕ → ℕ → ℕ → ℝ) (z : ℕ → ℕ → ℝ) : ℝ :=
  ∑ p ∈ range n, ∑ q ∈ range n, ∑ r ∈ range n, ∑ s ∈ range n, M p q r s * (z p q * z r s)

section
variable {ι : Type} [Fintype ι] [DecidableEq ι] (ψ : H ι)

lemma ip_hi (u v : H ι) : HI (fun x => u x * v x) (ip u v) := ⟨u.int2 v, rfl⟩
def pe (F : (ι → Space) → ℝ) : ℝ := ∫ x, F x * (ψ x * ψ x)
lemma Bd.hi {F : (ι → Space) → ℝ} (h : Bd F) : HI (fun x => F x * (ψ x * ψ x)) (pe ψ F) := ⟨h.int (ψ.int2 ψ), rfl⟩
lemma V.bdi (f : V) (i : ι) : Bd fun x : ι → Space => f (x i) := f.bd.comp (measurable_pi_apply i)

def H.pair {i j : ι} (h : i ≠ j) (x : ι → Space) : Pair where
  f z := ψ (update (update x i z.1) j z.2)
  int g g' := ψ.slice_int2 g g' h x
  sq := by
    --> ⊢ Integrable (fun z => ↑ψ (update (update x i z.1) j z.2) * ↑ψ (update (update x i z.1) j z.2)) volume
    obtain ⟨C, k⟩ := ψ.dom
    --> C : ℝ;  k : ∀ (x : ι → Space), |↑ψ x| ≤ C * Wt x
    refine ((wt2_int.mul_prod wt2_int).const_mul ((C * ∏ l ∈ (univ.erase j).erase i, wt (x l)) ^ 2)).mono'
      (Measurable.aestronglyMeasurable (by fun_prop)) (.of_forall fun z => (abs_mul_le' (k _) (k _)).trans_eq ?_)
    --> z : Space × Space
    --> ⊢ C * Wt (update (update x i z.1) j z.2) * (C * Wt (update (update x i z.1) j z.2)) = (C * ∏ l ∈ (univ.erase j).erase i, wt (x l)) ^ 2 * (wt z.1 * wt z.1 * (wt z.2 * wt z.2))
    rw [Wt_update, ← mul_prod_erase (univ.erase j) _ (a := i) (by simpa), prod_congr rfl fun j hj => by rw [update_of_ne (ne_of_mem_erase hj)], update_self]
    --> ⊢ C * (wt z.2 * (wt z.1 * ∏ j ∈ (univ.erase j).erase i, wt (x j))) * (C * (wt z.2 * (wt z.1 * ∏ j ∈ (univ.erase j).erase i, wt (x j)))) = …
    ring

lemma lift2 {R : Space × Space → ℝ} (hR : Bd R) (n : ℕ) (e : ℕ → V) (M : ℕ → ℕ → ℕ → ℕ → ℝ)
    (h : ∀ Ψ : Pair, Q4 n (fun p q r s => M p q r s + M q p s r) (fun p q => Ψ.z (e p) (e q)) ≤ ∫ z, R z * (Ψ.f z * Ψ.f z)) :
    2 * ∑ p ∈ range n, ∑ q ∈ range n, ∑ r ∈ range n, ∑ s ∈ range n, M p q r s * r2 ψ (e p) (e q) (e r) (e s) ≤
      ∑ i, ∑ j ∈ univ.erase i, pe ψ fun x => R (x i, x j) := by
  have e1 := (S4_12 fun p q r s : Fin n => M p q r s * r2 ψ (e q) (e p) (e s) (e r)).trans (S4_34 _)
  --> e1 : (S4 fun p q r s => M ↑p ↑q ↑r ↑s * r2 ψ (e ↑q) (e ↑p) (e ↑s) (e ↑r)) = S4 fun p q r s => M ↑q ↑p ↑s ↑r * r2 ψ (e ↑p) (e ↑q) (e ↑r) (e ↑s)
  trans ∑ p ∈ range n, ∑ q ∈ range n, ∑ r ∈ range n, ∑ s ∈ range n, (M p q r s + M q p s r) * r2 ψ (e p) (e q) (e r) (e s)
  --> ⊢ … ≤ ∑ p ∈ range n, ∑ q ∈ range n, ∑ r ∈ range n, ∑ s ∈ range n, (M p q r s + M q p s r) * r2 ψ (e p) (e q) (e r) (e s)
  · conv_lhs at e1 => enter [1, p, q, r, s]; rw [r2_exch]
    --> e1 : (S4 fun p q r s => M ↑p ↑q ↑r ↑s * r2 ψ (e ↑p) (e ↑q) (e ↑r) (e ↑s)) = …
    simp only [S4] at e1; simp only [add_mul, sum_add_distrib, sum_range]; linarith
  --> ⊢ ∑ p ∈ range n, ∑ q ∈ range n, ∑ r ∈ range n, ∑ s ∈ range n, (M p q r s + M q p s r) * r2 ψ (e p) (e q) (e r) (e s) ≤ …
  simp only [r2, e2, mul_sum, sum_comm (s := range n) (t := univ)]
  --> ⊢ (∑ x, ∑ y, ∑ x_1 ∈ range n, ∑ x_2 ∈ range n, ∑ x_3 ∈ range n, ∑ x_4 ∈ range n, (M x_1 x_2 x_3 x_4 + M x_2 x_1 x_4 x_3) * if x = y then 0 else (ip ψ) ((kk x (e x_1) (e x_3)) ((kk y (e x_2) (e x_4)) ψ))) ≤ …
  refine sum_le_sum fun i _ => ?_
  --> i : ι;  x✝ : i ∈ univ
  --> ⊢ (∑ y, ∑ x ∈ range n, ∑ x_1 ∈ range n, ∑ x_2 ∈ range n, ∑ x_3 ∈ range n, (M x x_1 x_2 x_3 + M x_1 x x_3 x_2) * if i = y then 0 else (ip ψ) ((kk i (e x) (e x_2)) ((kk y (e x_1) (e x_3)) ψ))) ≤ …
  rw [← sum_erase univ (a := i) (by simp)]
  --> ⊢ (∑ x ∈ univ.erase i, ∑ x_1 ∈ range n, ∑ x_2 ∈ range n, ∑ x_3 ∈ range n, ∑ x_4 ∈ range n, (M x_1 x_2 x_3 x_4 + M x_2 x_1 x_4 x_3) * if i = x then 0 else (ip ψ) ((kk i (e x_1) (e x_3)) ((kk x (e x_2) (e x_4)) ψ))) ≤ …
  refine sum_le_sum fun j hj => ?_
  --> j : ι;  hj : j ∈ univ.erase i
  --> ⊢ (∑ x ∈ range n, ∑ x_1 ∈ range n, ∑ x_2 ∈ range n, ∑ x_3 ∈ range n, (M x x_1 x_2 x_3 + M x_1 x x_3 x_2) * if i = j then 0 else (ip ψ) ((kk i (e x) (e x_2)) ((kk j (e x_1) (e x_3)) ψ))) ≤ pe ψ fun x => R (x i, x j)
  have hij : i ≠ j := (ne_of_mem_erase hj).symm
  simp only [if_neg hij]
  --> ⊢ ∑ x ∈ range n, ∑ x_1 ∈ range n, ∑ x_2 ∈ range n, ∑ x_3 ∈ range n, (M x x_1 x_2 x_3 + M x_1 x x_3 x_2) * … ≤ pe ψ fun x => R (x i, x j)
  have I := (Bd.hi ψ (hR.comp (t := fun x : ι → Space => (x i, x j)) (by fun_prop))).sub
    (HI.sum (range n) fun p _ => HI.sum (range n) fun q _ => HI.sum (range n) fun r _ => HI.sum (range n) fun s _ =>
      (ip_hi ψ (kk i (e p) (e r) (kk j (e q) (e s) ψ))).mul (M p q r s + M q p s r))
  --> I : HI (fun x => R (x i, x j) * (↑ψ x * ↑ψ x) - ∑ i_1 ∈ range n, ∑ i_2 ∈ range n, ∑ i_3 ∈ range n, ∑ i_4 ∈ range n, (M i_1 i_2 i_3 i_4 + M i_2 i_1 i_4 i_3) * (↑ψ x * ↑((kk i (e i_1) (e i_3)) ((kk j (e i_2) (e i_4)) ψ)) x)) ((pe ψ fun y => R (y i, y j)) - ∑ i_1 ∈ range n, ∑ i_2 ∈ range n, ∑ i_3 ∈ range n, ∑ i_4 ∈ range n, (M i_1 i_2 i_3 i_4 + M i_2 i_1 i_4 i_3) * (ip ψ) ((kk i (e i_1) (e i_3)) ((kk j (e i_2) (e i_4)) ψ)))
  rw [← sub_nonneg, ← I.2, (slices j I.1).2, (slices i (slices j I.1).1).2]
  refine integral_nonneg fun x => mul_nonneg ?_ (mul_self_nonneg _)
  --> x : ι → Space  ⊢ (long)
  simp only [update_of_ne hij.symm, integral_mul_const]
  --> ⊢ 0 ≤ (∫ (a : Space) (y : Space), R (update (update x i a) j y i, update (update x i a) j y j) * (↑ψ (update (update x i a) j y) * ↑ψ (update (update x i a) j y)) - ∑ i_1 ∈ range n, ∑ i_2 ∈ range n, ∑ i_3 ∈ range n, ∑ i_4 ∈ range n, (M i_1 i_2 i_3 i_4 + M i_2 i_1 i_4 i_3) * (↑ψ (update (update x i a) j y) * ↑((kk i (e i_1) (e i_3)) ((kk j (e i_2) (e i_4)) ψ)) (update (update x i a) j y))) * (↑vac (x j) * ↑vac (x j))
  refine mul_nonneg ?_ (mul_self_nonneg _)
  --> ⊢ 0 ≤ ∫ (a : Space) (y : Space), …
  let Ψ := ψ.pair hij x
  have J := HI.sub ⟨hR.int Ψ.sq, rfl⟩ (HI.sum (range n) fun p _ => HI.sum (range n) fun q _ => HI.sum (range n) fun r _ => HI.sum (range n) fun s _ =>
    ((HI.mul (a := Ψ.z (e p) (e q)) ⟨Ψ.int (e p) (e q), rfl⟩ (Ψ.z (e r) (e s))).congr (fun _ => rfl) (mul_comm _ _)).mul (M p q r s + M q p s r))
  --> J : HI (fun x => R x * (Ψ.f x * Ψ.f x) - ∑ i ∈ range n, ∑ i_1 ∈ range n, ∑ i_2 ∈ range n, ∑ i_3 ∈ range n, (M i i_1 i_2 i_3 + M i_1 i i_3 i_2) * ((Ψ.z (e i_2)) (e i_3) * (↑(e i) x.1 * (↑(e i_1) x.2 * Ψ.f x)))) ((∫ (x : Space × Space), R x * (Ψ.f x * Ψ.f x)) - ∑ i ∈ range n, ∑ i_1 ∈ range n, ∑ i_2 ∈ range n, ∑ i_3 ∈ range n, (M i i_1 i_2 i_3 + M i_1 i i_3 i_2) * ((Ψ.z (e i)) (e i_1) * (Ψ.z (e i_2)) (e i_3)))
  refine (sub_nonneg.2 (h Ψ)).trans_eq (J.2.symm.trans ((integral_prod _ J.1).trans ?_))
  --> ⊢ ∫ (x : Space) (y : Space), R (x, y) * (Ψ.f (x, y) * Ψ.f (x, y)) - ∑ i ∈ range n, ∑ i_1 ∈ range n, ∑ i_2 ∈ range n, ∑ i_3 ∈ range n, (M i i_1 i_2 i_3 + M i_1 i i_3 i_2) * ((Ψ.z (e i_2)) (e i_3) * (↑(e i) (x, y).1 * (↑(e i_1) (x, y).2 * Ψ.f (x, y)))) = …
  congr 1; ext y; congr 1; ext z
  --> y z : Space  ⊢ (long)
  have u : ∀ y' z', update (update (update (update x i y) j z) i y') j z' = update (update x i y') j z' := fun _ _ => by
    --> ⊢ update (update (update (update x i y) j z) i x✝¹) j x✝ = update (update x i x✝¹) j x✝
    funext l; simp only [update_apply]; /-> l : ι  ⊢ (if l = j then x✝ else if l = i then x✝¹ else if l = j then z else if l = i then y else x l) = if l = j then x✝ else if l = i then x✝¹ else x l -/ split_ifs <;> rfl
  simp only [kk_kk_fn hij, update_self, update_of_ne hij, u]
  congr 1
  iterate 4 refine sum_congr rfl fun _ _ => ?_
  --> x✝⁶ : x✝⁷ ∈ range n;  x✝⁴ : x✝⁵ ∈ range n;  x✝² : x✝³ ∈ range n;  x✝ : x✝¹ ∈ range n
  --> ⊢ (M x✝⁷ x✝⁵ x✝³ x✝¹ + M x✝⁵ x✝⁷ x✝¹ x✝³) * ((Ψ.z (e x✝³)) (e x✝¹) * (↑(e x✝⁷) y * (↑(e x✝⁵) z * Ψ.f (y, z)))) = (M x✝⁷ x✝⁵ x✝³ x✝¹ + M x✝⁵ x✝⁷ x✝¹ x✝³) * (↑ψ (update (update x i y) j z) * (↑(e x✝⁷) y * ↑(e x✝⁵) z * ∫ (y : Space) (z : Space), ↑(e x✝³) y * (↑(e x✝¹) z * ↑ψ (update (update x i y) j z))))
  rw [show ∀ g h, Ψ.z g h = _ from fun g h => integral_prod _ (Ψ.int g h)]
  --> ⊢ … * ((∫ (x : Space) (y : Space), ↑(e x✝³) (x, y).1 * (↑(e x✝¹) (x, y).2 * Ψ.f (x, y))) * …) = …
  simp only [Ψ, H.pair]; /-> ⊢ … * ((∫ (x_1 : Space) (y : Space), ↑(e x✝³) x_1 * (↑(e x✝¹) y * ↑ψ (update (update x i x_1) j y))) * (↑(e x✝⁷) y * (↑(e x✝⁵) z * ↑ψ (update (update x i y) j z)))) = … -/ ring

lemma sing_int (i : ι) (c : Space) : Integrable fun x => (‖x i - c‖ ^ 2)⁻¹ * (ψ x * ψ x) := by
  obtain ⟨C, h⟩ := ψ.dom
  --> C : ℝ;  h : ∀ (x : ι → Space), |↑ψ x| ≤ C * Wt x
  have b : Bd wt := ⟨wt_cont.measurable, 1, fun x => by rw [abs_of_pos (wt_pos x)]; /-> x : Space  ⊢ wt x ≤ 1 -/ exact wt_le x⟩
  have I : ∀ j : ι, Integrable fun y : Space => (if j = i then (‖y - c‖ ^ 2)⁻¹ else 1) * (wt y * wt y) := fun j => by
    --> j : ι  ⊢ Integrable (fun y => (if j = i then (‖y - c‖ ^ 2)⁻¹ else 1) * (wt y * wt y)) volume
    split_ifs; exact int_sing' wt2_int (b.mul b) c; /-> h✝ : ¬j = i  ⊢ Integrable (fun y => 1 * (wt y * wt y)) volume -/ exact wt2_int.const_mul 1
  refine ((Integrable.fintype_prod I).const_mul (C * C)).mono' (Measurable.aestronglyMeasurable (by fun_prop))
    (.of_forall fun x => (abs_mul_le' (abs_of_nonneg (by positivity)).le (abs_mul_le' (h x) (h x))).trans_eq ?_)
  --> x : ι → Space
  --> ⊢ (‖x i - c‖ ^ 2)⁻¹ * (C * Wt x * (C * Wt x)) = C * C * ∏ i_1, (if i_1 = i then (‖x i_1 - c‖ ^ 2)⁻¹ else 1) * (wt (x i_1) * wt (x i_1))
  simp only [prod_mul_distrib, prod_ite_eq', mem_univ, if_true, Wt]; /-> ⊢ (‖x i - c‖ ^ 2)⁻¹ * ((C * ∏ i, wt (x i)) * (C * ∏ i, wt (x i))) = C * C * ((‖x i - c‖ ^ 2)⁻¹ * ((∏ i, wt (x i)) * ∏ i, wt (x i))) -/ ring

def kin1 (i : ι) (x : ι → Space) : ℝ := ∑ k, fderiv ℝ ψ.fn x (Pi.single i (EuclideanSpace.single k 1)) ^ 2 / 2

lemma kin1_int (hψ : ContDiff ℝ (⊤ : ℕ∞) ψ.fn) (hs : HasCompactSupport ψ.fn) (i) : Integrable (kin1 ψ i) := by
  refine integrable_finset_sum _ fun k _ => Integrable.div_const ?_ _
  --> k : Fin 3;  x✝ : k ∈ univ
  --> ⊢ Integrable (fun a => (fderiv ℝ (↑ψ) a) (Pi.single i (EuclideanSpace.single k 1)) ^ 2) volume
  have := hψ.continuous_fderiv (by simp)
  --> this : Continuous (fderiv ℝ ↑ψ)
  exact Continuous.integrable_of_hasCompactSupport (by fun_prop) ((hs.fderiv_apply ℝ _).comp_left (g := fun t : ℝ => t ^ 2) (by simp))

lemma lift1 (hψ : ContDiff ℝ (⊤ : ℕ∞) ψ.fn) (hs : HasCompactSupport ψ.fn) (n m : ℕ) (R : ℕ → Space) (U : V) {κ h : ℝ} (h0 : 0 ≤ h)
    (ξ : ℕ → ℕ → V) (N : ℕ → ℕ → ℝ) (one : ∀ f : V, 0 ≤ (1 - 8 * h * n) * Kin f f + κ * Ov f f - tri U f f +
      ∑ A ∈ range n, ∑ y ∈ range m, ∑ z ∈ range m, N y z * (Ov (ξ A z) f * Ov (ξ A y) f)) (i : ι) :
    0 ≤ (∫ x, kin1 ψ i x) - h * ∑ A ∈ range n, pe ψ (fun x => (‖x i - R A‖ ^ 2)⁻¹) + κ * ip ψ ψ - pe ψ (fun x => U (x i)) +
      ∑ A ∈ range n, ∑ y ∈ range m, ∑ z ∈ range m, N y z * ip ψ (kk i (ξ A y) (ξ A z) ψ) := by
  have I := (((HI.sub ⟨kin1_int ψ hψ hs i, rfl⟩ ((HI.sum (range n) fun A _ => ⟨sing_int ψ i (R A), rfl⟩).mul h)).add ((ip_hi ψ ψ).mul κ)).sub
    ((U.bdi i).hi ψ)).add (HI.sum (range n) fun A _ => HI.sum (range m) fun y _ => HI.sum (range m) fun z _ => (ip_hi ψ (kk i (ξ A y) (ξ A z) ψ)).mul (N y z))
  refine le_of_le_of_eq ?_ I.2
  --> ⊢ 0 ≤ ∫ (x : ι → Space), (fun x => kin1 ψ i x - h * ∑ i_1 ∈ range n, (‖x i - R i_1‖ ^ 2)⁻¹ * (↑ψ x * ↑ψ x) + κ * (↑ψ x * ↑ψ x) - ↑U (x i) * (↑ψ x * ↑ψ x) + ∑ i_1 ∈ range n, ∑ i_2 ∈ range m, ∑ i_3 ∈ range m, N i_2 i_3 * (↑ψ x * ↑((kk i (ξ i_1 i_2) (ξ i_1 i_3)) ψ) x)) x
  rw [(slices i I.1).2]
  refine integral_nonneg fun x => mul_nonneg ?_ (mul_self_nonneg _)
  --> x : ι → Space
  --> ⊢ 0 ≤ ∫ (y : Space), kin1 ψ i (update x i y) - h * ∑ i_1 ∈ range n, (‖update x i y i - R i_1‖ ^ 2)⁻¹ * (↑ψ (update x i y) * ↑ψ (update x i y)) + κ * (↑ψ (update x i y) * ↑ψ (update x i y)) - ↑U (update x i y i) * (↑ψ (update x i y) * ↑ψ (update x i y)) + ∑ i_1 ∈ range n, ∑ i_2 ∈ range m, ∑ i_3 ∈ range m, N i_2 i_3 * (↑ψ (update x i y) * ↑((kk i (ξ i_1 i_2) (ξ i_1 i_3)) ψ) (update x i y))
  have c1 : ContDiff ℝ (⊤ : ℕ∞) fun y => ψ (update x i y) := hψ.comp (contDiff_update _ x i)
  have c2 : HasCompactSupport fun y => ψ (update x i y) := hs.comp_isClosedEmbedding (isClosedEmbedding_update x i)
  let f := V.mk _ (smooth_good c1 c2)
  have ho : ∀ g : V, HI (fun y => g y * f y) (Ov g f) := fun g => ⟨g.int2 f, (Ov_eq _ _).symm⟩
  have J := ((((smooth_kin c1 c2).sub ((HI.sum (range n) fun A _ => ⟨int_sing' (f.int2 f) (f.bd.mul f.bd) (R A), rfl⟩).mul h)).add ((ho f).mul κ)).sub
    (b := tri U f f) ⟨U.bd.int (f.int2 f), rfl⟩).add
    (HI.sum (range n) fun A _ => HI.sum (range m) fun y _ => HI.sum (range m) fun z _ => ((ho (ξ A y)).mul (Ov (ξ A z) f)).mul (N y z))
  have hh := mul_le_mul_of_nonneg_left (sum_le_sum fun A (_ : A ∈ range n) => show ∫ y, (‖y - R A‖ ^ 2)⁻¹ * (f y * f y) ≤ 8 * Kin f f from hardy c1 c2 (R A)) h0
  --> hh : h * ∑ i ∈ range n, ∫ (y : Space), (‖y - R i‖ ^ 2)⁻¹ * (↑f y * ↑f y) ≤ h * ∑ i ∈ range n, 8 * (Kin f) f
  rw [sum_const, card_range, nsmul_eq_mul] at hh
  --> hh : h * ∑ i ∈ range n, ∫ (y : Space), (‖y - R i‖ ^ 2)⁻¹ * (↑f y * ↑f y) ≤ h * (↑n * (8 * (Kin f) f))
  refine le_of_le_of_eq ?_ (J.2.symm.trans ?_)
  --> ⊢ 0 ≤ ((Kin (V.mk (fun y => ↑ψ (update x i y)) ⋯)) (V.mk (fun y => ↑ψ (update x i y)) ⋯) - h * ∑ i ∈ range n, ∫ (x : Space), (‖x - R i‖ ^ 2)⁻¹ * (↑f x * ↑f x)) + κ * (Ov f) f - ((tri U) f) f + ∑ i ∈ range n, ∑ i_1 ∈ range m, ∑ i_2 ∈ range m, N i_1 i_2 * ((Ov (ξ i i_2)) f * (Ov (ξ i i_1)) f)
  · have := one f; change _ ≤ Kin f f - _ + _ - _ + _; /-> this : 0 ≤ (1 - 8 * h * ↑n) * (Kin f) f + κ * (Ov f) f - ((tri U) f) f + ∑ A ∈ range n, ∑ y ∈ range m, ∑ z ∈ range m, N y z * ((Ov (ξ A z)) f * (Ov (ξ A y)) f)  ⊢ 0 ≤ ((Kin f) f - …) + κ * (Ov f) f - ((tri U) f) f + … -/ linarith
  --> ⊢ ∫ (x_1 : Space), (fun x_2 => ∑ k, dd (fun y => ↑ψ (update x i y)) k x_2 ^ 2 / 2 - h * ∑ i ∈ range n, (‖x_2 - R i‖ ^ 2)⁻¹ * (↑f x_2 * ↑f x_2) + κ * (↑f x_2 * ↑f x_2) - ↑U x_2 * (↑f x_2 * ↑f x_2) + ∑ i ∈ range n, ∑ i_1 ∈ range m, ∑ i_2 ∈ range m, N i_1 i_2 * ((Ov (ξ i i_2)) f * (↑(ξ i i_1) x_2 * ↑f x_2))) x_1 = …
  congr 1; ext y
  --> y : Space
  --> ⊢ (fun x_1 => ∑ k, dd (fun y => ↑ψ (update x i y)) k x_1 ^ 2 / 2 - h * ∑ i ∈ range n, (‖x_1 - R i‖ ^ 2)⁻¹ * (↑f x_1 * ↑f x_1) + κ * (↑f x_1 * ↑f x_1) - ↑U x_1 * (↑f x_1 * ↑f x_1) + ∑ i ∈ range n, ∑ i_1 ∈ range m, ∑ i_2 ∈ range m, N i_1 i_2 * ((Ov (ξ i i_2)) f * (↑(ξ i i_1) x_1 * ↑f x_1))) y = …
  have d : ∀ k, dd (fun y => ψ (update x i y)) k y = fderiv ℝ ψ.fn (update x i y) (Pi.single i (EuclideanSpace.single k 1)) := fun k => by
    --> k : Fin 3
    --> ⊢ dd (fun y => ↑ψ (update x i y)) k y = (fderiv ℝ (↑ψ) (update x i y)) (Pi.single i (EuclideanSpace.single k 1))
    have : HasFDerivAt (fun y => ψ (update x i y)) _ y := (hψ.differentiable (by simp) _).hasFDerivAt.comp y (hasFDerivAt_update x y)
    --> this : HasFDerivAt (fun y => ↑ψ (update x i y)) (fderiv ℝ (↑ψ) (update x i y) ∘SL ContinuousLinearMap.pi (Pi.single i (ContinuousLinearMap.id ℝ Space))) y
    rw [dd, this.fderiv, ContinuousLinearMap.comp_apply]; congr 1; funext j
    --> j : ι
    --> ⊢ (ContinuousLinearMap.pi (Pi.single i (ContinuousLinearMap.id ℝ Space))) (EuclideanSpace.single k 1) j = Pi.single i (EuclideanSpace.single k 1) j
    by_cases e : j = i
    --> e : j = i
    · subst e; /-> c1 : ContDiff ℝ ↑⊤ fun y => ↑ψ (update x j y);  c2 : HasCompactSupport fun y => ↑ψ (update x j y);  this : HasFDerivAt (fun y => ↑ψ (update x j y)) (fderiv ℝ (↑ψ) (update x j y) ∘SL ContinuousLinearMap.pi (Pi.single j (ContinuousLinearMap.id ℝ Space))) y  ⊢ (ContinuousLinearMap.pi (Pi.single j (ContinuousLinearMap.id ℝ Space))) (EuclideanSpace.single k 1) j = Pi.single j (EuclideanSpace.single k 1) j -/ simp
    --> e : ¬j = i
    · simp [e]
  simp only [d, kin1, update_self, kk_fn, update_idem, Ov_eq, f, V.mk_fn]
  congr 1
  --> ⊢ ∑ x_1 ∈ range n, ∑ x_2 ∈ range m, ∑ x_3 ∈ range m, N x_2 x_3 * ((∫ (x_4 : Space), ↑(ξ x_1 x_3) x_4 * ↑ψ (update x i x_4)) * (↑(ξ x_1 x_2) y * ↑ψ (update x i y))) = ∑ x_1 ∈ range n, ∑ x_2 ∈ range m, ∑ x_3 ∈ range m, N x_2 x_3 * (↑ψ (update x i y) * (↑(ξ x_1 x_2) y * ∫ (y : Space), ↑(ξ x_1 x_3) y * ↑ψ (update x i y)))
  iterate 3 refine sum_congr rfl fun _ _ => ?_
  --> x✝⁴ : x✝⁵ ∈ range n;  x✝² : x✝³ ∈ range m;  x✝ : x✝¹ ∈ range m
  --> ⊢ N x✝³ x✝¹ * ((∫ (x_1 : Space), ↑(ξ x✝⁵ x✝¹) x_1 * ↑ψ (update x i x_1)) * (↑(ξ x✝⁵ x✝³) y * ↑ψ (update x i y))) = N x✝³ x✝¹ * (↑ψ (update x i y) * (↑(ξ x✝⁵ x✝³) y * ∫ (y : Space), ↑(ξ x✝⁵ x✝¹) y * ↑ψ (update x i y)))
  ring

def mulH (i : ι) (f : V) (u : H ι) : H ι := H.mk (fun x => f (x i) * u x) (by fun_prop) (by
  --> ⊢ ∃ C, ∀ (x : ι → Space), |↑f (x i) * ↑u x| ≤ C * Wt x
  obtain ⟨C, h⟩ := u.dom; obtain ⟨-, D, k⟩ := f.bd
  --> C : ℝ;  h : ∀ (x : ι → Space), |↑u x| ≤ C * Wt x;  D : ℝ;  k : ∀ (x : Space), |↑f x| ≤ D
  exact ⟨D * C, fun x => (abs_mul_le' (k _) (h x)).trans_eq (by ring)⟩)

def cur (n : ℕ) (e : ℕ → V) (C : ℕ → ℕ → ℝ) : H ι := ∑ p ∈ range n, ∑ q ∈ range n, C p q • EE univ (e p) (e q) ψ

lemma anti_sum {n} {C F : ℕ → ℕ → ℝ} (hC : ∀ p < n, ∀ q < n, C q p = -C p q) (hF : ∀ p q, F p q = F q p) :
    ∑ p ∈ range n, ∑ q ∈ range n, C p q * F p q = 0 := by
  refine self_eq_neg.1 (sum_comm.trans ?_)
  --> ⊢ ∑ y ∈ range n, ∑ x ∈ range n, C x y * F x y = -∑ p ∈ range n, ∑ q ∈ range n, C p q * F p q
  simp only [← sum_neg_distrib]
  --> ⊢ ∑ y ∈ range n, ∑ x ∈ range n, C x y * F x y = ∑ x ∈ range n, ∑ x_1 ∈ range n, -(C x x_1 * F x x_1)
  exact sum_congr rfl fun p hp => sum_congr rfl fun q hq => by rw [hC p (mem_range.1 hp) q (mem_range.1 hq), hF, neg_mul]

lemma cur_mean {n} (e) {C : ℕ → ℕ → ℝ} (hC : ∀ p < n, ∀ q < n, C q p = -C p q) : ip ψ (cur ψ n e C) = 0 := by
  simp only [cur, map_sum, map_smul, smul_eq_mul]; /-> ⊢ ∑ x ∈ range n, ∑ x_1 ∈ range n, C x x_1 * (ip ψ) ((EE univ (e x) (e x_1)) ψ) = 0 -/ exact anti_sum hC fun _ _ => e1_comm ..

/-- The commutator of a density and a current is a one-electron operator. -/
lemma cur_comm {n} (e : ℕ → V) {C : ℕ → ℕ → ℝ} (hC : ∀ p < n, ∀ q < n, C q p = -C p q) (i f) :
    ip (mulH i f ψ) (cur ψ n e C) = ∑ p ∈ range n, ∑ q ∈ range n, C p q * ip (mulH i f ψ) (kk i (e p) (e q) ψ) := by
  simp only [cur, map_sum, map_smul, smul_eq_mul, EE_eq, mul_sum, sum_comm (s := range n) (t := univ)]
  --> ⊢ ∑ y, ∑ x ∈ range n, ∑ x_1 ∈ range n, C x x_1 * (ip (mulH i f ψ)) ((kk y (e x) (e x_1)) ψ) = …
  refine Fintype.sum_eq_single i fun j hj => anti_sum hC fun p q => ?_
  --> j : ι;  hj : j ≠ i;  p q : ℕ
  --> ⊢ (ip (mulH i f ψ)) ((kk j (e p) (e q)) ψ) = (ip (mulH i f ψ)) ((kk j (e q) (e p)) ψ)
  rw [← kk_adj, ip_eq, ip_eq]; congr 1; ext x
  --> x : ι → Space
  --> ⊢ ↑((kk j (e q) (e p)) (mulH i f ψ)) x * ↑ψ x = ↑(mulH i f ψ) x * ↑((kk j (e q) (e p)) ψ) x
  simp only [mulH, kk_fn, H.mk_fn, update_of_ne hj.symm, mul_left_comm _ (f (x i)), integral_const_mul]; /-> ⊢ ↑f (x i) * (↑(e q) (x j) * ∫ (a : Space), ↑(e p) a * ↑ψ (update x j a)) * ↑ψ x = ↑f (x i) * ↑ψ x * (↑(e q) (x j) * ∫ (y : Space), ↑(e p) y * ↑ψ (update x j y)) -/ ring

/-- Onsager's inequality, with a current subtracted from each density mode. -/
lemma onsager (nT : ℕ) (w : ℕ → ℝ) (hw : ∀ t, 0 ≤ w t) (l : ℕ → Gau) (a : ℕ → V) {α} (s : Finset α) (h : ℕ → α → V) (c : α → H ι)
    (hc : ∀ k ∈ s, ip ψ (c k) = 0)
    (hG : ∀ x : α → ℝ, ∑ t ∈ range nT, w t * Ov (∑ k ∈ s, x k • h t k) (∑ k ∈ s, x k • h t k) ≤ ∑ k ∈ s, x k * x k) :
    2 * ∑ i, pe ψ (fun x => (∑ t ∈ range nT, w t • low (l t) (a t)).fn (x i))
      + 2 * ∑ k ∈ s, ∑ i, ip (mulH i (∑ t ∈ range nT, w t • low (l t) (h t k)) ψ) (c k) ≤
    ∑ i, ∑ j, pe ψ (fun x => ∑ t ∈ range nT, w t * heat ((l t).s + (l t).s) (‖x i - x j‖ ^ 2))
      + (∑ t ∈ range nT, w t * Ov (a t) (a t)) * ip ψ ψ + ∑ k ∈ s, ip (c k) (c k) := by
  have b : ∀ i j : ι, Bd fun x : ι → Space => ∑ t ∈ range nT, w t * heat ((l t).s + (l t).s) (‖x i - x j‖ ^ 2) := fun i j =>
    Bd.sum fun t => (Bd.const _).mul (by
      --> i j : ι;  t : ℕ  ⊢ Bd fun x => heat ((l t).s + (l t).s) (‖x i - x j‖ ^ 2)
      simpa [Gau.f, Gau.wide, Gau.at] using ((l t).wide ((l t).at 0)).bd.comp (t := fun x : ι → Space => x i - x j) (by fun_prop))
  have z : HI (fun x => ∑ k ∈ s, (2 * ∑ t ∈ range nT, w t * Ov (a t) (h t k)) * (ψ x * c k x)) 0 :=
    (HI.sum s fun k _ => (ip_hi ψ (c k)).mul _).congr (fun _ => rfl) (sum_eq_zero fun k hk => by rw [hc k hk, mul_zero])
  refine (HI.le (((HI.sum univ fun i _ => (V.bdi _ i).hi ψ).mul 2).add ((HI.sum s fun k _ => HI.sum univ fun i _ => ip_hi _ _).mul 2))
    ((((HI.sum univ fun i _ => HI.sum univ fun j _ => (b i j).hi ψ).add ((ip_hi ψ ψ).mul (∑ t ∈ range nT, w t * Ov (a t) (a t)))).add
      (HI.sum s fun k _ => ip_hi (c k) (c k))).add z) fun x => ?_).trans_eq (add_zero _)
  --> x : ι → Space
  --> ⊢ 2 * ∑ i, … * (↑ψ x * ↑ψ x) + 2 * ∑ i ∈ s, ∑ i_1, ↑(mulH i_1 (∑ t ∈ range nT, w t • (low (l t)) (h t i)) ψ) x * ↑(c i) x ≤ ∑ i, ∑ i_1, (∑ t ∈ range nT, w t * heat ((l t).s + (l t).s) (‖x i - x i_1‖ ^ 2)) * (↑ψ x * ↑ψ x) + … * (↑ψ x * ↑ψ x) + ∑ i ∈ s, ↑(c i) x * ↑(c i) x + ∑ k ∈ s, (2 * ∑ t ∈ range nT, w t * (Ov (a t)) (h t k)) * (↑ψ x * ↑(c k) x)
  have h1 := sum_nonneg fun t (_ : t ∈ range nT) => mul_nonneg (hw t) (Ov_nonneg (ψ x • (∑ i, ((l t).at (x i)).v - a t) - ∑ k ∈ s, c k x • h t k))
  --> h1 : 0 ≤ ∑ i ∈ range nT, w i * (Ov (↑ψ x • (∑ i_1, ((l i).at (x i_1)).v - a i) - ∑ k ∈ s, ↑(c k) x • h i k)) (↑ψ x • (∑ i_1, ((l i).at (x i_1)).v - a i) - ∑ k ∈ s, ↑(c k) x • h i k)
  rw [← sub_nonneg]; refine (add_nonneg h1 (sub_nonneg.2 (hG fun k => c k x))).trans_eq ?_
  rw [← sub_eq_zero, show ∀ A S B C D Z E F : ℝ, A + (S - B) - (C + D + S + Z - (E + F)) = A - B - C - D - Z + E + F by intros; /-> A✝ S✝ B✝ C✝ D✝ Z✝ E✝ F✝ : ℝ  ⊢ A✝ + (S✝ - B✝) - (C✝ + D✝ + S✝ + Z✝ - (E✝ + F✝)) = A✝ - B✝ - C✝ - D✝ - Z✝ + E✝ + F✝ -/ ring]
  simp only [mulH, H.mk_fn, V.sum_fn, V.smul_fn, Pi.smul_apply, smul_eq_mul, low_fn, sum_mul, mul_sum,
    sum_comm (s := univ) (t := range nT), sum_comm (s := s) (t := range nT)]
  simp only [← sum_sub_distrib (s := range nT), ← sum_add_distrib (s := range nT)]
  refine sum_eq_zero fun t _ => ?_
  --> t : ℕ;  x✝ : t ∈ range nT  ⊢ (long)
  set p := ∑ i, ((l t).at (x i)).v with hp; set q := ∑ k ∈ s, c k x • h t k with hq
  --> ⊢ w t * (Ov (↑ψ x • (p - a t) - q)) (↑ψ x • (p - a t) - q) - w t * (Ov q) q - ∑ x_1, ∑ x_2, w t * heat ((l t).s + (l t).s) (‖x x_1 - x x_2‖ ^ 2) * (↑ψ x * ↑ψ x) - w t * (Ov (a t)) (a t) * (↑ψ x * ↑ψ x) - ∑ x_1 ∈ s, 2 * (w t * (Ov (a t)) (h t x_1)) * (↑ψ x * ↑(c x_1) x) + ∑ i, 2 * (w t * (Ov ((l t).at (x i)).v) (a t) * (↑ψ x * ↑ψ x)) + ∑ x_1 ∈ s, ∑ i, 2 * (w t * (Ov ((l t).at (x i)).v) (h t x_1) * ↑ψ x * ↑(c x_1) x) = 0
  have pl : ∀ g, Ov p g = ∑ i, Ov ((l t).at (x i)).v g := by simp [hp]
  have e1 : ∑ i, ∑ j, w t * heat ((l t).s + (l t).s) (‖x i - x j‖ ^ 2) * (ψ x * ψ x) = w t * Ov p p * (ψ x * ψ x) := by
    rw [pl]; simp only [hp, map_sum, Ov_gau, mul_sum, sum_mul]; /-> ⊢ … = ∑ x_1, ∑ i, w t * ov ((l t).at (x x_1)) ((l t).at (x i)) * (↑ψ x * ↑ψ x) -/ rfl
  have e2 : ∑ k ∈ s, 2 * (w t * Ov (a t) (h t k)) * (ψ x * c k x) = 2 * w t * ψ x * Ov (a t) q := by
    rw [hq, br, mul_sum]; /-> ⊢ … = ∑ i ∈ s, 2 * w t * ↑ψ x * (↑(c i) x * (Ov (a t)) (h t i)) -/ exact sum_congr rfl fun _ _ => by ring
  have e3 : ∑ i, 2 * (w t * Ov ((l t).at (x i)).v (a t) * (ψ x * ψ x)) = 2 * (w t * Ov p (a t) * (ψ x * ψ x)) := by
    simp only [pl, mul_sum, sum_mul]
  have e4 : ∑ k ∈ s, ∑ i, 2 * (w t * Ov ((l t).at (x i)).v (h t k) * ψ x * c k x) = 2 * w t * ψ x * Ov p q := by
    rw [hq, br]; simp only [pl, mul_sum]; /-> ⊢ … = ∑ x_1 ∈ s, ∑ i, 2 * w t * ↑ψ x * (↑(c x_1) x * (Ov ((l t).at (x i)).v) (h t x_1)) -/ exact sum_congr rfl fun _ _ => sum_congr rfl fun _ _ => by ring
  rw [e1, e2, e3, e4]; clear_value p q
  --> ⊢ … - w t * (Ov p) p * (↑ψ x * ↑ψ x) - … - 2 * w t * ↑ψ x * (Ov (a t)) q + 2 * (w t * (Ov p) (a t) * (↑ψ x * ↑ψ x)) + 2 * w t * ↑ψ x * (Ov p) q = 0
  simp [Ov_comm q p, Ov_comm q (a t), Ov_comm (a t) p]; /-> ⊢ w t * (↑ψ x * (↑ψ x * ((Ov p) p - (Ov p) (a t)) - (Ov p) q - (↑ψ x * ((Ov p) (a t) - (Ov (a t)) (a t)) - (Ov (a t)) q)) - (↑ψ x * ((Ov p) q - (Ov (a t)) q) - (Ov q) q)) - w t * (Ov q) q - w t * (Ov p) p * (↑ψ x * ↑ψ x) - … - 2 * w t * ↑ψ x * (Ov (a t)) q + … + 2 * w t * ↑ψ x * (Ov p) q = 0 -/ ring
end

/-! ## Singlet and triplet pairs -/

lemma bessel {n m : ℕ} {L G : ℕ → ℕ → ℝ}
    (h : PSD m fun a b => (if a = b then 1 else 0) - ∑ v ∈ range n, L b v * ∑ u ∈ range n, L a u * G u v) (z : ℕ → ℝ) :
    ∃ t : ℕ → ℝ, ∑ a ∈ range m, (∑ u ∈ range n, L a u * z u) * (∑ u ∈ range n, L a u * z u) ≤
      2 * ∑ u ∈ range n, t u * z u - ∑ u ∈ range n, ∑ v ∈ range n, t u * (t v * G u v) := by
  obtain ⟨ζ, hζ⟩ : ∃ ζ : ℕ → ℝ, ∀ a, ∑ u ∈ range n, L a u * z u = ζ a := ⟨_, fun _ => rfl⟩
  refine ⟨fun u => ∑ a ∈ range m, ζ a * L a u, ?_⟩
  --> ⊢ … ≤ 2 * ∑ u ∈ range n, (fun u => ∑ a ∈ range m, ζ a * L a u) u * z u - ∑ u ∈ range n, ∑ v ∈ range n, (fun u => ∑ a ∈ range m, ζ a * L a u) u * ((fun u => ∑ a ∈ range m, ζ a * L a u) v * G u v)
  have e1 : ∑ u ∈ range n, (∑ a ∈ range m, ζ a * L a u) * z u = ∑ a ∈ range m, ζ a * ζ a := by
    simp only [sum_mul, mul_assoc]; rw [sum_comm]; /-> ⊢ ∑ y ∈ range m, ∑ x ∈ range n, ζ y * (L y x * z x) = ∑ a ∈ range m, ζ a * ζ a -/ simp only [← mul_sum, hζ]
  have e2 : ∑ u ∈ range n, ∑ v ∈ range n, (∑ a ∈ range m, ζ a * L a u) * ((∑ a ∈ range m, ζ a * L a v) * G u v) =
      ∑ a ∈ range m, ∑ b ∈ range m, ζ a * (ζ b * ∑ v ∈ range n, L b v * ∑ u ∈ range n, L a u * G u v) := by
    rw [sum_comm]; simp only [sum_mul]; simp only [mul_sum, sum_comm (s := range n) (t := range m)]
    --> ⊢ ∑ x ∈ range m, ∑ y ∈ range m, ∑ x_1 ∈ range n, ∑ x_2 ∈ range n, ζ x * L x x_2 * (ζ y * L y x_1 * G x_2 x_1) = ∑ x ∈ range m, ∑ x_1 ∈ range m, ∑ x_2 ∈ range n, ∑ i ∈ range n, ζ x * (ζ x_1 * (L x_1 x_2 * (L x i * G i x_2)))
    iterate 4 refine sum_congr rfl fun _ _ => ?_
    --> x✝⁶ : x✝⁷ ∈ range m;  x✝⁴ : x✝⁵ ∈ range m;  x✝² : x✝³ ∈ range n;  x✝ : x✝¹ ∈ range n
    --> ⊢ ζ x✝⁷ * L x✝⁷ x✝¹ * (ζ x✝⁵ * L x✝⁵ x✝³ * G x✝¹ x✝³) = ζ x✝⁷ * (ζ x✝⁵ * (L x✝⁵ x✝³ * (L x✝⁷ x✝¹ * G x✝¹ x✝³)))
    ring
  simp only [hζ, e1, e2]; /-> ⊢ ∑ x ∈ range m, ζ x * ζ x ≤ 2 * ∑ x ∈ range m, ζ x * ζ x - ∑ a ∈ range m, ∑ b ∈ range m, ζ a * (ζ b * ∑ v ∈ range n, L b v * ∑ u ∈ range n, L a u * G u v) -/ linarith [h.le_one ζ]

lemma gram_sum (n m : ℕ) (L : ℕ → ℕ → ℝ) (z : ℕ → ℝ) : ∑ u ∈ range n, ∑ v ∈ range n, z u * (∑ a ∈ range m, L a u * L a v) * z v =
    ∑ a ∈ range m, (∑ u ∈ range n, L a u * z u) * (∑ u ∈ range n, L a u * z u) := by
  simp only [sum_mul_sum]; simp only [sum_mul, mul_sum, sum_comm (s := range n) (t := range m)]
  --> ⊢ ∑ y ∈ range m, ∑ x ∈ range n, ∑ x_1 ∈ range n, z x * (L y x * L y x_1) * z x_1 = ∑ x ∈ range m, ∑ i ∈ range n, ∑ j ∈ range n, L x i * z i * (L x j * z j)
  iterate 3 refine sum_congr rfl fun _ _ => ?_
  --> x✝⁴ : x✝⁵ ∈ range m;  x✝² : x✝³ ∈ range n;  x✝ : x✝¹ ∈ range n
  --> ⊢ z x✝³ * (L x✝⁵ x✝³ * L x✝⁵ x✝¹) * z x✝¹ = L x✝⁵ x✝³ * z x✝³ * (L x✝⁵ x✝¹ * z x✝¹)
  ring

lemma sum_grid {M} [AddCommMonoid M] (a b : ℕ) (F : ℕ → ℕ → M) :
    ∑ k ∈ range (a * b), F (k / b) (k % b) = ∑ i ∈ range a, ∑ j ∈ range b, F i j := by
  induction a with
  | zero => simp
  | succ a ih =>
    rw [Nat.succ_mul, sum_range_add, ih, sum_range_succ]; congr 1
    refine sum_congr rfl fun j hj => ?_
    have := mem_range.1 hj
    rw [mul_comm, Nat.mul_add_div (by omega), Nat.mul_add_mod, Nat.div_eq_of_lt this, Nat.mod_eq_of_lt this, add_zero]

/-! ## What the numerical facts say: geometry and one-variable inequalities -/
section
open Numerics
def fact0 (F : Facts) := F.1
def fact1 (F : Facts) := F.2.1
def fact2 (F : Facts) := F.2.2.1
def fact3 (F : Facts) := F.2.2.2.1
def fact4 (F : Facts) := F.2.2.2.2.1
def fact5 (F : Facts) := F.2.2.2.2.2.1
def fact6 (F : Facts) := F.2.2.2.2.2.2.1
def fact7 (F : Facts) := F.2.2.2.2.2.2.2.1
def fact8 (F : Facts) := F.2.2.2.2.2.2.2.2.1
def fact9 (F : Facts) := F.2.2.2.2.2.2.2.2.2.1
def fact10 (F : Facts) := F.2.2.2.2.2.2.2.2.2.2.1
def fact11 (F : Facts) := F.2.2.2.2.2.2.2.2.2.2.2.1
def fact12 (F : Facts) := F.2.2.2.2.2.2.2.2.2.2.2.2.1
def fact13 (F : Facts) := F.2.2.2.2.2.2.2.2.2.2.2.2.2.1
def fact14 (F : Facts) := F.2.2.2.2.2.2.2.2.2.2.2.2.2.2.1
def fact15 (F : Facts) := F.2.2.2.2.2.2.2.2.2.2.2.2.2.2.2.1
def fact16 (F : Facts) := F.2.2.2.2.2.2.2.2.2.2.2.2.2.2.2.2.1
def fact17 (F : Facts) := F.2.2.2.2.2.2.2.2.2.2.2.2.2.2.2.2.2.2.2.2.2.2.1
def fact18 (F : Facts) := F.2.2.2.2.2.2.2.2.2.2.2.2.2.2.2.2.2.2.2.2.2.2.2.1
def fact19 (F : Facts) := F.2.2.2.2.2.2.2.2.2.2.2.2.2.2.2.2.2.2.2.2.2.2.2.2.1
def fact20 (F : Facts) := F.2.2.2.2.2.2.2.2.2.2.2.2.2.2.2.2.2.1
def fact21 (F : Facts) := F.2.2.2.2.2.2.2.2.2.2.2.2.2.2.2.2.2.2.1
def fact22 (F : Facts) := F.2.2.2.2.2.2.2.2.2.2.2.2.2.2.2.2.2.2.2.1
def fact23 (F : Facts) := F.2.2.2.2.2.2.2.2.2.2.2.2.2.2.2.2.2.2.2.2.1
def fact24 (F : Facts) := F.2.2.2.2.2.2.2.2.2.2.2.2.2.2.2.2.2.2.2.2.2.1
def fact25 (F : Facts) := F.2.2.2.2.2.2.2.2.2.2.2.2.2.2.2.2.2.2.2.2.2.2.2.2.2.1
def fact26 (F : Facts) := F.2.2.2.2.2.2.2.2.2.2.2.2.2.2.2.2.2.2.2.2.2.2.2.2.2.2.1
def fact27 (F : Facts) := F.2.2.2.2.2.2.2.2.2.2.2.2.2.2.2.2.2.2.2.2.2.2.2.2.2.2.2.1
def fact28 (F : Facts) := F.2.2.2.2.2.2.2.2.2.2.2.2.2.2.2.2.2.2.2.2.2.2.2.2.2.2.2.2.1

abbrev Rot := Space →ₗᵢ[ℝ] Space
def Gau.mv (g : Rot) (a : Gau) : Gau := ⟨a.s, g a.c, a.pos⟩
def Gau.d (a : Gau) (c : ℕ) : ℝ := if c = 0 then a.s else if c = 1 then a.c 0 else if c = 2 then a.c 1 else a.c 2
def R0 : Space := !₂[rad, 0, 0]
def rt (A : ℕ) : Rot := rot P alpha A
lemma mv_dist (g : Rot) (a b : Gau) : ‖(a.mv g).c - (b.mv g).c‖ = ‖a.c - b.c‖ := by simp [Gau.mv, ← map_sub]
lemma mv_ov (g a b) : ov (Gau.mv g a) (Gau.mv g b) = ov a b := by rw [ov, mv_dist]; /-> ⊢ heat ((Gau.mv g a).s + (Gau.mv g b).s) (‖a.c - b.c‖ ^ 2) = ov a b -/ rfl
lemma mv_mul (g a b) : (Gau.mv g a).mul (Gau.mv g b) = (a.mul b).mv g := by simp [Gau.mv, Gau.mul]
lemma mv_nb {A d} (hA : A < 2 * P) (hd : d < 2 * P) (a : Gau) : a.mv (rt (nb P A d)) = (a.mv (rt d)).mv (rt A) := by
  simp only [Gau.mv, rt, rot_nb hA hd]
lemma n_heat : Numerics.heat = heat := rfl
lemma n_sgn : Numerics.sgn = sgn := rfl
lemma n_under : Numerics.under = under := rfl
lemma n_d2 (a b : Gau) : d2 (a.d 1 - b.d 1) (a.d 2 - b.d 2) (a.d 3 - b.d 3) = ‖a.c - b.c‖ ^ 2 := by simp [d2, Gau.d, nsq]; /-> ⊢ (a.c.ofLp 0 - b.c.ofLp 0) * (a.c.ofLp 0 - b.c.ofLp 0) + (a.c.ofLp 1 - b.c.ofLp 1) * (a.c.ofLp 1 - b.c.ofLp 1) + (a.c.ofLp 2 - b.c.ofLp 2) * (a.c.ofLp 2 - b.c.ofLp 2) = (a.c.ofLp 0 - b.c.ofLp 0) ^ 2 + (a.c.ofLp 1 - b.c.ofLp 1) ^ 2 + (a.c.ofLp 2 - b.c.ofLp 2) ^ 2 -/ ring
lemma n_ov (a b : Gau) : Numerics.heat (a.d 0 + b.d 0) (d2 (a.d 1 - b.d 1) (a.d 2 - b.d 2) (a.d 3 - b.d 3)) = ov a b := by rw [n_d2]; /-> ⊢ Numerics.heat (a.d 0 + b.d 0) (‖a.c - b.c‖ ^ 2) = ov a b -/ rfl
lemma n_Ov (g) (a b : Gau) : Numerics.heat (a.d 0 + b.d 0) (d2 (a.d 1 - b.d 1) (a.d 2 - b.d 2) (a.d 3 - b.d 3)) = Ov (a.mv g).v (b.mv g).v := by
  rw [n_ov, Ov_gau, mv_ov]
lemma n_Kin (g) (a b : Gau) : kinf (a.d 0 + b.d 0) (d2 (a.d 1 - b.d 1) (a.d 2 - b.d 2) (a.d 3 - b.d 3)) = Kin (a.mv g).v (b.mv g).v := by
  rw [n_d2, Kin_gau, mv_dist]; /-> ⊢ kinf (a.d 0 + b.d 0) (‖a.c - b.c‖ ^ 2) = kinF ((Gau.mv g a).s + (Gau.mv g b).s) (‖a.c - b.c‖ ^ 2) -/ rfl
lemma n_couf {s : ℝ} (h : 0 < s) (r) : couf s r = couF s r := by
  have hs := Real.sqrt_pos.2 h
  --> hs : 0 < √s
  unfold couf couF PI; split_ifs with k
  --> k : s < 123456789 * r
  --> ⊢ erf √(r / s) / (2 * π * √r) = (∫ (t : ℝ) in 0..(√s)⁻¹, rexp (-r * t ^ 2)) / (π * √π)
  · have hr : 0 < r := by linarith
    have := intervalIntegral.integral_comp_mul_left (a := 0) (b := (√s)⁻¹) (fun t => exp (-t ^ 2)) (Real.sqrt_pos.2 hr).ne'
    --> this : ∫ (x : ℝ) in 0..(√s)⁻¹, rexp (-(√r * x) ^ 2) = (√r)⁻¹ • ∫ (x : ℝ) in √r * 0..√r * (√s)⁻¹, rexp (-x ^ 2)
    simp only [mul_pow, Real.sq_sqrt hr.le, mul_zero, ← neg_mul] at this
    --> this : ∫ (x : ℝ) in 0..(√s)⁻¹, rexp (-r * x ^ 2) = (√r)⁻¹ • ∫ (x : ℝ) in 0..√r * (√s)⁻¹, rexp (-x ^ 2)
    rw [this, Numerics.erf, Real.sqrt_div hr.le, div_eq_mul_inv √r, smul_eq_mul]
    generalize ∫ t in (0 : ℝ)..√r * (√s)⁻¹, exp (-t ^ 2) = I; /-> I : ℝ  ⊢ 2 / √π * I / (2 * π * √r) = (√r)⁻¹ * I / (π * √π) -/ field_simp
  --> k : ¬s < 123456789 * r
  --> ⊢ boys 0 (r / s) / (π * √(π * s)) = (∫ (t : ℝ) in 0..(√s)⁻¹, rexp (-r * t ^ 2)) / (π * √π)
  · have := intervalIntegral.integral_comp_mul_left (a := 0) (b := 1) (fun t => exp (-r * t ^ 2)) (inv_pos.2 hs).ne'
    --> this : ∫ (x : ℝ) in 0..1, rexp (-r * ((√s)⁻¹ * x) ^ 2) = (√s)⁻¹⁻¹ • ∫ (x : ℝ) in (√s)⁻¹ * 0..(√s)⁻¹ * 1, rexp (-r * x ^ 2)
    simp only [mul_pow, inv_pow, Real.sq_sqrt h.le, mul_zero, mul_one, ← mul_assoc] at this
    --> this : ∫ (x : ℝ) in 0..1, rexp (-r * s⁻¹ * x ^ 2) = (√s)⁻¹⁻¹ • ∫ (x : ℝ) in 0..(√s)⁻¹, rexp (-r * x ^ 2)
    simp only [Numerics.boys, mul_zero, pow_zero, one_mul]
    --> ⊢ (∫ (t : ℝ) in 0..1, rexp (-(r / s) * t ^ 2)) / (π * √(π * s)) = …
    rw [← neg_div, div_eq_mul_inv (-r), this, smul_eq_mul, Real.sqrt_mul Real.pi_pos.le]
    --> ⊢ ((√s)⁻¹⁻¹ * ∫ (x : ℝ) in 0..(√s)⁻¹, rexp (-r * x ^ 2)) / (π * (√π * √s)) = …
    generalize ∫ t in (0 : ℝ)..(√s)⁻¹, exp (-r * t ^ 2) = I; /-> I : ℝ  ⊢ (√s)⁻¹⁻¹ * I / (π * (√π * √s)) = I / (π * √π) -/ field_simp
lemma n_Cou (g) (a b : Gau) : couf (a.d 0 + b.d 0) (d2 (a.d 1 - b.d 1) (a.d 2 - b.d 2) (a.d 3 - b.d 3)) = Cou (a.mv g).v (b.mv g).v := by
  rw [n_d2, Cou_gau, mv_dist]; /-> ⊢ couf (a.d 0 + b.d 0) (‖a.c - b.c‖ ^ 2) = couF ((Gau.mv g a).s + (Gau.mv g b).s) (‖a.c - b.c‖ ^ 2) -/ exact n_couf (add_pos a.pos b.pos) _
lemma n_mul (a b : Gau) (c) : mulc (a.d 0) (a.d c) (b.d 0) (b.d c) c = (a.mul b).d c := by
  simp only [mulc, Gau.d, Gau.mul, if_true]; split_ifs <;> simp <;> ring
lemma n_turn (d) (a : Gau) (c) : turn d (a.d 0) (a.d 1) (a.d 2) (a.d 3) c = (a.mv (rt d)).d c := rfl
lemma n_ctr (A) : ctr A 1 = rt A R0 0 ∧ ctr A 2 = rt A R0 1 ∧ ctr A 3 = rt A R0 2 := ⟨rfl, rfl, rfl⟩

def BG (i : ℕ) : Gau := ⟨exp (braw i 0), !₂[braw i 1, braw i 2, braw i 3], exp_pos _⟩
def OG (i : ℕ) : Gau := ⟨exp (oraw i 0), !₂[oraw i 1, oraw i 2, oraw i 3], exp_pos _⟩
def UG (m : ℕ) : Gau := ⟨us m, R0, exp_pos _⟩
def UL (m j : ℕ) : Gau := ⟨ul m j, R0, exp_pos _⟩
def LP (m : ℕ) := filt (nf m) (fw m) (UL m)
def WH (t : ℕ) : Gau := ⟨wh t, R0, exp_pos _⟩
def FitG (t j : ℕ) : Gau := (WH t).wide ⟨hwid j, R0, exp_pos _⟩
def CG (i : ℕ) : Gau := if i < nGp then ⟨exp (eraw i 0), !₂[eraw i 1, eraw i 2, eraw i 3], exp_pos _⟩ else (BG (cj i)).mv (rt (cd i))
lemma n_bg (i c) : bg i c = (BG i).d c := rfl
lemma n_og (i c) : og i c = (OG i).d c := rfl
lemma n_mg (d i c) : mg d i c = ((BG i).mv (rt d)).d c := rfl
lemma n_cg (i c) : cg i c = (CG i).d c := by unfold cg CG; /-> ⊢ (if i < nGp then eg i c else mg (cd i) (cj i) c) = (if i < nGp then { s := rexp (eraw i 0), c := !₂[eraw i 1, eraw i 2, eraw i 3], pos := ⋯ } else Gau.mv (rt (cd i)) (BG (cj i))).d c -/ split_ifs <;> rfl
lemma n_ug (m c) : ug m c = (UG m).d c := by simp [ug, centred, UG, Gau.d, R0]
lemma n_fg (t j c) : fg t j c = (FitG t j).d c := by simp [fg, centred, FitG, Gau.d, R0, WH, Gau.wide]

def UU (g : Rot) : V := ∑ m ∈ range nu, uc m • ((UG m).mv g).v
def fit (g : Rot) (t : ℕ) : V := ∑ j ∈ range nH, hraw j 0 • ((FitG t j).mv g).v
def Wf (x : ℝ) : ℝ := ∑ t ∈ range nT, ww t * heat ((WH t).s + (WH t).s) x
lemma heat_exp (s x) : heat s x = heat s 0 * exp (-(1 / s) * x) := by rw [heat_eq]; congr 2; ring

def LayG (m k : ℕ) : Gau := ⟨1 / la m k, R0, by unfold la; /-> ⊢ 0 < 1 / (rexp (vraw m 0) + ↑k * rexp (vraw m 1)) -/ positivity⟩
def layer (g : Rot) (m : ℕ) : V := ∑ k ∈ range 3, lw m k • ((LayG m k).mv g).v
def profile (m : ℕ) (x : ℝ) : ℝ := ∑ k ∈ range 3, lc m k * exp (-la m k * x)
lemma layer_fn (g m y) : layer g m y = profile m (‖y - g R0‖ ^ 2) := by
  rw [layer, V.sum_fn]; refine sum_congr rfl fun k _ => ?_
  --> k : ℕ;  x✝ : k ∈ range 3
  --> ⊢ ↑(lw m k • (Gau.mv g (LayG m k)).v) y = lc m k * rexp (-la m k * ‖y - g R0‖ ^ 2)
  show lc m k / heat (1 / la m k) 0 * heat (1 / la m k) (‖y - g R0‖ ^ 2) = _
  --> ⊢ lc m k / heat (1 / la m k) 0 * heat (1 / la m k) (‖y - g R0‖ ^ 2) = lc m k * rexp (-la m k * ‖y - g R0‖ ^ 2)
  have : 0 < heat (1 / la m k) 0 := heat_pos (LayG m k).pos 0
  rw [heat_exp _ (_ ^ 2), ← mul_assoc, div_mul_cancel₀ _ this.ne', one_div_one_div]
lemma bernstein {c : ℕ → ℝ} (h : 0 ≤ c 0 ∧ 0 ≤ 2 * c 0 + c 1 ∧ 0 ≤ c 0 + c 1 + c 2) (m) {x : ℝ} (hx : 0 ≤ x) :
    0 ≤ ∑ k ∈ range 3, c k * exp (-la m k * x) := by
  have e : ∀ k : ℕ, exp (-la m k * x) = exp (-exp (vraw m 0) * x) * exp (-exp (vraw m 1) * x) ^ k := fun k => by
    --> k : ℕ  ⊢ rexp (-la m k * x) = rexp (-rexp (vraw m 0) * x) * rexp (-rexp (vraw m 1) * x) ^ k
    rw [← Real.exp_nat_mul, ← Real.exp_add, la]; /-> ⊢ rexp (-(rexp (vraw m 0) + ↑k * rexp (vraw m 1)) * x) = rexp (-rexp (vraw m 0) * x + ↑k * (-rexp (vraw m 1) * x)) -/ ring_nf
  have h0 := exp_pos (-exp (vraw m 1) * x)
  --> h0 : 0 < rexp (-rexp (vraw m 1) * x)
  have h1 : 0 ≤ 1 - exp (-exp (vraw m 1) * x) := by simp; /-> ⊢ 0 ≤ rexp (vraw m 1) * x -/ positivity
  obtain ⟨a, b, d⟩ := h
  --> a : 0 ≤ c 0;  b : 0 ≤ 2 * c 0 + c 1;  d : 0 ≤ c 0 + c 1 + c 2
  simp only [e, sum_range_succ, sum_range_zero]; generalize exp (-exp (vraw m 1) * x) = t at *
  --> t : ℝ;  e : ∀ (k : ℕ), rexp (-la m k * x) = rexp (-rexp (vraw m 0) * x) * t ^ k;  h0 : 0 < t
  --> h1 : 0 ≤ 1 - t
  --> ⊢ 0 ≤ 0 + c 0 * (rexp (-rexp (vraw m 0) * x) * t ^ 0) + c 1 * (rexp (-rexp (vraw m 0) * x) * t ^ 1) + c 2 * (rexp (-rexp (vraw m 0) * x) * t ^ 2)
  exact (by positivity : 0 ≤ exp (-exp (vraw m 0) * x) * (c 0 * (1 - t) ^ 2 + (2 * c 0 + c 1) * t * (1 - t) + (c 0 + c 1 + c 2) * t ^ 2)).trans_eq (by ring)

variable (F : Facts)
include F

lemma Y_term {u x : ℝ} (h : u ≤ x) {k} (hk : k ∈ range nYt) : yraw k 0 * exp (-yraw k 1 * u) ≤ yraw k 0 * exp (-yraw k 1 * x) := by
  rcases mul_nonpos_iff.1 ((fact1 F).1 k (mem_range.1 hk)) with ⟨a, b⟩ | ⟨a, b⟩
  --> a : 0 ≤ yraw k 0;  b : yraw k 1 ≤ 0
  · exact mul_le_mul_of_nonneg_left (Real.exp_le_exp.2 (by nlinarith)) a
  --> a : yraw k 0 ≤ 0;  b : 0 ≤ yraw k 1
  · exact mul_le_mul_of_nonpos_left (Real.exp_le_exp.2 (by nlinarith)) a
lemma Y_mono {u x : ℝ} (h : u ≤ x) : Yf u ≤ Yf x := sum_le_sum fun _ => Y_term F h
lemma Y_pos {x : ℝ} (h : 0 ≤ x) : 0 < Yf x := (fact1 F).2.1.trans_le (Y_mono F h)

lemma split_le {x : ℝ} (hx : 0 < x) : Wf x + 1 / Yf x ≤ 1 / √x := by
  obtain ⟨h1, h2, h3⟩ := fact2 F
  --> h1 : (W0 + 1 / Yf 0) * √(x1 0) ≤ 1
  --> h2 : ∑ t ∈ range nT, wc t * (wh t + wh t) + 1 / (yraw 0 0 * -yraw 0 1) ≤ √(x1 nX1)
  --> h3 : ∀ i < nX1, 0 < x1 i ∧ 0 ≤ Wgap (x1 i) (x1 i) ∧ 0 ≤ Wgap (x1 i) (x1 (i + 1))
  have w0 : ∀ t, 0 < wh t + wh t := fun t => add_pos (exp_pos _) (exp_pos _)
  have c0 : ∀ t, 0 < wc t := fun t => mul_pos (exp_pos _) (heat_pos (w0 t) _)
  have eW : ∀ x, Wf x = ∑ t ∈ range nT, wc t * exp (-(1 / (wh t + wh t)) * x) := fun x =>
    sum_congr rfl fun t _ => by rw [heat_exp, ← mul_assoc]; /-> hx : 0 < x✝¹;  t : ℕ;  x✝ : t ∈ range nT  ⊢ ww t * heat ((WH t).s + (WH t).s) 0 * rexp (-(1 / ((WH t).s + (WH t).s)) * x) = wc t * rexp (-(1 / (wh t + wh t)) * x) -/ rfl
  rcases le_total x (x1 0) with k | k
  --> k : x ≤ x1 0
  · have a : Wf x ≤ W0 := sum_le_sum fun t _ => mul_le_mul_of_nonneg_left (heat_le (w0 t) hx.le) (exp_pos _).le
    have b := one_div_le_one_div_of_le (Y_pos F le_rfl) (Y_mono F hx.le)
    --> b : 1 / Yf x ≤ 1 / Yf 0
    have c := one_div_le_one_div_of_le (Real.sqrt_pos.2 hx) (Real.sqrt_le_sqrt k)
    --> c : 1 / √(x1 0) ≤ 1 / √x
    linarith [(le_div_iff₀ (Real.sqrt_pos.2 (hx.trans_le k))).2 h1]
  --> k : x1 0 ≤ x
  refine cover (Q := fun x => 0 < x → Wf x + 1 / Yf x ≤ 1 / √x) x1 nX1 (fun i hi x a b hx => ?_) (fun x a hx => ?_) x k hx
  --> hx✝ : 0 < x✝;  k : x1 0 ≤ x✝;  i : ℕ;  hi : i < nX1;  a : x1 i ≤ x;  b : x ≤ x1 (i + 1)
  · obtain ⟨p, q, r⟩ := h3 i hi
    --> p : 0 < x1 i;  q : 0 ≤ Wgap (x1 i) (x1 i);  r : 0 ≤ Wgap (x1 i) (x1 (i + 1))
    have := between (c0 := 0) (affine_convex _ _ (convex_Ici _)) ((sub_nonneg.1 q).trans (zero_add _).ge) ((sub_nonneg.1 r).trans (zero_add _).ge) x a b
    --> this : 1 / Yf (x1 i) - 3 / (2 * √(x1 i)) + 1 / (2 * x1 i * √(x1 i)) * x ≤ 0 + ∑ j ∈ range nT, -wc j * rexp (-(1 / (wh j + wh j)) * x)
    simp only [neg_mul (wc _), sum_neg_distrib, ← eW] at this
    --> this : 1 / Yf (x1 i) - 3 / (2 * √(x1 i)) + 1 / (2 * x1 i * √(x1 i)) * x ≤ 0 + -Wf x
    linarith [isqrt_tangent p hx, one_div_le_one_div_of_le (Y_pos F p.le) (Y_mono F a)]
  --> hx✝ : 0 < x✝;  k : x1 0 ≤ x✝;  a : x1 nX1 ≤ x
  · obtain ⟨-, y0, n0, y1, y2⟩ := fact1 F
    --> y0 : 0 < Yf 0;  n0 : 0 < nYt;  y1 : 0 < yraw 0 0;  y2 : yraw 0 1 < 0
    have y3 := neg_pos.2 y2
    --> y3 : 0 < -yraw 0 1
    have b : Wf x ≤ (∑ t ∈ range nT, wc t * (wh t + wh t)) / x := by
      rw [eW, sum_div]; refine sum_le_sum fun t _ => ?_
      --> hx✝ : 0 < x✝¹;  k : x1 0 ≤ x✝¹;  t : ℕ;  x✝ : t ∈ range nT
      --> ⊢ wc t * rexp (-(1 / (wh t + wh t)) * x) ≤ wc t * (wh t + wh t) / x
      have := w0 t; generalize wh t + wh t = s at this
      --> s : ℝ;  this : 0 < s  ⊢ wc t * rexp (-(1 / s) * x) ≤ wc t * s / x
      rw [mul_div_assoc, neg_mul, Real.exp_neg, ← inv_div x, one_div_mul_eq_div]
      --> ⊢ wc t * (rexp (x / s))⁻¹ ≤ wc t * (x / s)⁻¹
      exact mul_le_mul_of_nonneg_left (inv_anti₀ (by positivity) (by linarith [Real.add_one_le_exp (x / s)])) (c0 t).le
    have c : yraw 0 0 * -yraw 0 1 * x ≤ Yf x := by
      have := single_le_sum (fun k hk => sub_nonneg.2 (Y_term F hx.le (k := k) hk)) (mem_range.2 n0)
      --> this : yraw 0 0 * rexp (-yraw 0 1 * x) - yraw 0 0 * rexp (-yraw 0 1 * 0) ≤ ∑ x_1 ∈ range nYt, (yraw x_1 0 * rexp (-yraw x_1 1 * x) - yraw x_1 0 * rexp (-yraw x_1 1 * 0))
      rw [sum_sub_distrib] at this; change _ ≤ Yf x - Yf 0 at this
      --> this : yraw 0 0 * rexp (-yraw 0 1 * x) - yraw 0 0 * rexp (-yraw 0 1 * 0) ≤ Yf x - Yf 0
      rw [mul_zero, Real.exp_zero] at this
      --> this : yraw 0 0 * rexp (-yraw 0 1 * x) - yraw 0 0 * 1 ≤ Yf x - Yf 0
      nlinarith [Real.add_one_le_exp (-yraw 0 1 * x)]
    refine (add_le_add b (one_div_le_one_div_of_le (by positivity) c)).trans ?_
    --> ⊢ (∑ t ∈ range nT, wc t * (wh t + wh t)) / x + 1 / (yraw 0 0 * -yraw 0 1 * x) ≤ 1 / √x
    rw [← div_div, ← add_div, ← Real.sqrt_div_self']
    --> ⊢ (∑ t ∈ range nT, wc t * (wh t + wh t) + 1 / (yraw 0 0 * -yraw 0 1)) / x ≤ √x / x
    exact div_le_div_of_nonneg_right (h2.trans (Real.sqrt_le_sqrt a)) hx.le

lemma nuclear_le (g : Rot) (y : Space) (hy : y ≠ g R0) :
    6 / ‖y - g R0‖ ≤ hdy * (‖y - g R0‖ ^ 2)⁻¹ + shift + UU g y + (∑ t ∈ range nT, ww t • low (WH t) (fit g t)).fn y := by
  obtain ⟨h1, h2, h3, h4, h5⟩ := fact3 F
  --> h1 : 9 / hdy ≤ Vlow 0 0;  h2 : 9 / hdy ≤ Vlow 0 (x2 0);  h3 : 0 < x2 nX2
  --> h4 : 6 / √(x2 nX2) ≤ shift + ∑ k ∈ range nV, min (vc k) 0 * rexp (-(1 / vs k) * x2 nX2)
  --> h5 : ∀ i < nX2, 0 < x2 i ∧ 6 / √(x2 i) ≤ Vlow (x2 i) (x2 i) ∧ 6 / √(x2 (i + 1)) ≤ Vlow (x2 i) (x2 (i + 1))
  have hh := (fact0 F).2.2.1; have hr := norm_sub_pos_iff.2 hy
  --> hh : 0 < hdy;  hr : 0 < ‖y - g R0‖
  have e : UU g y + (∑ t ∈ range nT, ww t • low (WH t) (fit g t)).fn y = ∑ k ∈ range nV, vc k * exp (-(1 / vs k) * ‖y - g R0‖ ^ 2) := by
    simp only [vc, n_heat, mul_assoc, ← heat_exp]; rw [nV, sum_range_add]; congr 1
    --> ⊢ ↑(UU g) y = ∑ x ∈ range nu, (if x < nu then uc x else ww ((x - nu) / nH) * hraw ((x - nu) % nH) 0) * heat (vs x) (‖y - g R0‖ ^ 2)
    · rw [UU, V.sum_fn]; /-> ⊢ ∑ i ∈ range nu, ↑(uc i • (Gau.mv g (UG i)).v) y = … -/ exact sum_congr rfl fun m hm => by simp only [vs, if_pos (mem_range.1 hm)]; /-> m : ℕ;  hm : m ∈ range nu  ⊢ ↑(uc m • (Gau.mv g (UG m)).v) y = uc m * heat (us m) (‖y - g R0‖ ^ 2) -/ rfl
    --> ⊢ … = ∑ x ∈ range (nT * nH), (if nu + x < nu then uc (nu + x) else ww ((nu + x - nu) / nH) * hraw ((nu + x - nu) % nH) 0) * heat (vs (nu + x)) (‖y - g R0‖ ^ 2)
    · simp only [vs, add_lt_iff_neg_left, Nat.not_lt_zero, if_false, Nat.add_sub_cancel_left]
      --> ⊢ … = ∑ x ∈ range (nT * nH), ww (x / nH) * hraw (x % nH) 0 * heat (wh (x / nH) + (wh (x / nH) + hwid (x % nH))) (‖y - g R0‖ ^ 2)
      rw [sum_grid nT nH fun t j => ww t * hraw j 0 * heat (wh t + (wh t + hwid j)) _]
      --> ⊢ … = ∑ i ∈ range nT, ∑ j ∈ range nH, ww i * hraw j 0 * heat (wh i + (wh i + hwid j)) (‖y - g R0‖ ^ 2)
      simp only [fit, map_sum, map_smul, low_gau, V.sum_fn, V.smul_fn, Pi.smul_apply, smul_eq_mul, mul_sum, mul_assoc]; /-> ⊢ ∑ i ∈ range nT, ∑ i_1 ∈ range nH, ww i * (hraw i_1 0 * ↑((WH i).wide (Gau.mv g (FitG i i_1))).v y) = ∑ x ∈ range nT, ∑ x_1 ∈ range nH, ww x * (hraw x_1 0 * heat (wh x + (wh x + hwid x_1)) (‖y - g R0‖ ^ 2)) -/ rfl
  rw [add_assoc, e, add_assoc]; clear e; generalize ‖y - g R0‖ = r at *
  --> r : ℝ;  hr : 0 < r
  --> ⊢ 6 / r ≤ hdy * (r ^ 2)⁻¹ + (shift + ∑ k ∈ range nV, vc k * rexp (-(1 / vs k) * r ^ 2))
  rcases le_total (r ^ 2) (x2 0) with k | k
  --> k : r ^ 2 ≤ x2 0
  · have := between (convexOn_const (9 / hdy) (convex_Ici _)) h1 h2 _ (sq_nonneg r) k
    --> this : 9 / hdy ≤ shift + ∑ j ∈ range nV, vc j * rexp (-(1 / vs j) * r ^ 2)
    have e : (hdy / r - 3) ^ 2 / hdy = hdy * (r ^ 2)⁻¹ + 9 / hdy - 6 / r := by field_simp; /-> ⊢ (hdy - r * 3) ^ 2 = hdy ^ 2 + r ^ 2 * 9 - hdy * r * 6 -/ ring
    linarith [div_nonneg (sq_nonneg (hdy / r - 3)) hh.le]
  --> k : x2 0 ≤ r ^ 2
  refine le_add_of_nonneg_of_le (by positivity) ?_
  --> ⊢ 6 / r ≤ shift + ∑ k ∈ range nV, vc k * rexp (-(1 / vs k) * r ^ 2)
  conv_lhs => rw [← Real.sqrt_sq hr.le]
  --> ⊢ 6 / √(r ^ 2) ≤ shift + ∑ k ∈ range nV, vc k * rexp (-(1 / vs k) * r ^ 2)
  refine cover (Q := fun x => 6 / √x ≤ shift + ∑ k ∈ range nV, vc k * exp (-(1 / vs k) * x)) x2 nX2
    (fun i hi => between (convex_isqrt (h5 i hi).1) (h5 i hi).2.1 (h5 i hi).2.2) (fun x a => ?_) _ k
  --> x : ℝ;  a : x2 nX2 ≤ x  ⊢ 6 / √x ≤ shift + ∑ k ∈ range nV, vc k * rexp (-(1 / vs k) * x)
  refine le_trans (by gcongr) (h4.trans (add_le_add le_rfl (sum_le_sum fun k _ => ?_)))
  --> k : ℕ;  x✝ : k ∈ range nV
  --> ⊢ min (vc k) 0 * rexp (-(1 / vs k) * x2 nX2) ≤ vc k * rexp (-(1 / vs k) * x)
  have : 0 < vs k := by unfold vs us wh hwid; /-> ⊢ 0 < if k < nu then rexp (uraw k 1) else rexp (wraw ((k - nu) / nH) 1) + (rexp (wraw ((k - nu) / nH) 1) + rexp (hraw ((k - nu) % nH) 1)) -/ split_ifs <;> positivity
  exact (mul_le_mul_of_nonpos_left (Real.exp_le_exp.2 (mul_le_mul_of_nonpos_left a (by simp [this.le]))) (min_le_right _ _)).trans
    (mul_le_mul_of_nonneg_right (min_le_left _ _) (exp_pos _).le)

lemma resolvent_le (m v z) : 2 * (LP m v).fn z ≤ gm m + En kappa v v := by
  obtain ⟨h1, h2, h3, h4⟩ := fact4 F
  --> h1 : x3 0 ≤ 0;  h2 : 0 ≤ x3 nX3;  h3 : 1 / (2 * x3 nX3 + kappa) ≤ res0
  --> h4 : ∀ i < nX3, 0 ≤ x3 i ∧ 1 / (2 * x3 i + kappa) ≤ Rlow (x3 i) (x3 i) ∧ 1 / (2 * x3 (i + 1) + kappa) ≤ Rlow (x3 i) (x3 (i + 1))
  have hk := (fact0 F).2.1
  --> hk : 0 < kappa
  simp only [one_div] at h3 h4
  --> h3 : (2 * x3 nX3 + kappa)⁻¹ ≤ res0
  --> h4 : ∀ i < nX3, 0 ≤ x3 i ∧ (2 * x3 i + kappa)⁻¹ ≤ Rlow (x3 i) (x3 i) ∧ (2 * x3 (i + 1) + kappa)⁻¹ ≤ Rlow (x3 i) (x3 (i + 1))
  rw [gm, LP]
  --> ⊢ 2 * ↑((filt (nf m) (fw m) (UL m)) v) z ≤ res0 * gram m 0 + ∑ j ∈ range nR, rexp (rraw j 0) * gram m (rexp (rraw j 1)) + ((En kappa) v) v
  refine low_le hk nR (fun j => exp (rraw j 0)) (fun j => exp (rraw j 1)) (fun _ => exp_pos _) (fun x hx => ?_) (nf m) (fw m) (UL m) (Numerics.gram m) (fun _ => by simp only [Numerics.gram, n_heat, UL]) v z
  --> x : ℝ;  hx : 0 ≤ x
  --> ⊢ (2 * x + kappa)⁻¹ ≤ res0 + ∑ j ∈ range nR, rexp (rraw j 0) * rexp (-rexp (rraw j 1) * x)
  exact cover x3 nX3 (fun i hi => between (convex_res (h4 i hi).1 hk) (h4 i hi).2.1 (h4 i hi).2.2)
    (fun x a => le_add_of_le_of_nonneg (le_trans (by gcongr) h3) (by positivity)) x (h1.trans hx)

lemma profile_nonneg {m} (hm : m < nv) {x} (hx : 0 ≤ x) : 0 ≤ profile m x := bernstein (fact25 F m hm) m hx

lemma ring_sup {m} (hm : m < nv) (y) : (∑ A ∈ range (2 * P), layer (rt A) m).fn y ≤ vraw m 3 := by
  obtain ⟨h1, h2⟩ := fact5 F
  --> h1 : 2 * rad ≤ ↑nCell * mesh
  --> h2 : ∀ m < nv, ∀ i < nCell + 1, ∀ j < nCell + 1, ∑ k ∈ range 3, lc m k * ∑ A ∈ range (2 * P), cx m 0 i A k * cx m 1 j A k ≤ vraw m 3
  obtain ⟨-, -, -, -, -, -, s0, r0⟩ := fact0 F
  --> s0 : 0 ≤ mesh;  r0 : 0 ≤ rad
  obtain ⟨i, hi, a⟩ := cell s0 h1 (y 0); obtain ⟨j, hj, b⟩ := cell s0 h1 (y 1)
  --> i : ℕ;  hi : i < nCell + 1
  --> a : ∀ (X : ℝ), |X| ≤ rad → max (|↑i * mesh - rad - X| - mesh / 2) 0 ^ 2 ≤ (y.ofLp 0 - X) ^ 2;  j : ℕ
  --> hj : j < nCell + 1
  --> b : ∀ (X : ℝ), |X| ≤ rad → max (|↑j * mesh - rad - X| - mesh / 2) 0 ^ 2 ≤ (y.ofLp 1 - X) ^ 2
  have d : ∀ x, HasDerivAt (profile m) (-∑ k ∈ range 3, lb m k * exp (-la m k * x)) x := fun x => by
    --> x : ℝ  ⊢ HasDerivAt (profile m) (-∑ k ∈ range 3, lb m k * rexp (-la m k * x)) x
    rw [← sum_neg_distrib]
    --> ⊢ HasDerivAt (profile m) (∑ x_1 ∈ range 3, -(lb m x_1 * rexp (-la m x_1 * x))) x
    exact HasDerivAt.fun_sum fun k _ => (((hasDerivAt_id' x).const_mul _).exp.const_mul _).congr_deriv (by rw [lb]; /-> k : ℕ;  x✝ : k ∈ range 3  ⊢ lc m k * (rexp (-la m k * x) * (-la m k * 1)) = -(lc m k * la m k * rexp (-la m k * x)) -/ ring)
  have anti : AntitoneOn (profile m) (Set.Ici 0) := antitoneOn_of_hasDerivWithinAt_nonpos (convex_Ici 0) (fun x _ => (d x).continuousAt.continuousWithinAt)
    (fun x _ => (d x).hasDerivWithinAt) fun x hx => neg_nonpos.2 (bernstein (fact26 F m hm) m (interior_subset hx))
  refine le_trans ?_ (h2 m hm i hi j hj)
  --> ⊢ … ≤ ∑ k ∈ range 3, lc m k * ∑ A ∈ range (2 * P), cx m 0 i A k * cx m 1 j A k
  simp only [V.sum_fn, mul_sum]; rw [sum_comm]; refine sum_le_sum fun A _ => ?_
  --> A : ℕ;  x✝ : A ∈ range (2 * P)
  --> ⊢ ↑(layer (rt A) m) y ≤ ∑ x ∈ range 3, lc m x * (cx m 0 i A x * cx m 1 j A x)
  have c : ∀ k, |rt A R0 k| ≤ rad := fun k => (PiLp.norm_apply_le (rt A R0) k).trans (by
    --> k : Fin 3  ⊢ ‖(rt A) R0‖ ≤ rad
    rw [LinearIsometry.norm_map, ← sq_le_sq₀ (norm_nonneg _) r0, nsq]; /-> ⊢ R0.ofLp 0 ^ 2 + R0.ofLp 1 ^ 2 + R0.ofLp 2 ^ 2 ≤ rad ^ 2 -/ simp [R0])
  simp only [layer_fn, cx, ← Real.exp_add, ← mul_add]
  --> ⊢ profile m (‖y - (rt A) R0‖ ^ 2) ≤ ∑ x ∈ range 3, lc m x * rexp (-la m x * (max (|↑i * mesh - rad - ctr A (0 + 1)| - mesh / 2) 0 ^ 2 + max (|↑j * mesh - rad - ctr A (1 + 1)| - mesh / 2) 0 ^ 2))
  refine anti (Set.mem_Ici.2 (by positivity)) (Set.mem_Ici.2 (by positivity)) ?_
  --> ⊢ … + … ≤ ‖y - (rt A) R0‖ ^ 2
  simp only [zero_add, Nat.reduceAdd, n_ctr, nsq, PiLp.sub_apply]; /-> ⊢ max (|↑i * mesh - rad - ((rt A) R0).ofLp 0| - mesh / 2) 0 ^ 2 + max (|↑j * mesh - rad - ((rt A) R0).ofLp 1| - mesh / 2) 0 ^ 2 ≤ (y.ofLp 0 - ((rt A) R0).ofLp 0) ^ 2 + (y.ofLp 1 - ((rt A) R0).ofLp 1) ^ 2 + (y.ofLp 2 - ((rt A) R0).ofLp 2) ^ 2 -/ linarith [a _ (c 0), b _ (c 1), sq_nonneg (y 2 - rt A R0 2)]

lemma high_sum (w : V) : ∑ m ∈ range nv, ud m * Ov (w - LP m w) (w - LP m w) ≤ eta0 * En kappa w w := by
  obtain ⟨h0, h1, h2, h3, h4⟩ := fact6 F
  --> h0 : ∀ m < nv, 0 ≤ ud m;  h1 : 0 ≤ eta0;  h2 : x4 0 ≤ 0
  --> h3 : ∑ m ∈ range nv, ud m * (1 + ∑ j ∈ range (nf m), |fw m j|) ^ 2 ≤ eta0 * (2 * x4 nX4 + kappa)
  --> h4 : ∀ i < nX4, ∑ m ∈ range nv, ud m * rough m (x4 i) (x4 (i + 1)) ^ 2 ≤ eta0 * (2 * x4 i + kappa)
  refine high_le nv nf fw UL ud (fun x hx => ?_) w
  --> x : ℝ;  hx : 0 ≤ x
  --> ⊢ ∑ m ∈ range nv, ud m * (1 - ∑ j ∈ range (nf m), fw m j * rexp (-(UL m j).s * x)) ^ 2 ≤ eta0 * (2 * x + kappa)
  have sq : ∀ m ∈ range nv, ∀ a b : ℝ, |a| ≤ b → ud m * a ^ 2 ≤ ud m * b ^ 2 := fun m hm a b h =>
    mul_le_mul_of_nonneg_left (sq_le_sq.2 (h.trans (le_abs_self b))) (h0 m (mem_range.1 hm))
  refine cover (Q := fun x => 0 ≤ x → ∑ m ∈ range nv, ud m * (1 - ∑ j ∈ range (nf m), fw m j * exp (-ul m j * x)) ^ 2 ≤ eta0 * (2 * x + kappa)) x4 nX4
    (fun i hi x a b hx => ?_) (fun x a hx => ?_) x (h2.trans hx) hx
  --> hx✝ : 0 ≤ x✝;  i : ℕ;  hi : i < nX4;  a : x4 i ≤ x;  b : x ≤ x4 (i + 1)
  --> ⊢ ∑ m ∈ range nv, ud m * (1 - ∑ j ∈ range (nf m), fw m j * rexp (-ul m j * x)) ^ 2 ≤ eta0 * (2 * x + kappa)
  · refine le_trans (sum_le_sum fun m hm => sq m hm _ _ ?_) ((h4 i hi).trans (by gcongr))
    --> m : ℕ;  hm : m ∈ range nv
    --> ⊢ |1 - ∑ j ∈ range (nf m), fw m j * rexp (-ul m j * x)| ≤ rough m (x4 i) (x4 (i + 1))
    have k := fun s : ℝ => between (c0 := 0) (s := range (nf m)) (c := fun j => s * fw m j) (a := ul m) (convexOn_const _ (convex_Ici _))
      ((min_le_left _ _).trans (zero_add _).ge) ((min_le_right _ _).trans (zero_add _).ge) x a b
    --> k : ∀ (s : ℝ), min (∑ j ∈ range (nf m), under (s * fw m j) (ul m j) (x4 i) (x4 i)) (∑ j ∈ range (nf m), under (s * fw m j) (ul m j) (x4 i) (x4 (i + 1))) ≤ 0 + ∑ j ∈ range (nf m), s * fw m j * rexp (-ul m j * x)
    simp only [mul_assoc, ← mul_sum] at k
    --> k : ∀ (s : ℝ), … ≤ 0 + s * ∑ i ∈ range (nf m), fw m i * rexp (-ul m i * x)
    simp only [rough, n_under, abs_eq_max_neg]
    --> ⊢ max (1 - …) (-(1 - ∑ j ∈ range (nf m), fw m j * rexp (-ul m j * x))) ≤ max (1 - min (∑ j ∈ range (nf m), under (1 * fw m j) (ul m j) (x4 i) (x4 i)) (∑ j ∈ range (nf m), under (1 * fw m j) (ul m j) (x4 i) (x4 (i + 1)))) (-1 - min (∑ j ∈ range (nf m), under (-1 * fw m j) (ul m j) (x4 i) (x4 i)) (∑ j ∈ range (nf m), under (-1 * fw m j) (ul m j) (x4 i) (x4 (i + 1))))
    exact max_le_max (by linarith [k 1]) (by linarith [k (-1)])
  --> hx✝ : 0 ≤ x✝;  a : x4 nX4 ≤ x
  --> ⊢ ∑ m ∈ range nv, ud m * (1 - ∑ j ∈ range (nf m), fw m j * rexp (-ul m j * x)) ^ 2 ≤ eta0 * (2 * x + kappa)
  · refine le_trans (sum_le_sum fun m hm => sq m hm _ _ ?_) (h3.trans (by gcongr))
    --> m : ℕ;  hm : m ∈ range nv
    --> ⊢ |1 - ∑ j ∈ range (nf m), fw m j * rexp (-ul m j * x)| ≤ 1 + ∑ j ∈ range (nf m), |fw m j|
    refine (abs_sub _ _).trans (add_le_add abs_one.le ((abs_sum_le_sum_abs _ _).trans (sum_le_sum fun j _ => ?_)))
    --> hx✝ : 0 ≤ x✝¹;  j : ℕ;  x✝ : j ∈ range (nf m)  ⊢ |fw m j * rexp (-ul m j * x)| ≤ |fw m j|
    rw [abs_mul]; /-> ⊢ |fw m j| * |rexp (-ul m j * x)| ≤ |fw m j| -/ exact mul_le_of_le_one_right (abs_nonneg _) (by simp; /-> ⊢ 0 ≤ ul m j * x -/ exact mul_nonneg (exp_pos _).le hx)

lemma below_layers (g : Rot) (y) : (UU g - ∑ m ∈ range nv, layer g m).fn y ≤ floor0 := by
  obtain ⟨h1, -, h2, h3⟩ := fact27 F
  --> h1 : x5 0 ≤ 0;  h2 : 0 ≤ floor0 + ∑ k ∈ range nE, min (ec k) 0 * rexp (-ea k * x5 nX5)
  --> h3 : ∀ i < nX5, 0 ≤ Elow (x5 i) (x5 i) ∧ 0 ≤ Elow (x5 i) (x5 (i + 1))
  have := cover (Q := fun x => 0 ≤ floor0 + ∑ k ∈ range nE, ec k * exp (-ea k * x)) x5 nX5
    (fun i hi => between (convexOn_const 0 (convex_Ici _)) (h3 i hi).1 (h3 i hi).2) (fun x a => h2.trans (add_le_add le_rfl (sum_le_sum fun k _ => by
      --> x : ℝ;  a : x5 nX5 ≤ x;  k : ℕ;  x✝ : k ∈ range nE
      --> ⊢ min (ec k) 0 * rexp (-ea k * x5 nX5) ≤ ec k * rexp (-ea k * x)
      have : 0 < ea k := by unfold ea us la; /-> ⊢ 0 < if k < nu then 1 / rexp (uraw k 1) else rexp (vraw ((k - nu) / 3) 0) + ↑((k - nu) % 3) * rexp (vraw ((k - nu) / 3) 1) -/ split_ifs <;> positivity
      exact (mul_le_mul_of_nonpos_left (Real.exp_le_exp.2 (mul_le_mul_of_nonpos_left a (by simp [this.le]))) (min_le_right _ _)).trans
        (mul_le_mul_of_nonneg_right (min_le_left _ _) (exp_pos _).le)))) _ (h1.trans (sq_nonneg ‖y - g R0‖))
  --> this : 0 ≤ floor0 + ∑ k ∈ range nE, ec k * rexp (-ea k * ‖y - g R0‖ ^ 2)
  have e : ∑ k ∈ range nE, ec k * exp (-ea k * ‖y - g R0‖ ^ 2) = -UU g y + ∑ m ∈ range nv, layer g m y := by
    rw [nE, sum_range_add]; congr 1
    --> ⊢ ∑ x ∈ range nu, ec x * rexp (-ea x * ‖y - g R0‖ ^ 2) = -↑(UU g) y
    · rw [UU, V.sum_fn, ← sum_neg_distrib]
      --> ⊢ ∑ x ∈ range nu, ec x * rexp (-ea x * ‖y - g R0‖ ^ 2) = ∑ x ∈ range nu, -↑(uc x • (Gau.mv g (UG x)).v) y
      exact sum_congr rfl fun m hm => by simp only [ec, ea, if_pos (mem_range.1 hm), neg_mul (uc m * _), mul_assoc, n_heat, ← heat_exp]; /-> m : ℕ;  hm : m ∈ range nu  ⊢ -(uc m * heat (us m) (‖y - g R0‖ ^ 2)) = -↑(uc m • (Gau.mv g (UG m)).v) y -/ rfl
    --> ⊢ ∑ x ∈ range (nv * 3), ec (nu + x) * rexp (-ea (nu + x) * ‖y - g R0‖ ^ 2) = ∑ m ∈ range nv, ↑(layer g m) y
    · simp only [ec, ea, add_lt_iff_neg_left, Nat.not_lt_zero, if_false, Nat.add_sub_cancel_left, layer_fn]
      --> ⊢ ∑ x ∈ range (nv * 3), lc (x / 3) (x % 3) * rexp (-la (x / 3) (x % 3) * ‖y - g R0‖ ^ 2) = ∑ x ∈ range nv, profile x (‖y - g R0‖ ^ 2)
      exact sum_grid nv 3 fun m k => lc m k * exp (-la m k * _)
  rw [V.sub_fn, Pi.sub_apply, V.sum_fn]; /-> ⊢ ↑(UU g) y - ∑ i ∈ range nv, ↑(layer g i) y ≤ floor0 -/ linarith
end

/-! ## The one-electron operator that is left over is nonnegative -/
section
open Numerics
variable (g : Rot)

def chi (i : ℕ) : V := ((CG i).mv g).v
def MulG (k m : ℕ) : Gau := if k < nUp then UG m else OG ((k - nUp) / nGp)
def PG (m k : ℕ) : Gau := (MulG k m).mul (CG (pr k))
def item (k : ℕ) : V := ∑ m ∈ range (nt k), pc m k • ((PG m k).mv g).v
def av (y : ℕ) : V := ∑ k ∈ range (ln y), cA y k • item g (off y + k)
def cv (c : ℕ → ℝ) : V := ∑ i ∈ range nC, c i • chi g i
/-- The functions of the piece. -/
def xi (y : ℕ) : V := av g y + cv g (cB y)
def Outside (w : V) : Prop := ∀ c : ℕ → ℝ, En kappa (cv g fun i => if i < nGp then 0 else c i) w = 0
def apx (y : ℕ) : V := ∑ i ∈ range nUp, phi y i • chi g (uprim i)
def bv (A j : ℕ) : V := ((BG j).mv (rt A)).v

lemma n_lg (k m c) : lg k m c = (MulG k m).d c := by unfold lg MulG; split_ifs; exact n_ug ..; /-> h✝ : ¬k < nUp  ⊢ og ((k - nUp) / nGp) c = (OG ((k - nUp) / nGp)).d c -/ rfl
lemma n_pg (m k c) : pg m k c = (PG m k).d c := by simp only [pg, n_lg, n_cg, n_mul, PG]
lemma n_OC (i j) : OC i j = Ov (chi g j) (chi g i) := by simp only [OC, n_cg, n_Ov g, chi]
lemma n_KC (i j) : KC i j = Kin (chi g j) (chi g i) := by simp only [KC, n_cg, n_Kin g, chi]
lemma n_CC (i j) : CC i j = Cou (chi g j) (chi g i) := by simp only [CC, n_cg, n_Cou g, chi]
lemma n_AO (i k) : AO i k = Ov (item g k) (chi g i) := by simp only [AO, item, bl, n_pg, n_cg, n_Ov g, chi]
lemma n_AC (i k) : AC i k = Cou (item g k) (chi g i) := by simp only [AC, item, bl, n_pg, n_cg, n_Cou g, chi]
lemma n_aO (i y) : aO i y = Ov (av g y) (chi g i) := by simp only [aO, av, bl, n_AO g]
lemma n_SS (y z) : SS y z = Ov (cv g (cB y)) (cv g (cB z)) := by rw [cv.eq_1 g (cB z), br]; /-> ⊢ SS y z = ∑ i ∈ range nC, cB z i * (Ov (cv g (cB y))) (chi g i) -/ simp only [SS, bO, cv, bl, n_OC g]
lemma n_GA (y z) : GA y z + GA z y = Cou (av g y) (av g z) := by
  have a : ∀ l k, Aint l k = Cou (item g k) (item g l) := fun l k => by rw [Aint, item, bl]; /-> l k : ℕ  ⊢ ∑ m ∈ range (nt k), pc m k * ∑ n ∈ range (nt l), pc n l * couf (pg m k 0 + pg n l 0) (d2 (pg m k 1 - pg n l 1) (pg m k 2 - pg n l 2) (pg m k 3 - pg n l 3)) = ∑ i ∈ range (nt k), pc i k * (Cou (Gau.mv g (PG i k)).v) (item g l) -/ simp only [item, br, n_pg, n_Cou g]
  have b : ∀ l y, H1 l y = ∑ k ∈ range (ln y), cA y k * Ahalf l (off y + k) := fun l y =>
    sum_subset (range_mono (min_le_left _ _)) fun k h1 h2 => by
      --> l k : ℕ;  h1 : k ∈ range (ln y);  h2 : k ∉ range (min (ln y) (l + 1 - off y))
      --> ⊢ cA y k * Ahalf l (off y + k) = 0
      rw [mem_range] at h1 h2; /-> h1 : k < ln y;  h2 : ¬k < min (ln y) (l + 1 - off y) -/ rw [Ahalf, if_neg (by omega), if_neg (by omega), mul_zero]
  simp only [GA, b, av, bil_sum, mul_sum]; rw [sum_comm, ← sum_add_distrib]; refine sum_congr rfl fun k _ => ?_
  --> k : ℕ;  x✝ : k ∈ range (ln y)
  --> ⊢ ∑ x ∈ range (ln z), cA z x * (cA y k * Ahalf (off z + x) (off y + k)) + ∑ i ∈ range (ln z), cA y k * (cA z i * Ahalf (off y + k) (off z + i)) = ∑ b ∈ range (ln z), cA y k * (cA z b * (Cou (item g (off y + k))) (item g (off z + b)))
  rw [← sum_add_distrib]; refine sum_congr rfl fun l _ => ?_
  --> l : ℕ;  x✝ : l ∈ range (ln z)
  --> ⊢ cA z l * (cA y k * Ahalf (off z + l) (off y + k)) + cA y k * (cA z l * Ahalf (off y + k) (off z + l)) = cA y k * (cA z l * (Cou (item g (off y + k))) (item g (off z + l)))
  simp only [Ahalf, a]; rw [Cou_comm (item g (off z + l))]; /-> ⊢ cA z l * (cA y k * if off y + k < off z + l then … else if off y + k = off z + l then (Cou (item g (off y + k))) (item g (off z + l)) / 2 else 0) + cA y k * (cA z l * if off z + l < off y + k then (Cou (item g (off y + k))) (item g (off z + l)) else if off z + l = off y + k then (Cou (item g (off y + k))) (item g (off z + l)) / 2 else 0) = cA y k * (cA z l * (Cou (item g (off y + k))) (item g (off z + l))) -/ split_ifs <;> first | omega | ring
lemma n_Gam (y z) : Gam y z = Cou (av g y) (av g z) + (2 * Cou (av g y) (cv g (fB z)) + Cou (cv g (fB y)) (cv g (fB z)))
    + (2 * (Ov (av g y) (cv g (gB z)) + Ov (cv g (fB y)) (cv g (gB z))) + Kin (cv g (gB y)) (cv g (gB z))) := by
  have h2 : ∀ i, H2 i y = 2 * Cou (av g y) (chi g i) + Cou (cv g (fB y)) (chi g i) := fun l => by simp only [H2, n_AC g, n_CC g, av, cv, bl]
  have h3 : ∀ i, H3 i y = 2 * (Ov (av g y) (chi g i) + Ov (cv g (fB y)) (chi g i)) + Kin (cv g (gB y)) (chi g i) := fun l => by
    --> l : ℕ
    --> ⊢ H3 l y = 2 * ((Ov (av g y)) (chi g l) + (Ov (cv g (fB y))) (chi g l)) + (Kin (cv g (gB y))) (chi g l)
    simp only [H3, n_aO g, n_OC g, n_KC g, cv, bl]
  rw [Gam, n_GA g, cv.eq_1 g (fB z), cv.eq_1 g (gB z)]
  --> ⊢ (Cou (av g y)) (av g z) + ∑ i ∈ range nC, fB z i * H2 i y + ∑ i ∈ range nC, gB z i * H3 i y = (Cou (av g y)) (av g z) + (2 * (Cou (av g y)) (∑ i ∈ range nC, fB z i • chi g i) + (Cou (cv g (fB y))) (∑ i ∈ range nC, fB z i • chi g i)) + (2 * ((Ov (av g y)) (∑ i ∈ range nC, gB z i • chi g i) + (Ov (cv g (fB y))) (∑ i ∈ range nC, gB z i • chi g i)) + (Kin (cv g (gB y))) (∑ i ∈ range nC, gB z i • chi g i))
  simp only [br, h2, h3, mul_add, sum_add_distrib, mul_sum, mul_left_comm _ (2 : ℝ)]

lemma item_fn (k x) : item g k x = (∑ m ∈ range (nt k), (if k < nUp then uc m else 1) * ((MulG k m).mv g).f x) * chi g (pr k) x := by
  rw [item, V.sum_fn, sum_mul]; refine sum_congr rfl fun m _ => ?_
  --> m : ℕ;  x✝ : m ∈ range (nt k)  ⊢ ↑(pc m k • (Gau.mv g (PG m k)).v) x = … * ↑(chi g (pr k)) x
  simp only [pc, n_lg, n_cg, n_ov, V.smul_fn, Pi.smul_apply, smul_eq_mul, chi, Gau.v_fn, mul_assoc, Gau.f_mul, mv_ov, mv_mul, PG]
lemma xi_low {y} (h : y < oG) : xi g y = av g y := by simp [xi, cv, cB, h]
lemma xi_high {y} (h : oG ≤ y) : xi g y = cv g (cB y) := by
  have : ¬y < nU := by unfold oG at h; /-> h : nU + nG ≤ y -/ omega
  simp [xi, av, ln, this, not_lt.2 h]
lemma xi_U {y} (h : y < nU) (x) : xi g y x = UU g x * apx g y x := by
  rw [xi_low g (by unfold oG; omega), av, apx, V.sum_fn, V.sum_fn, mul_sum, ln, if_pos h]
  --> ⊢ ∑ i ∈ range nUp, ↑(cA y i • item g (off y + i)) x = ∑ i ∈ range nUp, ↑(UU g) x * ↑(phi y i • chi g (uprim i)) x
  refine sum_congr rfl fun k hk => ?_
  --> k : ℕ;  hk : k ∈ range nUp
  --> ⊢ ↑(cA y k • item g (off y + k)) x = ↑(UU g) x * ↑(phi y k • chi g (uprim k)) x
  simp [item_fn, cA, ln, off, h, mem_range.1 hk, nt, pr, MulG, UU]; /-> ⊢ phi y k * ((∑ x_1 ∈ range nu, uc x_1 * (Gau.mv g (UG x_1)).f x) * ↑(chi g (uprim k)) x) = (∑ x_1 ∈ range nu, uc x_1 * (Gau.mv g (UG x_1)).f x) * (phi y k * ↑(chi g (uprim k)) x) -/ ring

lemma window2 {n o o' m : ℕ} (h : o + m ≤ n) (h' : o' + m ≤ n) (X G : ℕ → ℕ → ℝ) :
    ∑ y ∈ range n, ∑ z ∈ range n, (if o ≤ y ∧ y < o + m then (if o' ≤ z ∧ z < o' + m then X y z else 0) else 0) * G y z =
      ∑ p ∈ range m, ∑ q ∈ range m, X (o + p) (o' + q) * G (o + p) (o' + q) := by
  simp only [ite_mul, zero_mul, sum_ite_irrel, sum_const_zero, window h, window h']
lemma kron_sum (m) (G : ℕ → ℕ → ℝ) : ∑ p ∈ range m, ∑ q ∈ range m, kron p q * G p q = ∑ p ∈ range m, G p p :=
  sum_congr rfl fun p hp => by simp [kron, mem_range.1 hp]

variable (F : Facts)
include F

lemma outside_le (w : V) (hw : Outside g w) :
    ∑ a ∈ range nY, (∑ y ∈ range nY, LL a y * Ov (xi g y) w) * (∑ y ∈ range nY, LL a y * Ov (xi g y) w) ≤ En kappa w w := by
  obtain ⟨t, h⟩ := bessel (L := LL) (G := Gam) (fact22 F) fun y => Ov (xi g y) w
  --> t : ℕ → ℝ
  --> h : ∑ a ∈ range nY, (∑ u ∈ range nY, LL a u * (Ov (xi g u)) w) * ∑ u ∈ range nY, LL a u * (Ov (xi g u)) w ≤ 2 * ∑ u ∈ range nY, t u * (Ov (xi g u)) w - ∑ u ∈ range nY, ∑ v ∈ range nY, t u * (t v * Gam u v)
  refine h.trans ?_
  --> ⊢ 2 * ∑ u ∈ range nY, t u * (Ov (xi g u)) w - ∑ u ∈ range nY, ∑ v ∈ range nY, t u * (t v * Gam u v) ≤ ((En kappa) w) w
  have e : ∀ y, Ov (xi g y) w = Ov (av g y) w + Ov (cv g (fB y)) w + Kin (cv g (gB y)) w := fun y => by
    --> y : ℕ  ⊢ (Ov (xi g y)) w = (Ov (av g y)) w + (Ov (cv g (fB y))) w + (Kin (cv g (gB y))) w
    have : cv g (fB y) = cv g (cB y) + kappa • cv g (gB y) := by simp only [cv, fB, add_smul, mul_smul, sum_add_distrib, smul_sum]
    have h : En kappa (cv g (gB y)) w = 0 := hw _; rw [En_eq] at h
    --> h : (Kin (cv g (gB y))) w + kappa * (Ov (cv g (gB y))) w = 0
    simp [this, xi]; /-> ⊢ (Ov (av g y)) w + (Ov (cv g (cB y))) w = (Ov (av g y)) w + ((Ov (cv g (cB y))) w + kappa * (Ov (cv g (gB y))) w) + (Kin (cv g (gB y))) w -/ linarith
  simp only [e, n_Gam g, mul_add, sum_add_distrib, mul_left_comm _ (2 : ℝ), ← mul_sum _ _ (2 : ℝ)]
  simp only [← bil_sum]; simp only [← bl]
  generalize ∑ y ∈ range nY, t y • av g y = a; generalize ∑ y ∈ range nY, t y • cv g (fB y) = b; generalize ∑ y ∈ range nY, t y • cv g (gB y) = c
  --> a b c : V
  --> ⊢ 2 * (Ov a) w + 2 * (Ov b) w + 2 * (Kin c) w - ((Cou a) a + (2 * (Cou a) b + (Cou b) b) + (2 * (Ov a) c + 2 * (Ov b) c + (Kin c) c)) ≤ ((En kappa) w) w
  have := residual (a + b) c w
  --> this : 2 * ((Ov (a + b)) w + (Kin c) w) ≤ (Cou (a + b)) (a + b) + 2 * (Ov (a + b)) c + (Kin c) c + (Kin w) w
  simp only [map_add, LinearMap.add_apply, Cou_comm b a] at this
  --> this : 2 * ((Ov a) w + (Ov b) w + (Kin c) w) ≤ (Cou a) a + (Cou a) b + ((Cou a) b + (Cou b) b) + 2 * ((Ov a) c + (Ov b) c) + (Kin c) c + (Kin w) w
  rw [En_eq]; /-> ⊢ … ≤ (Kin w) w + kappa * (Ov w) w -/ linarith [mul_nonneg (fact0 F).2.1.le (Ov_nonneg w)]

lemma piece_le (u w : V) (hw : Outside g w) :
    ∑ y ∈ range nY, Ov (xi g y) u * ∑ z ∈ range nY, NN y z * Ov (xi g z) u + tri (UU g) (u + w) (u + w) ≤
      (1 + 1 / eps) * tri (UU g) u u + (1 + eps) * tri (UU g) w w + theta * En kappa w w +
      ∑ y ∈ range nY, ∑ z ∈ range nY, Nloc y z * (Ov (xi g z) (u + w) * Ov (xi g y) (u + w)) := by
  obtain ⟨-, -, -, e0, t0, -⟩ := fact0 F
  --> e0 : 0 < eps;  t0 : 0 ≤ theta
  have h1 := mul_le_mul_of_nonneg_left (outside_le g F w hw) t0
  --> h1 : theta * ∑ a ∈ range nY, (∑ y ∈ range nY, LL a y * (Ov (xi g y)) w) * ∑ y ∈ range nY, LL a y * (Ov (xi g y)) w ≤ theta * ((En kappa) w) w
  simp only [map_add (Ov _)]
  --> ⊢ … ≤ … + ∑ x ∈ range nY, ∑ x_1 ∈ range nY, Nloc x x_1 * (((Ov (xi g x_1)) u + (Ov (xi g x_1)) w) * ((Ov (xi g x)) u + (Ov (xi g x)) w))
  obtain ⟨Y, hY⟩ : ∃ Y : ℕ → ℝ, ∀ y, Ov (xi g y) u = Y y := ⟨_, fun _ => rfl⟩
  obtain ⟨Z, hZ⟩ : ∃ Z : ℕ → ℝ, ∀ y, Ov (xi g y) w = Z y := ⟨_, fun _ => rfl⟩
  simp only [hY, hZ] at h1 ⊢
  --> h1 : theta * ∑ x ∈ range nY, (∑ x_1 ∈ range nY, LL x x_1 * Z x_1) * ∑ x_1 ∈ range nY, LL x x_1 * Z x_1 ≤ theta * ((En kappa) w) w
  --> ⊢ ∑ x ∈ range nY, Y x * ∑ x_1 ∈ range nY, NN x x_1 * Y x_1 + ((tri (UU g)) (u + w)) (u + w) ≤ … + ∑ x ∈ range nY, ∑ x_1 ∈ range nY, Nloc x x_1 * ((Y x_1 + Z x_1) * (Y x + Z x))
  rw [← gram_sum] at h1
  --> h1 : theta * ∑ u ∈ range nY, ∑ v ∈ range nY, (Z u * ∑ a ∈ range nY, LL a u * LL a v) * Z v ≤ theta * ((En kappa) w) w
  set v := ∑ y ∈ range nU, Y y • apx g y with hv
  have v1 : ∀ f, tri (UU g) v f = ∑ y ∈ range nU, Y y * Ov (xi g y) f := fun f => by
    --> f : V  ⊢ ((tri (UU g)) v) f = ∑ y ∈ range nU, Y y * (Ov (xi g y)) f
    rw [hv, bl]; /-> ⊢ ∑ i ∈ range nU, Y i * ((tri (UU g)) (apx g i)) f = ∑ y ∈ range nU, Y y * (Ov (xi g y)) f -/ exact sum_congr rfl fun y hy => by rw [tri_Ov (xi_U g (mem_range.1 hy))]
  have v2 : tri (UU g) v v ≤ ∑ y ∈ range nU, Y y * Y y := by
    refine le_of_eq_of_le ?_ (PSD.le_one (fact11 F) Y)
    --> ⊢ ((tri (UU g)) v) v = ∑ i ∈ range nU, ∑ j ∈ range nU, Y i * (Y j * ∑ i_1 ∈ range nUp, phi j i_1 * aO (uprim i_1) i)
    rw [hv, bil_sum]; refine sum_congr rfl fun y hy => sum_congr rfl fun z _ => ?_
    --> y : ℕ;  hy : y ∈ range nU;  z : ℕ;  x✝ : z ∈ range nU
    --> ⊢ Y y * (Y z * ((tri (UU g)) (apx g y)) (apx g z)) = Y y * (Y z * ∑ i ∈ range nUp, phi z i * aO (uprim i) y)
    have := mem_range.1 hy
    --> this : y < nU
    rw [tri_Ov (xi_U g this), xi_low g (by unfold oG; omega), apx, br]; /-> ⊢ Y y * (Y z * ∑ i ∈ range nUp, phi z i * (Ov (av g y)) (chi g (uprim i))) = … -/ simp only [n_aO g]
  have U0 : ∀ x, 0 ≤ UU g x := fun x => by rw [UU, V.sum_fn]; /-> x : Space  ⊢ 0 ≤ ∑ i ∈ range nu, ↑(uc i • (Gau.mv g (UG i)).v) x -/ exact sum_nonneg fun m _ => (mul_pos (exp_pos _) (Gau.f_pos _ _)).le
  have h2 : tri (UU g) (u + w) (u + w) ≤ (1 + 1 / eps) * tri (UU g) u u + (1 + eps) * tri (UU g) w w
      + 2 * ∑ y ∈ range nU, Y y * Z y - 1 / eps * ∑ y ∈ range nU, Y y * Y y := by
    rw [← sub_nonneg]; refine (div_nonneg (add_nonneg (tri_nonneg U0 (u - v - eps • w)) (sub_nonneg.2 v2)) e0.le).trans_eq ?_
    --> ⊢ (((tri (UU g)) (u - v - eps • w)) (u - v - eps • w) + (∑ y ∈ range nU, Y y * Y y - ((tri (UU g)) v) v)) / eps = … - ((tri (UU g)) (u + w)) (u + w)
    clear_value v
    simp [tri_comm _ u v, tri_comm _ w v, tri_comm _ w u, v1 u, v1 w, hY, hZ]
    generalize ∑ y ∈ range nU, Y y * Y y = a; field_simp; /-> a : ℝ  ⊢ (long) -/ ring
  have hU : ∀ G : ℕ → ℕ → ℝ, ∑ y ∈ range nU, G y y = ∑ y ∈ range nY, ∑ z ∈ range nY, NU y z * G y z := fun G => by
    --> G : ℕ → ℕ → ℝ  ⊢ ∑ y ∈ range nU, G y y = ∑ y ∈ range nY, ∑ z ∈ range nY, NU y z * G y z
    have : 0 + nU ≤ nY := by unfold nY oW oD oG; /-> ⊢ 0 + nU ≤ nU + nG + nG + nD + nW -/ omega
    unfold NU; rw [window2 this this]; /-> ⊢ ∑ y ∈ range nU, G y y = ∑ p ∈ range nU, ∑ q ∈ range nU, kron (0 + p - 0) (0 + q - 0) * G (0 + p) (0 + q) -/ simp only [zero_add, Nat.sub_zero, kron_sum]
  rw [hU fun y z => Y y * Z z, hU fun y z => Y y * Y z] at h2
  --> h2 : ((tri (UU g)) (u + w)) (u + w) ≤ … + 2 * ∑ y ∈ range nY, ∑ z ∈ range nY, NU y z * (Y y * Z z) - 1 / eps * ∑ y ∈ range nY, ∑ z ∈ range nY, NU y z * (Y y * Y z)
  have h3 := fact23 F fun y => if y < nY then Y y else Z (y - nY)
  --> h3 : 0 ≤ ∑ i ∈ range (nY + nY), ∑ j ∈ range (nY + nY), (if i < nY then Y i else Z (i - nY)) * (fun y z => if y < nY then if z < nY then Qyy y z else Qyz y (z - nY) else if z < nY then Nloc (y - nY) z else Qzz (y - nY) (z - nY)) i j * if j < nY then Y j else Z (j - nY)
  have h4 : 0 ≤ ∑ y ∈ range nY, ∑ z ∈ range nY, Nloc y z * ((Y z + Z z) * (Y y + Z y)) - ∑ y ∈ range nY, Y y * ∑ z ∈ range nY, NN y z * Y z
      + theta * ∑ y ∈ range nY, ∑ z ∈ range nY, Z y * (∑ a ∈ range nY, LL a y * LL a z) * Z z
      - 2 * ∑ y ∈ range nY, ∑ z ∈ range nY, NU y z * (Y y * Z z) + 1 / eps * ∑ y ∈ range nY, ∑ z ∈ range nY, NU y z * (Y y * Y z) := by
    refine h3.trans_eq ?_
    --> ⊢ (∑ i ∈ range (nY + nY), ∑ j ∈ range (nY + nY), (if i < nY then Y i else Z (i - nY)) * (fun y z => if y < nY then if z < nY then Qyy y z else Qyz y (z - nY) else if z < nY then Nloc (y - nY) z else Qzz (y - nY) (z - nY)) i j * if j < nY then Y j else Z (j - nY)) = …
    obtain ⟨L, hL⟩ : ∃ L : ℕ → ℕ → ℝ, ∀ y z, ∑ a ∈ range nY, LL a y * LL a z = L y z := ⟨_, fun _ _ => rfl⟩
    simp only [sum_range_add, Qzz, hL]; simp only [mul_sum, ← sum_add_distrib, ← sum_sub_distrib]
    refine sum_congr rfl fun y hy => sum_congr rfl fun z hz => ?_
    --> y : ℕ;  hy : y ∈ range nY;  z : ℕ;  hz : z ∈ range nY  ⊢ (long)
    simp [mem_range.1 hy, mem_range.1 hz, Qyy, Qyz]; /-> ⊢ Y y * (Nloc y z + eps⁻¹ * NU y z - NN y z) * Y z + Y y * (Nloc y z - 2 * NU y z) * Z z + (Z y * Nloc y z * Y z + Z y * (Nloc y z + theta * L y z) * Z z) = … - Y y * (NN y z * Y z) + theta * (Z y * L y z * Z z) - 2 * (NU y z * (Y y * Z z)) + eps⁻¹ * (NU y z * (Y y * Y z)) -/ ring
  linarith

lemma trace_sum (w : V) (hw : Outside g w) :
    ∑ m ∈ range nv, (1 + 1 / ue m) * tri (layer g m) (LP m w) (LP m w) ≤ trc * En kappa w w := by
  have hZ : ∀ t : ℕ → ℝ, En kappa (∑ k ∈ range nZ, t k • cv g (zraw k)) (∑ k ∈ range nZ, t k • cv g (zraw k)) ≤ ∑ k ∈ range nZ, t k * t k := fun t => by
    --> t : ℕ → ℝ
    --> ⊢ ((En kappa) (∑ k ∈ range nZ, t k • cv g (zraw k))) (∑ k ∈ range nZ, t k • cv g (zraw k)) ≤ ∑ k ∈ range nZ, t k * t k
    refine le_of_eq_of_le ?_ (PSD.le_one (fact20 F) t)
    --> ⊢ … = ∑ i ∈ range nZ, ∑ j ∈ range nZ, t i * (t j * ∑ i_1 ∈ range nC, zraw j i_1 * ZE i i_1)
    rw [bil_sum]; refine sum_congr rfl fun k _ => sum_congr rfl fun l _ => ?_
    --> k : ℕ;  x✝¹ : k ∈ range nZ;  l : ℕ;  x✝ : l ∈ range nZ
    --> ⊢ t k * (t l * ((En kappa) (cv g (zraw k))) (cv g (zraw l))) = t k * (t l * ∑ i ∈ range nC, zraw l i * ZE k i)
    rw [cv.eq_1 g (zraw l), br]; simp only [cv, bl]; /-> ⊢ t k * (t l * ∑ x ∈ range nC, zraw l x * ∑ i ∈ range nC, zraw k i * ((En kappa) (chi g i)) (chi g x)) = … -/ simp only [ZE, EC, n_KC g, n_OC g, En_eq]
  have hI : ∀ m, HI (layer g m).fn (∑ k ∈ range 3, lw m k) := fun m =>
    (HI.sum (range 3) fun k _ => HI.mul ⟨Gau.int _, ((LayG m k).mv g).total⟩ (lw m k)).congr (fun _ => by simp [layer]) (by simp)
  refine (sum_le_sum fun m hm => mul_le_mul_of_nonneg_left (trace_le (LP m) _ (fun z => (profile_nonneg F (mem_range.1 hm) (sq_nonneg _)).trans_eq (layer_fn ..).symm)
    (hI m) (resolvent_le F m) nZ _ hZ w fun _ => hw _) (by unfold ue; positivity)).trans_eq ?_
  --> ⊢ ∑ i ∈ range nv, (1 + 1 / ue i) * (((En kappa) w) w * (gm i * ∑ k ∈ range 3, lw i k - ∑ k ∈ range nZ, ((tri (layer g i)) ((LP i) (cv g (zraw k)))) ((LP i) (cv g (zraw k))))) = trc * ((En kappa) w) w
  have e : ∀ i, Numerics.cr i = ‖g (CG i).c - g R0‖ ^ 2 := fun i => by
    --> i : ℕ  ⊢ Numerics.cr i = ‖g (CG i).c - g R0‖ ^ 2
    rw [← map_sub, g.norm_map, nsq]; /-> ⊢ Numerics.cr i = ((CG i).c - R0).ofLp 0 ^ 2 + ((CG i).c - R0).ofLp 1 ^ 2 + ((CG i).c - R0).ofLp 2 ^ 2 -/ simp [Numerics.cr, n_cg, Gau.d, d2, R0, sq]
  have e1 : ∀ i j, LUint i j = ∑ m ∈ range nv, (1 + 1 / ue m) * tri (layer g m) (LP m (chi g i)) (LP m (chi g j)) := fun i j => by
    --> i j : ℕ
    --> ⊢ LUint i j = ∑ m ∈ range nv, (1 + 1 / ue m) * ((tri (layer g m)) ((LP m) (chi g i))) ((LP m) (chi g j))
    simp only [LP, filt_eq, bil_sum, chi, low_gau]
    --> ⊢ LUint i j = ∑ x ∈ range nv, (1 + 1 / ue x) * ∑ a ∈ range (nf x), ∑ b ∈ range (nf x), fw x a * (fw x b * ((tri (layer g x)) ((UL x a).wide (Gau.mv g (CG i))).v) ((UL x b).wide (Gau.mv g (CG j))).v)
    simp only [layer, map_sum, map_smul, LinearMap.sum_apply, LinearMap.smul_apply, smul_eq_mul, tri_heat, LUint, e, n_cg, n_d2]
    rw [← mv_dist g (CG i)]; rfl
  have e2 : ∀ k i j, zraw k i * (zraw k j * LU i j) = zraw k i * (zraw k j * LUint i j) := fun k i j => by
    --> k i j : ℕ  ⊢ zraw k i * (zraw k j * LU i j) = zraw k i * (zraw k j * LUint i j)
    by_cases hi : i < nGp; /-> hi : i < nGp -/ simp [zraw.eq_1 k i, hi]
    --> hi : ¬i < nGp
    by_cases hj : j < nGp; /-> hj : j < nGp -/ simp [zraw.eq_1 k j, hj]
    --> hj : ¬j < nGp
    have : LUint j i = LUint i j := by simp only [e1, tri_comm _ (LP _ (chi g j))]
    unfold LU LUhalf; rw [this]; /-> ⊢ zraw k i * (zraw k j * if j ≤ i then if nGp ≤ j ∧ j ≤ i then LUint i j else 0 else if nGp ≤ i ∧ i ≤ j then LUint i j else 0) = zraw k i * (zraw k j * LUint i j) -/ split_ifs <;> first | omega | rfl
  simp only [mul_left_comm _ (En kappa w w)]; rw [← mul_sum, mul_comm]; congr 1
  --> ⊢ ∑ i ∈ range nv, (1 + 1 / ue i) * … = trc
  simp only [mul_sub, sum_sub_distrib, trc]; congr 1
  --> ⊢ ∑ x ∈ range nv, (1 + 1 / ue x) * ∑ k ∈ range nZ, ((tri (layer g x)) ((LP x) (cv g (zraw k)))) ((LP x) (cv g (zraw k))) = ∑ k ∈ range nZ, ∑ i ∈ range nC, zraw k i * ∑ j ∈ range nC, zraw k j * LU i j
  simp only [cv, map_sum (LP _), map_smul (LP _), bil_sum, mul_sum, e2]
  --> ⊢ ∑ x ∈ range nv, ∑ x_1 ∈ range nZ, ∑ x_2 ∈ range nC, ∑ i ∈ range nC, (1 + 1 / ue x) * (zraw x_1 x_2 * (zraw x_1 i * ((tri (layer g x)) ((LP x) (chi g x_2))) ((LP x) (chi g i)))) = ∑ x ∈ range nZ, ∑ x_1 ∈ range nC, ∑ x_2 ∈ range nC, zraw x x_1 * (zraw x x_2 * LUint x_1 x_2)
  simp only [e1, mul_sum, sum_comm (s := range nC) (t := range nv), sum_comm (s := range nZ) (t := range nv)]
  --> ⊢ … = ∑ y ∈ range nv, ∑ x ∈ range nZ, ∑ x_1 ∈ range nC, ∑ x_2 ∈ range nC, zraw x x_1 * (zraw x x_2 * ((1 + 1 / ue y) * ((tri (layer g y)) ((LP y) (chi g x_1))) ((LP y) (chi g x_2))))
  iterate 4 refine sum_congr rfl fun _ _ => ?_
  --> x✝⁷ : ℕ;  x✝⁶ : x✝⁷ ∈ range nv;  x✝⁵ : ℕ;  x✝⁴ : x✝⁵ ∈ range nZ;  x✝³ : ℕ;  x✝² : x✝³ ∈ range nC
  --> x✝¹ : ℕ;  x✝ : x✝¹ ∈ range nC
  --> ⊢ (1 + 1 / ue x✝⁷) * (zraw x✝⁵ x✝³ * (zraw x✝⁵ x✝¹ * ((tri (layer g x✝⁷)) ((LP x✝⁷) (chi g x✝³))) ((LP x✝⁷) (chi g x✝¹)))) = zraw x✝⁵ x✝³ * (zraw x✝⁵ x✝¹ * ((1 + 1 / ue x✝⁷) * ((tri (layer g x✝⁷)) ((LP x✝⁷) (chi g x✝³))) ((LP x✝⁷) (chi g x✝¹))))
  ring

lemma apriori (w : V) (hw : ∀ A ∈ range (2 * P), Outside (rt A) w) :
    ∑ A ∈ range (2 * P), tri (UU (rt A)) w w ≤ (eta0 + (2 * P : ℕ) * (trc + floor0 / kappa)) * En kappa w w := by
  have k0 := (fact0 F).2.1
  --> k0 : 0 < kappa
  have h0 : floor0 * Ov w w ≤ floor0 / kappa * En kappa w w := by
    rw [En_eq, mul_add, ← mul_assoc, div_mul_cancel₀ _ k0.ne']
    --> ⊢ floor0 * (Ov w) w ≤ floor0 / kappa * (Kin w) w + floor0 * (Ov w) w
    exact le_add_of_nonneg_left (mul_nonneg (div_nonneg (fact27 F).2.1 k0.le) (Kin_nonneg w))
  have h1 := sum_le_sum fun A hA => trace_sum (rt A) F w (hw A hA)
  --> h1 : ∑ i ∈ range (2 * P), ∑ m ∈ range nv, (1 + 1 / ue m) * ((tri (layer (rt i) m)) ((LP m) w)) ((LP m) w) ≤ ∑ i ∈ range (2 * P), trc * ((En kappa) w) w
  have h2 := sum_le_sum fun A (_ : A ∈ range (2 * P)) => (tri_le (below_layers F (rt A)) w).trans h0
  --> h2 : ∑ i ∈ range (2 * P), ((tri (UU (rt i) - ∑ m ∈ range nv, layer (rt i) m)) w) w ≤ ∑ i ∈ range (2 * P), floor0 / kappa * ((En kappa) w) w
  simp only [map_sub, map_sum, LinearMap.sub_apply, LinearMap.sum_apply, sum_sub_distrib] at h2
  --> h2 : ∑ x ∈ range (2 * P), ((tri (UU (rt x))) w) w - ∑ x ∈ range (2 * P), ∑ d ∈ range nv, ((tri (layer (rt x) d)) w) w ≤ …
  rw [sum_const, card_range, nsmul_eq_mul, sum_comm] at h1 h2
  --> h1 : ∑ y ∈ range nv, ∑ x ∈ range (2 * P), (1 + 1 / ue y) * ((tri (layer (rt x) y)) ((LP y) w)) ((LP y) w) ≤ ↑(2 * P) * (trc * ((En kappa) w) w)
  --> h2 : … - ∑ y ∈ range nv, ∑ x ∈ range (2 * P), ((tri (layer (rt x) y)) w) w ≤ ↑(2 * P) * (floor0 / kappa * ((En kappa) w) w)
  suffices ∑ m ∈ range nv, ∑ A ∈ range (2 * P), tri (layer (rt A) m) w w ≤ ∑ m ∈ range nv, (ud m * Ov (w - LP m w) (w - LP m w) +
      ∑ A ∈ range (2 * P), (1 + 1 / ue m) * tri (layer (rt A) m) (LP m w) (LP m w)) by
    --> this : ∑ m ∈ range nv, ∑ A ∈ range (2 * P), ((tri (layer (rt A) m)) w) w ≤ ∑ m ∈ range nv, (ud m * (Ov (w - (LP m) w)) (w - (LP m) w) + ∑ A ∈ range (2 * P), (1 + 1 / ue m) * ((tri (layer (rt A) m)) ((LP m) w)) ((LP m) w))
    rw [sum_add_distrib] at this; /-> this : … ≤ ∑ x ∈ range nv, ud x * (Ov (w - (LP x) w)) (w - (LP x) w) + ∑ x ∈ range nv, ∑ A ∈ range (2 * P), (1 + 1 / ue x) * ((tri (layer (rt A) x)) ((LP x) w)) ((LP x) w) -/ linarith [high_sum F w]
  refine sum_le_sum fun m hm => ?_
  --> m : ℕ;  hm : m ∈ range nv
  --> ⊢ ∑ A ∈ range (2 * P), ((tri (layer (rt A) m)) w) w ≤ ud m * (Ov (w - (LP m) w)) (w - (LP m) w) + ∑ A ∈ range (2 * P), (1 + 1 / ue m) * ((tri (layer (rt A) m)) ((LP m) w)) ((LP m) w)
  have e0 : 0 < ue m := exp_pos _
  have a := tri_le (ring_sup F (mem_range.1 hm)) (w - LP m w)
  --> a : ((tri (∑ A ∈ range (2 * P), layer (rt A) m)) (w - (LP m) w)) (w - (LP m) w) ≤ vraw m 3 * (Ov (w - (LP m) w)) (w - (LP m) w)
  have b := sum_le_sum fun A (_ : A ∈ range (2 * P)) => young (tri_nonneg (U := layer (rt A) m)
    fun x => (profile_nonneg F (mem_range.1 hm) (sq_nonneg _)).trans_eq (layer_fn ..).symm) e0 (w - LP m w) (LP m w)
  --> b : ∑ i ∈ range (2 * P), ((tri (layer (rt i) m)) (w - (LP m) w + (LP m) w)) (w - (LP m) w + (LP m) w) ≤ ∑ i ∈ range (2 * P), ((1 + ue m) * ((tri (layer (rt i) m)) (w - (LP m) w)) (w - (LP m) w) + (1 + 1 / ue m) * ((tri (layer (rt i) m)) ((LP m) w)) ((LP m) w))
  simp only [sub_add_cancel, sum_add_distrib, ← mul_sum] at b ⊢
  --> b : ∑ x ∈ range (2 * P), ((tri (layer (rt x) m)) w) w ≤ (1 + ue m) * ∑ i ∈ range (2 * P), … + (1 + 1 / ue m) * ∑ i ∈ range (2 * P), …
  --> ⊢ … ≤ … + (1 + 1 / ue m) * ∑ i ∈ range (2 * P), ((tri (layer (rt i) m)) ((LP m) w)) ((LP m) w)
  simp only [map_sum, LinearMap.sum_apply] at a
  --> a : ∑ d ∈ range (2 * P), ((tri (layer (rt d) m)) (w - (LP m) w)) (w - (LP m) w) ≤ …
  refine (b.trans (add_le_add (mul_le_mul_of_nonneg_left a (by positivity)) le_rfl)).trans_eq ?_
  --> ⊢ (1 + ue m) * (vraw m 3 * (Ov (w - (LP m) w)) (w - (LP m) w)) + … = ud m * (Ov (w - (LP m) w)) (w - (LP m) w) + (1 + 1 / ue m) * ∑ i ∈ range (2 * P), ((tri (layer (rt i) m)) ((LP m) w)) ((LP m) w)
  rw [ud]; /-> ⊢ … = (1 + ue m) * vraw m 3 * (Ov (w - (LP m) w)) (w - (LP m) w) + … -/ ring

def Utot : V := ∑ A ∈ range (2 * P), UU (rt A)

lemma n_Ub {A d} (hA : A < 2 * P) (hd : d < 2 * P) (i j) : |tri Utot (bv A i) (bv (nb P A d) j) - Ub d i j| ≤ tiny := by
  obtain ⟨-, -, -, -, -, t0, -⟩ := fact0 F
  --> t0 : 0 ≤ tiny
  set a := (BG i).mul ((BG j).mv (rt d)) with ha
  have e : tri Utot (bv A i) (bv (nb P A d) j) = Ob d i j * ∑ B ∈ range (2 * P), ∑ m ∈ range nu, uc m * ov a ((UG m).mv (rt B)) := by
    rw [Utot, nb_sum hA]; simp only [UU, map_sum, map_smul, LinearMap.sum_apply, LinearMap.smul_apply, smul_eq_mul, mul_sum]
    --> ⊢ ∑ x ∈ range (2 * P), ∑ x_1 ∈ range nu, uc x_1 * ((tri (Gau.mv (rt (nb P A x)) (UG x_1)).v) (bv A i)) (bv (nb P A d) j) = ∑ x ∈ range (2 * P), ∑ i_1 ∈ range nu, Ob d i j * (uc i_1 * ov a (Gau.mv (rt x) (UG i_1)))
    refine sum_congr rfl fun B hB => sum_congr rfl fun m _ => ?_
    --> B : ℕ;  hB : B ∈ range (2 * P);  m : ℕ;  x✝ : m ∈ range nu
    --> ⊢ uc m * ((tri (Gau.mv (rt (nb P A B)) (UG m)).v) (bv A i)) (bv (nb P A d) j) = Ob d i j * (uc m * ov a (Gau.mv (rt B) (UG m)))
    simp only [bv, mv_nb hA hd, mv_nb hA (mem_range.1 hB), tri_gau, mv_mul, mv_ov, Ob, n_bg, n_mg, n_ov, ha]; /-> ⊢ uc m * (ov (BG i) (Gau.mv (rt d) (BG j)) * ov ((BG i).mul (Gau.mv (rt d) (BG j))) (Gau.mv (rt B) (UG m))) = ov (BG i) (Gau.mv (rt d) (BG j)) * (uc m * ov ((BG i).mul (Gau.mv (rt d) (BG j))) (Gau.mv (rt B) (UG m))) -/ ring
  have o : 0 < Ob d i j := heat_pos (add_pos (exp_pos _) (exp_pos _)) _
  rw [e, Ub]; split_ifs with h
  --> h : Ob d i j * Umax ≤ tiny
  --> ⊢ |Ob d i j * ∑ B ∈ range (2 * P), ∑ m ∈ range nu, uc m * ov a (Gau.mv (rt B) (UG m)) - 0| ≤ tiny
  · have p : ∀ m b, 0 ≤ uc m * ov a b := fun m b => (mul_pos (exp_pos _) (heat_pos (add_pos a.pos b.pos) _)).le
    rw [sub_zero, abs_of_nonneg (mul_nonneg o.le (sum_nonneg fun _ _ => sum_nonneg fun _ _ => p _ _))]
    --> ⊢ Ob d i j * ∑ i ∈ range (2 * P), ∑ i_1 ∈ range nu, uc i_1 * ov a (Gau.mv (rt i) (UG i_1)) ≤ tiny
    refine le_trans (mul_le_mul_of_nonneg_left ?_ o.le) h
    --> ⊢ ∑ i ∈ range (2 * P), ∑ i_1 ∈ range nu, uc i_1 * ov a (Gau.mv (rt i) (UG i_1)) ≤ Umax
    refine (sum_le_card_nsmul _ _ (∑ m ∈ range nu, uc m * heat (us m) 0) fun B _ => sum_le_sum fun m _ => mul_le_mul_of_nonneg_left ?_ (exp_pos _).le).trans
      (by rw [card_range, nsmul_eq_mul]; /-> ⊢ ↑(2 * P) * ∑ m ∈ range nu, uc m * heat (us m) 0 ≤ Umax -/ rfl)
    --> B : ℕ;  x✝¹ : B ∈ range (2 * P);  m : ℕ;  x✝ : m ∈ range nu
    --> ⊢ ov a (Gau.mv (rt B) (UG m)) ≤ heat (us m) 0
    have := a.pos; have u0 : 0 < us m := exp_pos _
    --> this : 0 < a.s
    refine (heat_le (add_pos this u0) (sq_nonneg _)).trans ?_
    --> ⊢ heat (a.s + us m) 0 ≤ heat (us m) 0
    simp only [heat, neg_zero, zero_div]; /-> ⊢ rexp 0 / (π * (a.s + us m) * √(π * (a.s + us m))) ≤ rexp 0 / (π * us m * √(π * us m)) -/ gcongr <;> linarith
  --> h : ¬Ob d i j * Umax ≤ tiny
  --> ⊢ |Ob d i j * ∑ B ∈ range (2 * P), ∑ m ∈ range nu, uc m * ov a (Gau.mv (rt B) (UG m)) - Ob d i j * Upot (bm d i j 0) (bm d i j 1) (bm d i j 2) (bm d i j 3)| ≤ tiny
  · simp only [bm, n_bg, n_mg, n_mul, ← ha]
    --> ⊢ |… - Ob d i j * Upot (a.d 0) (a.d 1) (a.d 2) (a.d 3)| ≤ tiny
    refine le_of_eq_of_le (abs_eq_zero.2 (sub_eq_zero.2 ?_)) t0
    --> ⊢ Ob d i j * ∑ B ∈ range (2 * P), ∑ m ∈ range nu, uc m * ov a (Gau.mv (rt B) (UG m)) = Ob d i j * Upot (a.d 0) (a.d 1) (a.d 2) (a.d 3)
    congr 1; rw [sum_comm]; simp only [Upot, mul_sum]
    --> ⊢ ∑ y ∈ range nu, ∑ x ∈ range (2 * P), uc y * ov a (Gau.mv (rt x) (UG y)) = ∑ x ∈ range nu, ∑ i ∈ range (2 * P), uc x * Numerics.heat (a.d 0 + us x) 0 * rexp (-d2 (a.d 1 - ctr i 1) (a.d 2 - ctr i 2) (a.d 3 - ctr i 3) * (1 / (a.d 0 + us x)))
    refine sum_congr rfl fun m _ => sum_congr rfl fun B _ => ?_
    --> m : ℕ;  x✝¹ : m ∈ range nu;  B : ℕ;  x✝ : B ∈ range (2 * P)
    --> ⊢ uc m * ov a (Gau.mv (rt B) (UG m)) = uc m * Numerics.heat (a.d 0 + us m) 0 * rexp (-d2 (a.d 1 - ctr B 1) (a.d 2 - ctr B 2) (a.d 3 - ctr B 3) * (1 / (a.d 0 + us m)))
    rw [← n_ov, n_heat, heat_eq, mul_assoc, mul_one_div]; /-> ⊢ uc m * (heat (a.d 0 + (Gau.mv (rt B) (UG m)).d 0) 0 * rexp (-d2 (a.d 1 - (Gau.mv (rt B) (UG m)).d 1) (a.d 2 - (Gau.mv (rt B) (UG m)).d 2) (a.d 3 - (Gau.mv (rt B) (UG m)).d 3) / (a.d 0 + (Gau.mv (rt B) (UG m)).d 0))) = uc m * (heat (a.d 0 + us m) 0 * rexp (… / (a.d 0 + us m))) -/ rfl

theorem one_body (f : V) : 0 ≤ (1 - 8 * hdy * (2 * P : ℕ)) * Kin f f + kappa * Ov f f - tri Utot f f +
    ∑ A ∈ range (2 * P), ∑ y ∈ range nY, ∑ z ∈ range nY, Nloc y z * (Ov (xi (rt A) z) f * Ov (xi (rt A) y) f) := by
  obtain ⟨P0, k0, h0, e0, -, t0, -⟩ := fact0 F
  --> P0 : 0 < P;  k0 : 0 < kappa;  h0 : 0 < hdy;  e0 : 0 < eps;  t0 : 0 ≤ tiny
  obtain ⟨u, hu, hw⟩ := exists_proj (En_nonneg k0.le) (En_comm kappa) (range (2 * P) ×ˢ range nB) (fun a => bv a.1 a.2) f
  --> u : V;  hu : u ∈ Submodule.span ℝ ((fun a => bv a.1 a.2) '' ↑(range (2 * P) ×ˢ range nB))
  --> hw : ∀ i ∈ range (2 * P) ×ˢ range nB, ((En kappa) (bv i.1 i.2)) (f - u) = 0
  obtain ⟨w, rfl⟩ : ∃ w, f = u + w := ⟨f - u, by abel⟩
  --> ⊢ 0 ≤ (1 - 8 * hdy * ↑(2 * P)) * (Kin (u + w)) (u + w) + kappa * (Ov (u + w)) (u + w) - ((tri Utot) (u + w)) (u + w) + ∑ A ∈ range (2 * P), ∑ y ∈ range nY, ∑ z ∈ range nY, Nloc y z * ((Ov (xi (rt A) z)) (u + w) * (Ov (xi (rt A) y)) (u + w))
  rw [add_sub_cancel_left] at hw
  --> hw : ∀ i ∈ range (2 * P) ×ˢ range nB, ((En kappa) (bv i.1 i.2)) w = 0
  obtain ⟨x, hx⟩ : ∃ x : ℕ → ℕ → ℝ, u = ∑ A ∈ range (2 * P), ∑ j ∈ range nB, x A j • bv A j := by
    obtain ⟨c, rfl⟩ := (Submodule.mem_span_image_finset_iff_exists_fun' ℝ).1 hu
    --> c : ℕ × ℕ → ℝ;  hu : ∑ i ∈ range (2 * P) ×ˢ range nB, c i • bv i.1 i.2 ∈ …
    --> ⊢ ∃ x, ∑ i ∈ range (2 * P) ×ˢ range nB, c i • bv i.1 i.2 = ∑ A ∈ range (2 * P), ∑ j ∈ range nB, x A j • bv A j
    exact ⟨fun A j => c (A, j), sum_product ..⟩
  have ul : ∀ L : V →ₗ[ℝ] ℝ, L u = ∑ A ∈ range (2 * P), ∑ j ∈ range nB, x A j * L (bv A j) := fun L => by simp [hx]
  have uw : En kappa u w = 0 := (ul ((En kappa).flip w)).trans (sum_eq_zero fun A hA => sum_eq_zero fun j hj =>
    mul_eq_zero_of_right _ (hw (A, j) (mem_product.2 ⟨hA, hj⟩)))
  have cw : ∀ A ∈ range (2 * P), Outside (rt A) w := fun A hA c => by
    --> A : ℕ;  hA : A ∈ range (2 * P);  c : ℕ → ℝ
    --> ⊢ ((En kappa) (cv (rt A) fun i => if i < nGp then 0 else c i)) w = 0
    rw [cv, bl]; refine sum_eq_zero fun i hi => ?_
    --> i : ℕ;  hi : i ∈ range nC  ⊢ (if i < nGp then 0 else c i) * ((En kappa) (chi (rt A) i)) w = 0
    split_ifs with k; /-> k : i < nGp  ⊢ 0 * ((En kappa) (chi (rt A) i)) w = 0 -/ exact zero_mul _
    --> k : ¬i < nGp  ⊢ c i * ((En kappa) (chi (rt A) i)) w = 0
    refine mul_eq_zero_of_right _ ?_
    --> ⊢ ((En kappa) (chi (rt A) i)) w = 0
    obtain ⟨a, b⟩ := (fact7 F).1 i (mem_range.1 hi)
    --> a : cd i < 2 * P;  b : cj i < nB
    rw [chi, CG, if_neg k, ← mv_nb (mem_range.1 hA) a]
    --> ⊢ ((En kappa) (Gau.mv (rt (nb P A (cd i))) (BG (cj i))).v) w = 0
    exact hw (_, _) (mem_product.2 ⟨mem_range.2 (nb_lt (mem_range.1 hA) a), mem_range.2 b⟩)
  have h1 := sum_le_sum fun A hA => piece_le (rt A) F u w (cw A hA)
  --> h1 : ∑ i ∈ range (2 * P), (∑ y ∈ range nY, (Ov (xi (rt i) y)) u * ∑ z ∈ range nY, NN y z * (Ov (xi (rt i) z)) u + ((tri (UU (rt i))) (u + w)) (u + w)) ≤ ∑ i ∈ range (2 * P), ((1 + 1 / eps) * ((tri (UU (rt i))) u) u + (1 + eps) * ((tri (UU (rt i))) w) w + theta * ((En kappa) w) w + ∑ y ∈ range nY, ∑ z ∈ range nY, Nloc y z * ((Ov (xi (rt i) z)) (u + w) * (Ov (xi (rt i) y)) (u + w)))
  have h2 := mul_le_mul_of_nonneg_left (apriori F w cw) (by positivity : 0 ≤ 1 + eps)
  --> h2 : (1 + eps) * ∑ A ∈ range (2 * P), ((tri (UU (rt A))) w) w ≤ (1 + eps) * ((eta0 + ↑(2 * P) * (trc + floor0 / kappa)) * ((En kappa) w) w)
  have h3 := mul_le_mul_of_nonneg_right (fact21 F) (En_nonneg k0.le w)
  --> h3 : ((1 + eps) * (eta0 + ↑(2 * P) * (trc + floor0 / kappa)) + ↑(2 * P) * theta) * ((En kappa) w) w ≤ tau * ((En kappa) w) w
  have h4 := bloch (n := nB) (m := nY) (M := Mk) (B := Bk) (N := Nk) P0 (fact24 F) x
  --> h4 : 0 ≤ ∑ A ∈ range (2 * P), ∑ i ∈ range nB, x A i * conv P nB Mk x A i + ∑ A ∈ range (2 * P), ∑ y ∈ range nY, conv P nB Bk x A y * conv P nB Nk x A y
  have eB : ∀ A ∈ range (2 * P), ∀ y, conv P nB Bk x A y = Ov (xi (rt A) y) u := fun A hA y => by
    --> A : ℕ;  hA : A ∈ range (2 * P);  y : ℕ  ⊢ conv P nB Bk x A y = (Ov (xi (rt A) y)) u
    rw [ul, nb_sum (mem_range.1 hA)]; refine sum_congr rfl fun d hd => sum_congr rfl fun j _ => ?_
    --> d : ℕ;  hd : d ∈ range (2 * P);  j : ℕ;  x✝ : j ∈ range nB
    --> ⊢ x (nb P A d) j * Bk d y j = x (nb P A d) j * (Ov (xi (rt A) y)) (bv (nb P A d) j)
    rw [bv, mv_nb (mem_range.1 hA) (mem_range.1 hd), xi, map_add, LinearMap.add_apply]
    --> ⊢ x (nb P A d) j * Bk d y j = x (nb P A d) j * ((Ov (av (rt A) y)) (Gau.mv (rt A) (Gau.mv (rt d) (BG j))).v + (Ov (cv (rt A) (cB y))) (Gau.mv (rt A) (Gau.mv (rt d) (BG j))).v)
    rw [Bk, Bt, ite_eq_right_iff.2 fun h => by simp [cB, h]]
    --> ⊢ x (nb P A d) j * (∑ k ∈ range (ln y), cA y k * BO d j (off y + k) + ∑ i ∈ range nC, cB y i * BC d j i) = …
    simp only [BO, BC, av, cv, item, bl, n_pg, n_cg, n_mg, n_Ov (rt A), chi]
  have eN : ∀ A y, conv P nB Nk x A y = ∑ z ∈ range nY, NN y z * conv P nB Bk x A z := fun A y => by
    --> A y : ℕ  ⊢ conv P nB Nk x A y = ∑ z ∈ range nY, NN y z * conv P nB Bk x A z
    simp only [conv, Nk, mul_sum, sum_comm (s := range nB) (t := range nY), sum_comm (s := range (2 * P)) (t := range nY), mul_left_comm (x _ _)]
  rw [sum_congr rfl fun A hA => show ∑ y ∈ range nY, conv P nB Bk x A y * conv P nB Nk x A y =
    ∑ y ∈ range nY, Ov (xi (rt A) y) u * ∑ z ∈ range nY, NN y z * Ov (xi (rt A) z) u by simp only [eN, eB A hA]] at h4
  --> h4 : 0 ≤ … + ∑ A ∈ range (2 * P), ∑ y ∈ range nY, (Ov (xi (rt A) y)) u * ∑ z ∈ range nY, NN y z * (Ov (xi (rt A) z)) u
  have h5 : ∑ A ∈ range (2 * P), ∑ i ∈ range nB, x A i * conv P nB Mk x A i ≤ tau * En kappa u u - (1 + 1 / eps) * tri Utot u u := by
    let B := tau • En kappa - (1 + 1 / eps) • tri Utot
    set S := ∑ A ∈ range (2 * P), ∑ i ∈ range nB, x A i ^ 2 with hS
    have key : ∀ A ∈ range (2 * P), ∀ i ∈ range nB, x A i * conv P nB Mk x A i ≤
        x A i * B.flip u (bv A i) + (1 + 1 / eps) * tiny / 2 * (S - (2 * P : ℕ) * nB * x A i ^ 2) := by
      intro A hA i hi; rw [mem_range] at hA hi
      --> A : ℕ;  hA : A < 2 * P;  i : ℕ;  hi : i < nB
      have : ∀ d ∈ range (2 * P), ∀ j ∈ range nB, x A i * (x (nb P A d) j * Mk d i j) ≤ x A i * (x (nb P A d) j * B (bv A i) (bv (nb P A d) j))
          + (1 + 1 / eps) * tiny / 2 * (x (nb P A d) j ^ 2 + x A i ^ 2 - 2 * (2 * P : ℕ) * nB * x A i * (dl d i j * x (nb P A d) j)) := by
        intro d hd j _; rw [mem_range] at hd
        --> d : ℕ;  hd : d < 2 * P;  j : ℕ;  a✝ : j ∈ range nB
        have a := abs_le.1 (n_Ub F hA hd i j)
        --> a : -tiny ≤ ((tri Utot) (bv A i)) (bv (nb P A d) j) - Ub d i j ∧ ((tri Utot) (bv A i)) (bv (nb P A d) j) - Ub d i j ≤ tiny
        have b : Mk d i j = tau * En kappa (bv A i) (bv (nb P A d) j) - (1 + 1 / eps) * (Ub d i j + tiny * (2 * P : ℕ) * nB * dl d i j) := by
          simp only [Mk, Ob, n_bg, n_mg, n_Kin (rt A), n_Ov (rt A), En_eq, bv, mv_nb hA hd]
        have c := mul_nonneg (by positivity : 0 ≤ 1 + 1 / eps) (add_nonneg (mul_nonneg (sub_nonneg.2 a.1) (sq_nonneg (x A i - x (nb P A d) j)))
          (mul_nonneg (sub_nonneg.2 a.2) (sq_nonneg (x A i + x (nb P A d) j))))
        --> c : 0 ≤ (1 + 1 / eps) * ((((tri Utot) (bv A i)) (bv (nb P A d) j) - Ub d i j - -tiny) * (x A i - x (nb P A d) j) ^ 2 + (tiny - (((tri Utot) (bv A i)) (bv (nb P A d) j) - Ub d i j)) * (x A i + x (nb P A d) j) ^ 2)
        simp only [b, B, LinearMap.sub_apply, LinearMap.smul_apply, smul_eq_mul]; /-> ⊢ x A i * (x (nb P A d) j * (tau * ((En kappa) (bv A i)) (bv (nb P A d) j) - (1 + 1 / eps) * (Ub d i j + tiny * ↑(2 * P) * ↑nB * dl d i j))) ≤ x A i * (x (nb P A d) j * (tau * ((En kappa) (bv A i)) (bv (nb P A d) j) - (1 + 1 / eps) * ((tri Utot) (bv A i)) (bv (nb P A d) j))) + … -/ linarith
      have := sum_le_sum fun d hd => sum_le_sum (this d hd)
      --> this : ∑ i_1 ∈ range (2 * P), ∑ i_2 ∈ range nB, x A i * (x (nb P A i_1) i_2 * Mk i_1 i i_2) ≤ ∑ i_1 ∈ range (2 * P), ∑ i_2 ∈ range nB, (x A i * (x (nb P A i_1) i_2 * (B (bv A i)) (bv (nb P A i_1) i_2)) + (1 + 1 / eps) * tiny / 2 * (x (nb P A i_1) i_2 ^ 2 + x A i ^ 2 - 2 * ↑(2 * P) * ↑nB * x A i * (dl i_1 i i_2 * x (nb P A i_1) i_2)))
      simp only [sum_add_distrib, sum_sub_distrib, ← mul_sum] at this
      rw [← nb_sum hA fun C => ∑ j ∈ range nB, x C j ^ 2, ← nb_sum hA fun C => ∑ j ∈ range nB, x C j * B (bv A i) (bv C j), ← ul, ← hS,
        show ∑ d ∈ range (2 * P), ∑ j ∈ range nB, dl d i j * x (nb P A d) j = x A i by simp [dl, kron, hi, P0, nb_zero hA]] at this
      --> this : x A i * ∑ i_1 ∈ range (2 * P), ∑ i_2 ∈ range nB, x (nb P A i_1) i_2 * Mk i_1 i i_2 ≤ x A i * (B (bv A i)) u + (1 + 1 / eps) * tiny / 2 * (S + ∑ x_1 ∈ range (2 * P), ∑ x_2 ∈ range nB, x A i ^ 2 - 2 * ↑(2 * P) * ↑nB * x A i * x A i)
      refine this.trans_eq ?_
      --> ⊢ x A i * (B (bv A i)) u + (1 + 1 / eps) * tiny / 2 * (S + ∑ x_1 ∈ range (2 * P), ∑ x_2 ∈ range nB, x A i ^ 2 - 2 * ↑(2 * P) * ↑nB * x A i * x A i) = …
      simp only [sum_const, card_range, nsmul_eq_mul, LinearMap.flip_apply]; /-> ⊢ x A i * (B (bv A i)) u + (1 + 1 / eps) * tiny / 2 * (S + ↑(2 * P) * (↑nB * x A i ^ 2) - 2 * ↑(2 * P) * ↑nB * x A i * x A i) = x A i * (B (bv A i)) u + … -/ ring
    refine (sum_le_sum fun A hA => sum_le_sum (key A hA)).trans_eq ?_
    --> ⊢ ∑ i ∈ range (2 * P), ∑ i_1 ∈ range nB, (x i i_1 * (B.flip u) (bv i i_1) + (1 + 1 / eps) * tiny / 2 * (S - ↑(2 * P) * ↑nB * x i i_1 ^ 2)) = …
    simp only [sum_add_distrib, sum_sub_distrib, ← mul_sum, ← ul, ← hS]
    --> ⊢ (B.flip u) u + (1 + 1 / eps) * tiny / 2 * (∑ x ∈ range (2 * P), ∑ x ∈ range nB, S - ↑(2 * P) * ↑nB * S) = …
    simp only [sum_const, card_range, nsmul_eq_mul, LinearMap.flip_apply, B, LinearMap.sub_apply, LinearMap.smul_apply, smul_eq_mul]; /-> ⊢ … + (1 + 1 / eps) * tiny / 2 * (↑(2 * P) * (↑nB * S) - ↑(2 * P) * ↑nB * S) = tau * ((En kappa) u) u - (1 + 1 / eps) * ((tri Utot) u) u -/ ring
  have eU : ∀ f, ∑ A ∈ range (2 * P), tri (UU (rt A)) f f = tri Utot f f := fun f => by simp [Utot]
  simp only [sum_add_distrib (s := range (2 * P)), ← mul_sum (range (2 * P)), eU, sum_const, card_range, nsmul_eq_mul] at h1 h2
  --> h1 : ∑ x ∈ range (2 * P), ∑ y ∈ range nY, (Ov (xi (rt x) y)) u * ∑ z ∈ range nY, NN y z * (Ov (xi (rt x) z)) u + ((tri Utot) (u + w)) (u + w) ≤ (1 + 1 / eps) * ((tri Utot) u) u + (1 + eps) * ((tri Utot) w) w + theta * (↑(2 * P) * ((En kappa) w) w) + ∑ x ∈ range (2 * P), ∑ y ∈ range nY, ∑ z ∈ range nY, Nloc y z * ((Ov (xi (rt x) z)) (u + w) * (Ov (xi (rt x) y)) (u + w))
  --> h2 : (1 + eps) * ((tri Utot) w) w ≤ (1 + eps) * ((eta0 + ↑(2 * P) * (trc + floor0 / kappa)) * ((En kappa) w) w)
  have h6 : tau * En kappa (u + w) (u + w) = tau * (En kappa u u + En kappa w w) := by simp [En_comm kappa w u, uw]
  have h7 : 0 ≤ 8 * hdy * (2 * P : ℕ) * kappa * Ov (u + w) (u + w) := mul_nonneg (by positivity) (Ov_nonneg _)
  rw [En_eq] at h6; unfold tau at h3 h5 h6
  --> h3 : … ≤ (1 - 8 * hdy * ↑(2 * P)) * ((En kappa) w) w
  --> h5 : … ≤ (1 - 8 * hdy * ↑(2 * P)) * ((En kappa) u) u - (1 + 1 / eps) * ((tri Utot) u) u
  --> h6 : (1 - 8 * hdy * ↑(2 * P)) * ((Kin (u + w)) (u + w) + kappa * (Ov (u + w)) (u + w)) = (1 - 8 * hdy * ↑(2 * P)) * …
  linarith
end

/-! ## The piece's many-electron operator -/
section
open Numerics

def Folds (n : ℕ) : Prop := (∀ u < npr n, up u < n ∧ uq u < n) ∧ ∀ p < n, ∀ q < n, fld n p q = 1

lemma Folds.sum {n} (h : Folds n) (G : ℕ → ℕ → ℝ) :
    ∑ p ∈ range n, ∑ q ∈ range n, G p q = ∑ u ∈ range (npr n), pw u * (G (up u) (uq u) + G (uq u) (up u)) := by
  trans ∑ p ∈ range n, ∑ q ∈ range n, fld n p q * G p q
  --> ⊢ ∑ p ∈ range n, ∑ q ∈ range n, G p q = ∑ p ∈ range n, ∑ q ∈ range n, fld n p q * G p q
  · exact sum_congr rfl fun p hp => sum_congr rfl fun q hq => by rw [h.2 p (mem_range.1 hp) q (mem_range.1 hq), one_mul]
  --> ⊢ ∑ p ∈ range n, ∑ q ∈ range n, fld n p q * G p q = …
  simp only [fld, sum_mul, sum_comm (s := range n) (t := range (npr n))]
  --> ⊢ ∑ y ∈ range (npr n), ∑ x ∈ range n, ∑ x_1 ∈ range n, pw y * ↑((if up y = x ∧ uq y = x_1 then 1 else 0) + if uq y = x ∧ up y = x_1 then 1 else 0) * G x x_1 = …
  refine sum_congr rfl fun u hu => ?_
  --> u : ℕ;  hu : u ∈ range (npr n)
  --> ⊢ ∑ x ∈ range n, ∑ x_1 ∈ range n, pw u * ↑((if up u = x ∧ uq u = x_1 then 1 else 0) + if uq u = x ∧ up u = x_1 then 1 else 0) * G x x_1 = …
  obtain ⟨a, b⟩ := h.1 u (mem_range.1 hu)
  --> a : up u < n;  b : uq u < n
  simp [mul_add, add_mul, sum_add_distrib, ite_and, a, b]

def zs (z : ℕ → ℕ → ℝ) (s u : ℕ) : ℝ := z (up u) (uq u) + sgn s * z (uq u) (up u)
lemma sgn01 : sgn 0 = 1 ∧ sgn 1 = -1 := by norm_num [sgn]

lemma Folds.lin {n} (h : Folds n) {s} {M : ℕ → ℕ → ℝ} (hM : ∀ p q, M q p = sgn s * M p q) (z) :
    ∑ u ∈ range (npr n), pw u * M (up u) (uq u) * zs z s u = ∑ p ∈ range n, ∑ q ∈ range n, M p q * z p q := by
  rw [h.sum]; /-> ⊢ … = ∑ u ∈ range (npr n), pw u * (M (up u) (uq u) * z (up u) (uq u) + M (uq u) (up u) * z (uq u) (up u)) -/ exact sum_congr rfl fun u _ => by rw [hM (up u), zs]; /-> u : ℕ;  x✝ : u ∈ range (npr n)  ⊢ pw u * M (up u) (uq u) * (z (up u) (uq u) + sgn s * z (uq u) (up u)) = pw u * (M (up u) (uq u) * z (up u) (uq u) + sgn s * M (up u) (uq u) * z (uq u) (up u)) -/ ring

def folded (M : ℕ → ℕ → ℕ → ℕ → ℝ) (s u v : ℕ) : ℝ := pw u * pw v / 2 * (M (up u) (uq u) (up v) (uq v) + M (uq u) (up u) (uq v) (up v)
  + sgn s * (M (up u) (uq u) (uq v) (up v) + M (uq u) (up u) (up v) (uq v))) - padq s u v

lemma Folds.quad {n} (h : Folds n) (M z) : Q4 n (fun p q r s => M p q r s + M q p s r) z =
    ∑ s ∈ range 2, ∑ u ∈ range (npr n), ∑ v ∈ range (npr n), zs z s u * folded M s u v * zs z s v := by
  rw [Q4, h.sum]; simp only [h.sum, sum_range_succ _ 1, sum_range_one, mul_sum, ← sum_add_distrib]
  refine sum_congr rfl fun u _ => sum_congr rfl fun v _ => ?_
  --> u : ℕ;  x✝¹ : u ∈ range (npr n);  v : ℕ;  x✝ : v ∈ range (npr n)  ⊢ (long)
  have a : padq 0 u v = 0 := by simp [padq]
  have b : zs z 1 u * padq 1 u v * zs z 1 v = 0 := by unfold padq; /-> ⊢ (zs z 1 u * if 1 = 1 ∧ up u = uq u then kron u v else 0) * zs z 1 v = 0 -/ split_ifs with k <;> simp [zs, sgn01, k]
  simp only [folded, zs, sgn01, a] at b ⊢; /-> b : (z (up u) (uq u) + -1 * z (uq u) (up u)) * padq 1 u v * (z (up v) (uq v) + -1 * z (uq v) (up v)) = 0  ⊢ (long) -/ linear_combination b

variable (g : Rot)
def eD (p : ℕ) : V := cv g (cB (oD + p))
def eG (p : ℕ) : V := cv g (cB (oG + p))
def Kv : Space := !₂[kv 1, kv 2, kv 3]
/-- The inverse of the atom's share of the short-range repulsion. -/
def YA (z : Space × Space) : ℝ := Yf (‖z.2 - z.1‖ ^ 2) * ∑ d ∈ range (2 * P), exp (inner ℝ (g (rt d Kv - Kv)) (z.1 + z.2))
def QG (u : ℕ) : Gau := (CG (dprim (up u))).mul (CG (dprim (uq u)))
def dens (u : ℕ) (x : Space) : ℝ := chi g (dprim (up u)) x * chi g (dprim (uq u)) x

variable (F : Facts)
include F

lemma YA_ge (z) : Yf 0 ≤ YA g z := by
  refine (Y_mono F (sq_nonneg _)).trans (le_mul_of_one_le_right (Y_pos F (sq_nonneg _)).le ?_)
  --> ⊢ 1 ≤ ∑ d ∈ range (2 * P), rexp (inner ℝ (g ((rt d) Kv - Kv)) (z.1 + z.2))
  refine le_trans ?_ (single_le_sum (fun _ _ => (exp_pos _).le) (mem_range.2 (Nat.mul_pos two_pos (fact0 F).1)))
  --> ⊢ 1 ≤ rexp (inner ℝ (g ((rt 0) Kv - Kv)) (z.1 + z.2))
  have : rt 0 Kv = Kv := by simp [rt, rot_eq, ang, sgn, Kv]
  simp [this]
lemma YA_pos (z) : 0 < YA g z := (Y_pos F le_rfl).trans_le (YA_ge g F z)
lemma YA_bd : Bd fun z => (YA g z)⁻¹ := ⟨by unfold YA Yf; fun_prop, (Yf 0)⁻¹, fun z => by
  --> ⊢ |(fun z => (YA g z)⁻¹) z| ≤ (Yf 0)⁻¹
  rw [abs_of_pos (inv_pos.2 (YA_pos g F z))]; /-> ⊢ (YA g z)⁻¹ ≤ (Yf 0)⁻¹ -/ exact inv_anti₀ (Y_pos F le_rfl) (YA_ge g F z)⟩

lemma YA_sum (z) : ∑ A ∈ range (2 * P), (YA (rt A) z)⁻¹ = 1 / Yf (‖z.2 - z.1‖ ^ 2) := by
  have hS : 0 < ∑ B ∈ range (2 * P), exp (inner ℝ (rt B Kv) (z.1 + z.2)) :=
    sum_pos (fun _ _ => exp_pos _) ⟨0, mem_range.2 (Nat.mul_pos two_pos (fact0 F).1)⟩
  rw [← div_self hS.ne', sum_div, sum_div]; refine sum_congr rfl fun A hA => ?_
  --> A : ℕ;  hA : A ∈ range (2 * P)
  --> ⊢ (YA (rt A) z)⁻¹ = (rexp (inner ℝ ((rt A) Kv) (z.1 + z.2)) / ∑ B ∈ range (2 * P), rexp (inner ℝ ((rt B) Kv) (z.1 + z.2))) / Yf (‖z.2 - z.1‖ ^ 2)
  rw [nb_sum (mem_range.1 hA), div_div, ← inv_div, mul_comm, mul_div_assoc, sum_div, YA]; congr 2
  --> ⊢ ∑ d ∈ range (2 * P), rexp (inner ℝ ((rt A) ((rt d) Kv - Kv)) (z.1 + z.2)) = ∑ i ∈ range (2 * P), rexp (inner ℝ ((rt (nb P A i)) Kv) (z.1 + z.2)) / …
  refine sum_congr rfl fun d hd => ?_
  --> d : ℕ;  hd : d ∈ range (2 * P)  ⊢ … = rexp (inner ℝ ((rt (nb P A d)) Kv) (z.1 + z.2)) / …
  rw [map_sub, inner_sub_left, Real.exp_sub, rt, rt, rt, rot_nb (mem_range.1 hA) (mem_range.1 hd)]

lemma n_Yint {u v} (hu : u < npr n0) (hv : v < npr n0) : HI (fun z => YA g z * (dens g u z.1 * dens g v z.2)) (Yint u v) := by
  let K := fun d => rt d Kv - Kv
  have eq : ∀ u c, qg u c = (QG u).d c := fun u c => by simp only [qg, n_cg, n_mul, QG]
  have et : ∀ d, Numerics.tilt d 1 = K d 0 ∧ Numerics.tilt d 2 = K d 1 ∧ Numerics.tilt d 3 = K d 2 := fun d => ⟨rfl, rfl, rfl⟩
  have ed : ∀ u d x, qw u d * (((QG u).tilt (K d)).mv g).f x = dens g u x * exp (inner ℝ (g (K d)) x) := fun u d x => by
    --> hu : u✝ < npr n0;  d : ℕ;  x : Space
    --> ⊢ qw u d * (Gau.mv g ((QG u).tilt (K d))).f x = dens g u x * rexp (inner ℝ (g (K d)) x)
    simp only [dens, chi, Gau.v_fn, Gau.f_mul, mv_ov, mv_mul, qw, n_cg, n_ov, mul_assoc, ← Gau.f_tilt, et, eq]
    rw [← QG]; congr 2
    --> ⊢ rexp ((K d).ofLp 0 * (QG u).d 1 + (K d).ofLp 1 * (QG u).d 2 + (K d).ofLp 2 * (QG u).d 3 + (QG u).d 0 / 4 * d2 ((K d).ofLp 0) ((K d).ofLp 1) ((K d).ofLp 2)) = (Gau.mv g (QG u)).gain (g (K d))
    · simp only [Gau.gain, Gau.mv, LinearIsometry.inner_map_map, LinearIsometry.norm_map]
      --> ⊢ … = rexp (inner ℝ (K d) (QG u).c + (QG u).s / 4 * ‖K d‖ ^ 2)
      rw [inner3, nsq]; /-> ⊢ … = rexp ((K d).ofLp 0 * (QG u).c.ofLp 0 + (K d).ofLp 1 * (QG u).c.ofLp 1 + (K d).ofLp 2 * (QG u).c.ofLp 2 + (QG u).s / 4 * ((K d).ofLp 0 ^ 2 + (K d).ofLp 1 ^ 2 + (K d).ofLp 2 ^ 2)) -/ simp [Gau.d, d2, sq]
    --> ⊢ (Gau.mv g ((QG u).tilt (K d))).f x = ((Gau.mv g (QG u)).tilt (g (K d))).f x
    · simp [Gau.tilt, Gau.mv]
  have hd : ∀ k ∈ range nYt, 0 < 1 + yraw k 1 * ((QG u).s + (QG v).s) := fun k hk => by
    --> k : ℕ;  hk : k ∈ range nYt  ⊢ 0 < 1 + yraw k 1 * ((QG u).s + (QG v).s)
    have a := (fact17 F).1 k (mem_range.1 hk) u hu; have b := (fact17 F).1 k (mem_range.1 hk) v hv
    --> a : 0 < 1 + yraw k 1 * (2 * qg u 0);  b : 0 < 1 + yraw k 1 * (2 * qg v 0)
    simp only [eq, Gau.d, if_true] at a b; /-> a : 0 < 1 + yraw k 1 * (2 * (QG u).s);  b : 0 < 1 + yraw k 1 * (2 * (QG v).s) -/ linarith
  refine (HI.sum (range (2 * P)) fun d _ => (HI.sum (range nYt) fun k hk =>
    (gem2 (((QG u).tilt (K d)).mv g) (((QG v).tilt (K d)).mv g) (hd k hk)).mul (yraw k 0)).mul (qw u d * qw v d)).congr (fun z => ?_) ?_
  --> z : Space × Space
  --> ⊢ ∑ i ∈ range (2 * P), qw u i * qw v i * ∑ i_1 ∈ range nYt, yraw i_1 0 * ((Gau.mv g ((QG u).tilt (K i))).f z.1 * ((Gau.mv g ((QG v).tilt (K i))).f z.2 * rexp (-yraw i_1 1 * ‖z.2 - z.1‖ ^ 2))) = …
  · rw [YA, mul_sum, sum_mul]; refine sum_congr rfl fun d _ => ?_
    --> d : ℕ;  x✝ : d ∈ range (2 * P)
    --> ⊢ qw u d * qw v d * ∑ i ∈ range nYt, yraw i 0 * ((Gau.mv g ((QG u).tilt (K d))).f z.1 * ((Gau.mv g ((QG v).tilt (K d))).f z.2 * rexp (-yraw i 1 * ‖z.2 - z.1‖ ^ 2))) = Yf (‖z.2 - z.1‖ ^ 2) * rexp (inner ℝ (g ((rt d) Kv - Kv)) (z.1 + z.2)) * (dens g u z.1 * dens g v z.2)
    rw [Yf, mul_sum, sum_mul, sum_mul]; refine sum_congr rfl fun k _ => ?_
    --> k : ℕ;  x✝ : k ∈ range nYt
    --> ⊢ qw u d * qw v d * (yraw k 0 * (… * (… * rexp (-yraw k 1 * ‖z.2 - z.1‖ ^ 2)))) = yraw k 0 * rexp (-yraw k 1 * ‖z.2 - z.1‖ ^ 2) * … * (dens g u z.1 * dens g v z.2)
    rw [inner_add_right, Real.exp_add]
    --> ⊢ … = … * (rexp (inner ℝ (g ((rt d) Kv - Kv)) z.1) * rexp (inner ℝ (g ((rt d) Kv - Kv)) z.2)) * (dens g u z.1 * dens g v z.2)
    linear_combination yraw k 0 * exp (-yraw k 1 * ‖z.2 - z.1‖ ^ 2) * congrArg₂ (· * ·) (ed u d z.1) (ed v d z.2)
  --> ⊢ ∑ i ∈ range (2 * P), qw u i * qw v i * ∑ i_1 ∈ range nYt, yraw i_1 0 * gem (yraw i_1 1) ((Gau.mv g ((QG u).tilt (K i))).s + (Gau.mv g ((QG v).tilt (K i))).s) (‖(Gau.mv g ((QG u).tilt (K i))).c - (Gau.mv g ((QG v).tilt (K i))).c‖ ^ 2) = Yint u v
  · refine sum_congr rfl fun d _ => ?_
    --> d : ℕ;  x✝ : d ∈ range (2 * P)  ⊢ (long)
    congr 1; refine sum_congr rfl fun k _ => ?_
    --> k : ℕ;  x✝ : k ∈ range nYt  ⊢ (long)
    rw [mv_dist, ← n_d2, gem, ← mul_assoc, mul_one_div]; simp only [qc, eq, et]; rfl

lemma n_Ysym {p q r s} (hp : p < n0) (hq : q < n0) (hr : r < n0) (hs : s < n0) :
    HI (fun z => YA g z * ((chi g (dprim p) z.1 * chi g (dprim r) z.1) * (chi g (dprim q) z.2 * chi g (dprim s) z.2))) (Yint (tix p r) (tix q s)) := by
  obtain ⟨a, b⟩ := (fact17 F).2 p hp r hr; obtain ⟨c, d⟩ := (fact17 F).2 q hq s hs
  --> a : tix p r < npr n0;  b : up (tix p r) = p ∧ uq (tix p r) = r ∨ up (tix p r) = r ∧ uq (tix p r) = p
  --> c : tix q s < npr n0;  d : up (tix q s) = q ∧ uq (tix q s) = s ∨ up (tix q s) = s ∧ uq (tix q s) = q
  refine (n_Yint g F a c).congr (fun z => ?_) rfl
  --> z : Space × Space  ⊢ YA g z * (dens g (tix p r) z.1 * dens g (tix q s) z.2) = …
  rcases b with b | b <;> rcases d with d | d <;> simp only [dens, b.1, b.2, d.1, d.2] <;> ring

omit F in
lemma Yint_comm (u v) : Yint u v = Yint v u := by
  simp only [Yint, add_comm (qg u 0), mul_comm (qw u _), d2, ← sq, sub_sq_comm (qc u _ _)]

lemma prim_eq {r} (hr : r < n0) : chi g (dprim r) = ∑ p ∈ range nD, Bm nD r p • eD g p := by
  obtain ⟨-, -, le, hp⟩ := fact7 F
  --> le : n0 ≤ nD;  hp : ∀ p < n0, dprim p < nC
  have inv : ∀ k ≤ nD, ∀ c, ∑ p ∈ range nD, Bm k r p * Cm k p c = kron r c := by
    intro k; induction k with
    --> ⊢ 0 ≤ nD → ∀ (c : ℕ), ∑ p ∈ range nD, Bm 0 r p * Cm 0 p c = kron r c
    | zero => intro _ c; unfold Bm Cm; /-> a✝ : 0 ≤ nD;  c : ℕ  ⊢ (∑ x ∈ range nD, (if 0 = 0 then kron r x else Bm (0 - 1) r x + Bm (0 - 1) r (0 - 1) / lif (0 - 1) (0 - 1) * (kron (0 - 1) x - lif (0 - 1) x)) * if 0 = 0 then kron x c else if x = 0 - 1 then ∑ j ∈ range nD, lif x j * Cm (0 - 1) j c else Cm (0 - 1) x c) = kron r c -/ simp [kron.eq_1 r, hr.trans_le le]
    | succ k ih =>
      --> k : ℕ;  ih : k ≤ nD → ∀ (c : ℕ), ∑ p ∈ range nD, Bm k r p * Cm k p c = kron r c
      --> ⊢ k + 1 ≤ nD → ∀ (c : ℕ), ∑ p ∈ range nD, Bm (k + 1) r p * Cm (k + 1) p c = kron r c
      intro (hk : k < nD) c
      --> hk : k < nD;  c : ℕ
      have l := fact10 F k hk
      --> l : lif k k ≠ 0
      rw [← ih hk.le]
      --> ⊢ ∑ p ∈ range nD, Bm (k + 1) r p * Cm (k + 1) p c = ∑ p ∈ range nD, Bm k r p * Cm k p c
      set S := ∑ j ∈ range nD, lif k j * Cm k j c with hS
      have : ∀ p, Bm (k + 1) r p * Cm (k + 1) p c = Bm k r p * Cm k p c + Bm k r k / lif k k * (kron k p * S - lif k p * Cm k p c) := fun p => by
        --> p : ℕ
        --> ⊢ Bm (k + 1) r p * Cm (k + 1) p c = Bm k r p * Cm k p c + Bm k r k / lif k k * (kron k p * S - lif k p * Cm k p c)
        rw [Bm, Cm]; by_cases e : p = k
        --> e : p = k
        --> ⊢ ((if k + 1 = 0 then kron r p else Bm (k + 1 - 1) r p + Bm (k + 1 - 1) r (k + 1 - 1) / lif (k + 1 - 1) (k + 1 - 1) * (kron (k + 1 - 1) p - lif (k + 1 - 1) p)) * if k + 1 = 0 then kron p c else if p = k + 1 - 1 then ∑ j ∈ range nD, lif p j * Cm (k + 1 - 1) j c else Cm (k + 1 - 1) p c) = …
        · simp [e, kron, ← hS]; field_simp; /-> ⊢ Bm k r k * (lif k k + (1 - lif k k)) * S = Bm k r k * (lif k k * Cm k k c + (S - lif k k * Cm k k c)) -/ ring
        --> e : ¬p = k
        --> ⊢ ((if k + 1 = 0 then kron r p else Bm (k + 1 - 1) r p + Bm (k + 1 - 1) r (k + 1 - 1) / lif (k + 1 - 1) (k + 1 - 1) * (kron (k + 1 - 1) p - lif (k + 1 - 1) p)) * if k + 1 = 0 then kron p c else if p = k + 1 - 1 then ∑ j ∈ range nD, lif p j * Cm (k + 1 - 1) j c else Cm (k + 1 - 1) p c) = …
        · simp [e, kron, Ne.symm e]; /-> ⊢ (Bm k r p + -(Bm k r k / lif k k * lif k p)) * Cm k p c = Bm k r p * Cm k p c + -(Bm k r k / lif k k * (lif k p * Cm k p c)) -/ ring
      simp only [this, sum_add_distrib, ← mul_sum, sum_sub_distrib, ← hS]; /-> ⊢ ∑ x ∈ range nD, Bm k r x * Cm k x c + Bm k r k / lif k k * (∑ x ∈ range nD, kron k x * S - S) = ∑ x ∈ range nD, Bm k r x * Cm k x c -/ simp [kron, hk]
  have e : ∀ p ∈ range nD, Bm nD r p • eD g p = ∑ c ∈ range nD, (Bm nD r p * Cm nD p c) • cv g (bas c) := fun p hp => by
    --> p : ℕ;  hp : p ∈ range nD
    --> ⊢ Bm nD r p • eD g p = ∑ c ∈ range nD, (Bm nD r p * Cm nD p c) • cv g (bas c)
    have a : ¬oD + p < oG := by unfold oD; /-> ⊢ ¬oG + nG + p < oG -/ omega
    simp [eD, cv, cB, a, oW, mem_range.1 hp, sum_smul, smul_sum, mul_smul]; /-> ⊢ ∑ x ∈ range nC, ∑ x_1 ∈ range nD, Bm nD r p • Cm nD p x_1 • bas x_1 x • chi g x = ∑ c ∈ range nD, ∑ x ∈ range nC, Bm nD r p • Cm nD p c • bas c x • chi g x -/ exact sum_comm
  rw [sum_congr rfl e, sum_comm]; simp only [← sum_smul, inv nD le_rfl]
  --> ⊢ chi g (dprim r) = ∑ x ∈ range nD, kron r x • cv g (bas x)
  simp only [kron, ite_smul, one_smul, zero_smul, sum_ite_eq, mem_range, hr.trans_le le, if_true]
  --> ⊢ chi g (dprim r) = cv g (bas r)
  simp [kron, cv, bas, hr, hp r hr]

lemma n_YL {s a} (h : a < lrank s) (v) : YL s v a = ∑ u ∈ range (npr n0), L1 s a u * YS s v u := by
  obtain ⟨h1, h2⟩ := fact28 F
  --> h1 : ∀ u < npr n0, tix (up u) (uq u) = u ∧ tix (uq u) (up u) = u ∧ (∑ o ∈ range (lrank 3), ∑ j ∈ range 4, if lmem o j = u then lwt o j else 0) = 1
  --> h2 : ∀ o < lrank 3, ∀ j < 4, lmem o j < npr n0 ∧ orbit (lmem o j) = o
  trans ∑ u ∈ range (npr n0), (∑ o ∈ range (lrank 3), ∑ j ∈ range 4, if lmem o j = u then lwt o j else 0) * (L1 s a u * YS s v u)
  swap; /-> ⊢ ∑ u ∈ range (npr n0), (∑ o ∈ range (lrank 3), ∑ j ∈ range 4, if lmem o j = u then lwt o j else 0) * (L1 s a u * YS s v u) = … -/ exact sum_congr rfl fun u hu => by rw [(h1 u (mem_range.1 hu)).2.2, one_mul]
  --> ⊢ YL s v a = ∑ u ∈ range (npr n0), (∑ o ∈ range (lrank 3), ∑ j ∈ range 4, if lmem o j = u then lwt o j else 0) * (L1 s a u * YS s v u)
  simp only [sum_mul]; rw [YL, if_pos h, sum_comm]; refine sum_congr rfl fun o ho => ?_
  --> o : ℕ;  ho : o ∈ range (lrank 3)
  --> ⊢ lraw (lstart s a + o) * YO s (lblock s a) v o = ∑ x ∈ range (npr n0), ∑ i ∈ range 4, (if lmem o i = x then lwt o i else 0) * (L1 s a x * YS s v x)
  rw [YO, mul_sum, sum_comm]; refine sum_congr rfl fun j hj => ?_
  --> j : ℕ;  hj : j ∈ range 4
  --> ⊢ lraw (lstart s a + o) * (lwt o j * (Lsg s (lblock s a) (lmem o j) * YS s v (lmem o j))) = ∑ x ∈ range (npr n0), (if lmem o j = x then lwt o j else 0) * (L1 s a x * YS s v x)
  obtain ⟨p, q⟩ := h2 o (mem_range.1 ho) j (mem_range.1 hj)
  --> p : lmem o j < npr n0;  q : orbit (lmem o j) = o
  simp only [ite_mul, zero_mul, sum_ite_eq, mem_range, p, if_true, L1, Lm, L0, (h1 _ p).1, (h1 _ p).2.1, q, Lsg]; ring

lemma pair_le (Ψ : Pair) : Q4 nD (fun p q r s => VD p q r s + VD q p s r) (fun p q => Ψ.z (eD g p) (eD g q)) ≤
    ∫ z, (YA g z)⁻¹ * (Ψ.f z * Ψ.f z) := by
  have f0 : Folds n0 := fact12 F
  have fD : Folds nD := fact13 F
  set z := fun p q => Ψ.z (eD g p) (eD g q)
  --> ⊢ Q4 nD (fun p q r s => VD p q r s + VD q p s r) z ≤ ∫ (z : Space × Space), (YA g z)⁻¹ * (Ψ.f z * Ψ.f z)
  let y := fun p q => Ψ.z (chi g (dprim p)) (chi g (dprim q))
  have sy : ∀ s a p q, Lm s a q p = sgn s * Lm s a p q := fun s a p q => by
    --> s a p q : ℕ  ⊢ Lm s a q p = sgn s * Lm s a p q
    simp only [Lm, n_sgn]; /-> ⊢ L0 s a q p + sgn s * L0 s a p q = sgn s * (L0 s a p q + sgn s * L0 s a q p) -/ rcases sgn_cases s with h | h <;> rw [h] <;> ring
  have e : ∀ s a, ∑ u ∈ range (npr nD), L4 s u a * zs z s u = ∑ u ∈ range (npr n0), L1 s a u * zs y s u := fun s a => by
    --> s a : ℕ  ⊢ ∑ u ∈ range (npr nD), L4 s u a * zs z s u = ∑ u ∈ range (npr n0), L1 s a u * zs y s u
    refine (fD.lin (M := fun r t => ∑ p ∈ range n0, Bm nD p r * L3 s a t p) (fun r t => ?_) z).trans (Eq.trans ?_ (f0.lin (sy s a) y).symm)
    --> r t : ℕ  ⊢ ∑ p ∈ range n0, Bm nD p t * L3 s a r p = sgn s * ∑ p ∈ range n0, Bm nD p r * L3 s a t p
    · simp only [L3, Numerics.L2, mul_sum]; rw [sum_comm]
      --> ⊢ ∑ y ∈ range n0, ∑ x ∈ range n0, Bm nD x t * (Bm nD y r * Lm s a x y) = ∑ x ∈ range n0, ∑ i ∈ range n0, sgn s * (Bm nD x r * (Bm nD i t * Lm s a x i))
      exact sum_congr rfl fun p _ => sum_congr rfl fun q _ => by rw [sy s a p q]; /-> p : ℕ;  x✝¹ : p ∈ range n0;  q : ℕ;  x✝ : q ∈ range n0  ⊢ Bm nD q t * (Bm nD p r * (sgn s * Lm s a p q)) = sgn s * (Bm nD p r * (Bm nD q t * Lm s a p q)) -/ ring
    --> ⊢ ∑ p ∈ range nD, ∑ q ∈ range nD, (∑ p_1 ∈ range n0, Bm nD p_1 p * L3 s a q p_1) * z p q = ∑ p ∈ range n0, ∑ q ∈ range n0, Lm s a p q * y p q
    · simp only [L3, Numerics.L2, mul_sum, sum_mul, sum_comm (s := range nD) (t := range n0)]
      --> ⊢ ∑ x ∈ range n0, ∑ y ∈ range n0, ∑ x_1 ∈ range nD, ∑ x_2 ∈ range nD, Bm nD x x_1 * (Bm nD y x_2 * Lm s a x y) * z x_1 x_2 = …
      refine sum_congr rfl fun p hp => sum_congr rfl fun q hq => ?_
      --> p : ℕ;  hp : p ∈ range n0;  q : ℕ;  hq : q ∈ range n0
      --> ⊢ ∑ x ∈ range nD, ∑ x_1 ∈ range nD, Bm nD p x * (Bm nD q x_1 * Lm s a p q) * z x x_1 = Lm s a p q * y p q
      simp only [y, z, prim_eq g F (mem_range.1 hp), prim_eq g F (mem_range.1 hq), bil_sum, mul_sum]
      --> ⊢ ∑ x ∈ range nD, ∑ x_1 ∈ range nD, … * (Ψ.z (eD g x)) (eD g x_1) = ∑ x ∈ range nD, ∑ i ∈ range nD, Lm s a p q * (Bm nD p x * (Bm nD q i * (Ψ.z (eD g x)) (eD g i)))
      exact sum_congr rfl fun _ _ => sum_congr rfl fun _ _ => by ring
  have h1 : ∀ s < 2, ∃ t : ℕ → ℝ, ∑ u ∈ range (npr nD), ∑ v ∈ range (npr nD), zs z s u * folded VD s u v * zs z s v ≤
      2 * ∑ u ∈ range (npr n0), t u * zs y s u - ∑ u ∈ range (npr n0), ∑ v ∈ range (npr n0), t u * (t v * YS s v u) := fun s hs => by
    --> s : ℕ;  hs : s < 2
    --> ⊢ ∃ t, ∑ u ∈ range (npr nD), ∑ v ∈ range (npr nD), zs z s u * folded VD s u v * zs z s v ≤ 2 * ∑ u ∈ range (npr n0), t u * zs y s u - ∑ u ∈ range (npr n0), ∑ v ∈ range (npr n0), t u * (t v * YS s v u)
    obtain ⟨t, h⟩ := bessel (n := npr n0) (m := lrank s) (L := L1 s) (G := fun u v => YS s v u) (fun x => (fact18 F s hs x).trans_eq
      (sum_congr rfl fun a ha => by simp only [n_YL F (mem_range.1 ha), kron])) (zs y s)
    --> t : ℕ → ℝ
    --> h : ∑ a ∈ range (lrank s), (∑ u ∈ range (npr n0), L1 s a u * zs y s u) * ∑ u ∈ range (npr n0), L1 s a u * zs y s u ≤ 2 * ∑ u ∈ range (npr n0), t u * zs y s u - ∑ u ∈ range (npr n0), ∑ v ∈ range (npr n0), t u * (t v * YS s v u)
    refine ⟨t, le_trans ?_ h⟩
    --> ⊢ … ≤ ∑ a ∈ range (lrank s), (∑ u ∈ range (npr n0), L1 s a u * zs y s u) * ∑ u ∈ range (npr n0), L1 s a u * zs y s u
    simp only [← e]; rw [← gram_sum _ _ fun a u => L4 s u a]
    --> ⊢ … ≤ ∑ u ∈ range (npr nD), ∑ v ∈ range (npr nD), (zs z s u * ∑ a ∈ range (lrank s), L4 s u a * L4 s v a) * zs z s v
    have a := fact19 F s hs (zs z s)
    have b := sum_comm (s := range (npr nD)) (t := range (npr nD)) (f := fun u v => if v < u then zs z s u * Lgram s u v * zs z s v else 0)
    --> b : (∑ x ∈ range (npr nD), ∑ y ∈ range (npr nD), if y < x then zs z s x * Lgram s x y * zs z s y else 0) = ∑ y ∈ range (npr nD), ∑ x ∈ range (npr nD), if y < x then zs z s x * Lgram s x y * zs z s y else 0
    rw [← sub_nonneg]; refine (add_nonneg a (sub_nonneg.2 b.le)).trans_eq ?_
    simp only [← Lgram.eq_1]; simp only [mul_sum, ← sum_add_distrib, ← sum_sub_distrib]
    refine sum_congr rfl fun u _ => sum_congr rfl fun v _ => ?_
    --> u : ℕ;  x✝¹ : u ∈ range (npr nD);  v : ℕ;  x✝ : v ∈ range (npr nD)
    --> ⊢ zs z s u * ((if v < u then 2 * Lgram s u v else if v = u then Lgram s u v else 0) - WD s u v) * zs z s v + ((if u < v then zs z s v * Lgram s v u * zs z s u else 0) - if v < u then zs z s u * Lgram s u v * zs z s v else 0) = zs z s u * Lgram s u v * zs z s v - …
    rw [show Lgram s v u = Lgram s u v by simp only [Lgram, mul_comm], show WD s u v = folded VD s u v from rfl]
    --> ⊢ zs z s u * (… - folded VD s u v) * zs z s v + ((if u < v then zs z s v * Lgram s u v * zs z s u else 0) - …) = …
    split_ifs <;> first | omega | ring
  obtain ⟨t0, a⟩ := h1 0 two_pos; obtain ⟨t1, b⟩ := h1 1 one_lt_two
  --> t0 : ℕ → ℝ
  --> a : ∑ u ∈ range (npr nD), ∑ v ∈ range (npr nD), zs z 0 u * folded VD 0 u v * zs z 0 v ≤ 2 * ∑ u ∈ range (npr n0), t0 u * zs y 0 u - ∑ u ∈ range (npr n0), ∑ v ∈ range (npr n0), t0 u * (t0 v * YS 0 v u)
  --> t1 : ℕ → ℝ
  --> b : ∑ u ∈ range (npr nD), ∑ v ∈ range (npr nD), zs z 1 u * folded VD 1 u v * zs z 1 v ≤ 2 * ∑ u ∈ range (npr n0), t1 u * zs y 1 u - ∑ u ∈ range (npr n0), ∑ v ∈ range (npr n0), t1 u * (t1 v * YS 1 v u)
  let p := fun a : ℕ × Bool => if a.2 then up a.1 else uq a.1
  let q := fun a : ℕ × Bool => if a.2 then uq a.1 else up a.1
  have lt : ∀ a ∈ range (npr n0) ×ˢ (univ : Finset Bool), p a < n0 ∧ q a < n0 := fun a ha => by
    --> a : ℕ × Bool;  ha : a ∈ range (npr n0) ×ˢ univ  ⊢ p a < n0 ∧ q a < n0
    have := f0.1 a.1 (by simpa using ha); simp only [p, q]; /-> this : up a.1 < n0 ∧ uq a.1 < n0  ⊢ (if a.2 = true then up a.1 else uq a.1) < n0 ∧ (if a.2 = true then uq a.1 else up a.1) < n0 -/ split_ifs <;> tauto
  have c := Ψ.bazley (YA_pos g F) (YA_bd g F) _ (fun a => if a.2 then t0 a.1 + t1 a.1 else t0 a.1 - t1 a.1)
    (fun a => chi g (dprim (p a))) (fun a => chi g (dprim (q a))) _ fun a ha b hb => n_Ysym g F (lt a ha).1 (lt a ha).2 (lt b hb).1 (lt b hb).2
  rw [fD.quad, sum_range_succ _ 1, sum_range_one]
  --> ⊢ ∑ u ∈ range (npr nD), ∑ v ∈ range (npr nD), zs z 0 u * folded VD 0 u v * zs z 0 v + ∑ u ∈ range (npr nD), ∑ v ∈ range (npr nD), zs z 1 u * folded VD 1 u v * zs z 1 v ≤ …
  refine (add_le_add a b).trans (le_of_eq_of_le ?_ (sub_le_iff_le_add.2 c))
  have ys : ∀ u v, Ysym u v = Yint u v := fun u v => by unfold Ysym Yhalf; split_ifs; rfl; exact Yint_comm ..; /-> u v : ℕ;  h✝¹ : ¬v ≤ u;  h✝ : ¬u ≤ v  ⊢ 0 = Yint u v -/ omega
  simp only [sum_product, Fintype.sum_bool, p, q, if_true, Bool.false_eq_true, if_false, mul_sum, ← sum_add_distrib, ← sum_sub_distrib]
  refine sum_congr rfl fun u _ => ?_
  --> u : ℕ;  x✝ : u ∈ range (npr n0)  ⊢ (long)
  rw [sub_add_sub_comm, ← sum_add_distrib]; congr 1
  --> ⊢ 2 * (t0 u * zs y 0 u) + 2 * (t1 u * zs y 1 u) = 2 * ((t0 u + t1 u) * (Ψ.z (chi g (dprim (up u)))) (chi g (dprim (uq u))) + (t0 u - t1 u) * (Ψ.z (chi g (dprim (uq u)))) (chi g (dprim (up u))))
  · simp only [zs, sgn01, y]; /-> ⊢ 2 * (t0 u * (… + 1 * …)) + 2 * (t1 u * ((Ψ.z (chi g (dprim (up u)))) (chi g (dprim (uq u))) + -1 * (Ψ.z (chi g (dprim (uq u)))) (chi g (dprim (up u))))) = 2 * ((t0 u + t1 u) * (Ψ.z (chi g (dprim (up u)))) (chi g (dprim (uq u))) + (t0 u - t1 u) * (Ψ.z (chi g (dprim (uq u)))) (chi g (dprim (up u)))) -/ ring
  · refine sum_congr rfl fun v _ => ?_
    --> v : ℕ;  x✝ : v ∈ range (npr n0)
    --> ⊢ t0 u * (t0 v * YS 0 v u) + t1 u * (t1 v * YS 1 v u) = (t0 u + t1 u) * ((t0 v + t1 v) * Yint (tix (up u) (up v)) (tix (uq u) (uq v))) + (t0 u + t1 u) * ((t0 v - t1 v) * Yint (tix (up u) (uq v)) (tix (uq u) (up v))) + ((t0 u - t1 u) * ((t0 v + t1 v) * Yint (tix (uq u) (up v)) (tix (up u) (uq v))) + (t0 u - t1 u) * ((t0 v - t1 v) * Yint (tix (uq u) (uq v)) (tix (up u) (up v))))
    simp only [YS, ys, n_sgn, sgn01, Yint_comm (tix (uq u) _) (tix (up u) _)]; ring

variable {ι : Type} [Fintype ι] [DecidableEq ι] {ψ : H ι}

lemma piece_D (h : Fermi ψ) : 0 ≤ cD * ip ψ ψ + ∑ p ∈ range nD, ∑ q ∈ range nD, XD p q * r1 ψ (eD g p) (eD g q)
    + (∑ i, ∑ j ∈ univ.erase i, pe ψ fun x => (YA g (x i, x j))⁻¹) / 2 := by
  have z : ∀ w, IsSOS (zD w) := fun w => ⟨fun p q r s => ZD w (rowD p q) (rowD r s), slack 0 w, fun _ _ _ _ => rfl, fun p q => label 0 (rowD p q), Numerics.rank 0 w, fun p q => FD w (rowD p q), fun _ _ _ _ => rfl⟩
  have a := h.dqg nD (eD g) (mean 0) SD (fun _ _ => (n_SS g _ _).symm) (z 0) (z 1) (z 2) 0 0 TD (by simp [TD])
  have b := lift2 ψ (YA_bd g F) nD (eD g) VD (pair_le g F)
  --> b : 2 * ∑ p ∈ range nD, ∑ q ∈ range nD, ∑ r ∈ range nD, ∑ s ∈ range nD, VD p q r s * r2 ψ (eD g p) (eD g q) (eD g r) (eD g s) ≤ ∑ i, ∑ j ∈ univ.erase i, pe ψ fun x => (YA g (x i, x j))⁻¹
  rw [sum_range_zero] at a; unfold cD XD; unfold VD at b; linarith

def CK (k p q : ℕ) : ℝ := craw k (rowG p q)

lemma piece_G (h : Fermi ψ) : (∑ k ∈ range nK, ip (cur ψ nG (eG g) (CK k)) (cur ψ nG (eG g) (CK k))) / 2 ≤
    cG * ip ψ ψ + ∑ p ∈ range nG, ∑ q ∈ range nG, XG p q * r1 ψ (eG g p) (eG g q) := by
  have z : ∀ w, IsSOS (zG w) := fun w => ⟨fun p q r s => ZG w (rowG p q) (rowG r s), slack 1 w, fun _ _ _ _ => rfl, fun p q => label 1 (rowG p q), Numerics.rank 1 w, fun p q => Numerics.FG w (rowG p q), fun _ _ _ _ => rfl⟩
  have a := h.dqg nG (eG g) (mean 1) SG (fun _ _ => (n_SS g _ _).symm) (z 0) (z 1) (z 2) nK CK TG fun _ _ _ _ => rfl
  have b := lift2 ψ (Bd.const 0) nG (eG g) VG fun Ψ => by
    --> Ψ : Pair
    --> ⊢ (Q4 nG (fun p q r s => VG p q r s + VG q p s r) fun p q => (Ψ.z (eG g p)) (eG g q)) ≤ ∫ (z : Space × Space), 0 * (Ψ.f z * Ψ.f z)
    rw [Folds.quad (fact14 F)]; simp only [zero_mul, integral_zero]
    --> ⊢ ∑ s ∈ range 2, ∑ u ∈ range (npr nG), ∑ v ∈ range (npr nG), zs (fun p q => (Ψ.z (eG g p)) (eG g q)) s u * folded VG s u v * zs (fun p q => (Ψ.z (eG g p)) (eG g q)) s v ≤ 0
    refine sum_nonpos fun s hs => ?_
    --> s : ℕ;  hs : s ∈ range 2
    have := fact15 F s (mem_range.1 hs) (zs (fun p q => Ψ.z (eG g p) (eG g q)) s)
    simp only [mul_neg, neg_mul, sum_neg_distrib, neg_nonneg] at this; /-> this : ∑ x ∈ range (npr nG), ∑ x_1 ∈ range (npr nG), zs … s x * WG s x x_1 * zs … s x_1 ≤ 0 -/ exact this
  --> b : 2 * ∑ p ∈ range nG, ∑ q ∈ range nG, ∑ r ∈ range nG, ∑ s ∈ range nG, VG p q r s * r2 ψ (eG g p) (eG g q) (eG g r) (eG g s) ≤ ∑ i, ∑ j ∈ univ.erase i, pe ψ fun x => 0
  simp only [pe, zero_mul, integral_zero, sum_const_zero] at b
  --> b : 2 * ∑ p ∈ range nG, ∑ q ∈ range nG, ∑ r ∈ range nG, ∑ s ∈ range nG, VG p q r s * r2 ψ (eG g p) (eG g q) (eG g r) (eG g s) ≤ 0
  unfold cG XG cur; unfold VG at b; /-> b : 2 * ∑ p ∈ range nG, ∑ q ∈ range nG, ∑ r ∈ range nG, ∑ s ∈ range nG, (TG r p q s - zG 1 r p q s + 2 * (zG 2 p q r s - zG 1 s p q r) + zG 2 p q s r) * … ≤ 0  ⊢ (long) -/ linarith
end

/-! ## The long-range interaction, and the sum over pieces -/
section
open Numerics

def ChG (t l : ℕ) : Gau := ⟨max (og l 0 - wh t) 0.001, (OG l).c, lt_max_of_lt_right (by norm_num)⟩
def charge (g : Rot) (t k : ℕ) : V := ∑ l ∈ range nL, mT t k l • ((ChG t l).mv g).v
def mode (g : Rot) (k : ℕ) : V := ∑ t ∈ range nT, ww t • low (WH t) (charge g t k)
def screen (g : Rot) : V := ∑ t ∈ range nT, ww t • low (WH t) (fit g t)

lemma mode_eq (g k) : mode g k = ∑ l ∈ range nL, fc k l • ((OG l).mv g).v := by
  simp only [mode, charge, map_sum, map_smul, low_gau, smul_sum, fc, sum_smul, mul_smul]
  --> ⊢ ∑ x ∈ range nT, ∑ x_1 ∈ range nL, ww x • mT x k x_1 • ((WH x).wide (Gau.mv g (ChG x x_1))).v = ∑ l ∈ range nL, ∑ x ∈ range nT, ww x • mT x k l • (Gau.mv g (OG l)).v
  rw [sum_comm]; refine sum_congr rfl fun l _ => sum_congr rfl fun t _ => ?_
  --> l : ℕ;  x✝¹ : l ∈ range nL;  t : ℕ;  x✝ : t ∈ range nT
  --> ⊢ ww t • mT t k l • ((WH t).wide (Gau.mv g (ChG t l))).v = ww t • mT t k l • (Gau.mv g (OG l)).v
  unfold mT; split_ifs with h
  --> h : 1e-3 ≤ og l 0 - wh t
  --> ⊢ ww t • mraw t k l • ((WH t).wide (Gau.mv g (ChG t l))).v = ww t • mraw t k l • (Gau.mv g (OG l)).v
  · congr 3; refine Gau.ext ?_ rfl
    --> ⊢ ((WH t).wide (Gau.mv g (ChG t l))).s = (Gau.mv g (OG l)).s
    show wh t + max (og l 0 - wh t) 0.001 = og l 0
    rw [max_eq_left h]; /-> ⊢ wh t + (og l 0 - wh t) = og l 0 -/ ring
  --> h : ¬1e-3 ≤ og l 0 - wh t
  --> ⊢ ww t • 0 • ((WH t).wide (Gau.mv g (ChG t l))).v = ww t • 0 • (Gau.mv g (OG l)).v
  · simp

lemma xi_J (g) {q} (hq : q < nG) (x) : xi g (nU + q) x = ∑ k ∈ range nK, ∑ p ∈ range nG, CK k p q * (mode g k x * ∑ i ∈ range nGp, ge p i * chi g i x) := by
  have a : nU + q < oG := by unfold oG; /-> ⊢ nU + q < nU + nG -/ omega
  trans ∑ l ∈ range nL, ∑ i ∈ range nGp, (∑ p ∈ range nG, cl l p q * ge p i) * (((OG l).mv g).f x * chi g i x)
  --> ⊢ ↑(xi g (nU + q)) x = ∑ l ∈ range nL, ∑ i ∈ range nGp, (∑ p ∈ range nG, cl l p q * ge p i) * ((Gau.mv g (OG l)).f x * ↑(chi g i) x)
  · have b : ln (nU + q) = nL * nGp := by simp [ln, a]
    rw [xi_low g a, av, V.sum_fn, ← sum_grid, b]; refine sum_congr rfl fun k hk => ?_
    --> k : ℕ;  hk : k ∈ range (nL * nGp)
    --> ⊢ ↑(cA (nU + q) k • item g (off (nU + q) + k)) x = (∑ p ∈ range nG, cl (k / nGp) p q * ge p (k % nGp)) * ((Gau.mv g (OG (k / nGp))).f x * ↑(chi g (k % nGp)) x)
    simp [item_fn, cA, b, off, mem_range.1 hk, nt, pr, MulG]
  --> ⊢ ∑ l ∈ range nL, ∑ i ∈ range nGp, (∑ p ∈ range nG, cl l p q * ge p i) * ((Gau.mv g (OG l)).f x * ↑(chi g i) x) = …
  simp only [mode_eq, V.sum_fn, V.smul_fn, Pi.smul_apply, smul_eq_mul, Gau.v_fn, cl, sum_mul, mul_sum, CK]
  --> ⊢ ∑ x_1 ∈ range nL, ∑ x_2 ∈ range nGp, ∑ x_3 ∈ range nG, ∑ i ∈ range nK, fc i x_1 * craw i (rowG x_3 q) * ge x_3 x_2 * ((Gau.mv g (OG x_1)).f x * ↑(chi g x_2) x) = ∑ x_1 ∈ range nK, ∑ p ∈ range nG, ∑ x_2 ∈ range nGp, ∑ i ∈ range nL, craw x_1 (rowG p q) * (fc x_1 i * (Gau.mv g (OG i)).f x * (ge p x_2 * ↑(chi g x_2) x))
  simp only [sum_comm (s := range nGp) (t := range nG), sum_comm (s := range nGp) (t := range nK), sum_comm (s := range nGp) (t := range nL),
    sum_comm (s := range nL) (t := range nG), sum_comm (s := range nL) (t := range nK), sum_comm (s := range nG) (t := range nK)]
  --> ⊢ ∑ x_1 ∈ range nK, ∑ y ∈ range nG, ∑ x_2 ∈ range nL, ∑ x_3 ∈ range nGp, fc x_1 x_2 * craw x_1 (rowG y q) * ge y x_3 * ((Gau.mv g (OG x_2)).f x * ↑(chi g x_3) x) = ∑ x_1 ∈ range nK, ∑ x_2 ∈ range nG, ∑ y ∈ range nL, ∑ x_3 ∈ range nGp, craw x_1 (rowG x_2 q) * (fc x_1 y * (Gau.mv g (OG y)).f x * (ge x_2 x_3 * ↑(chi g x_3) x))
  iterate 4 refine sum_congr rfl fun _ _ => ?_
  --> x✝⁶ : x✝⁷ ∈ range nK;  x✝⁴ : x✝⁵ ∈ range nG;  x✝² : x✝³ ∈ range nL;  x✝ : x✝¹ ∈ range nGp
  --> ⊢ fc x✝⁷ x✝³ * craw x✝⁷ (rowG x✝⁵ q) * ge x✝⁵ x✝¹ * ((Gau.mv g (OG x✝³)).f x * ↑(chi g x✝¹) x) = craw x✝⁷ (rowG x✝⁵ q) * (fc x✝⁷ x✝³ * (Gau.mv g (OG x✝³)).f x * (ge x✝⁵ x✝¹ * ↑(chi g x✝¹) x))
  ring

lemma n_hartree : ∑ t ∈ range nT, ww t * Ov (∑ A ∈ range (2 * P), fit (rt A) t) (∑ A ∈ range (2 * P), fit (rt A) t) = (2 * P : ℕ) * hartree := by
  rw [hartree, mul_sum]; refine sum_congr rfl fun t _ => ?_
  --> t : ℕ;  x✝ : t ∈ range nT
  --> ⊢ … = ↑(2 * P) * (ww t * ∑ d ∈ range (2 * P), ∑ j ∈ range nH, ∑ k ∈ range nH, hraw j 0 * (hraw k 0 * Numerics.heat (fg t j 0 + fm d t k 0) (d2 (fg t j 1 - fm d t k 1) (fg t j 2 - fm d t k 2) (fg t j 3 - fm d t k 3))))
  rw [mul_left_comm, map_sum Ov, LinearMap.sum_apply]; congr 1
  --> ⊢ ∑ d ∈ range (2 * P), (Ov (fit (rt d) t)) (∑ A ∈ range (2 * P), fit (rt A) t) = ↑(2 * P) * …
  refine (sum_eq_card_nsmul fun A hA => ?_).trans (by rw [card_range, nsmul_eq_mul])
  --> A : ℕ;  hA : A ∈ range (2 * P)  ⊢ (Ov (fit (rt A) t)) (∑ A ∈ range (2 * P), fit (rt A) t) = …
  rw [nb_sum (mem_range.1 hA), map_sum]; refine sum_congr rfl fun d hd => ?_
  --> d : ℕ;  hd : d ∈ range (2 * P)  ⊢ (Ov (fit (rt A) t)) (fit (rt (nb P A d)) t) = …
  simp only [fit, bil_sum, mv_nb (mem_range.1 hA) (mem_range.1 hd), fm, n_fg, n_turn, n_Ov (rt A)]

variable (F : Facts)
include F

lemma modes_le (x : ℕ × ℕ → ℝ) : ∑ t ∈ range nT, ww t * Ov (∑ k ∈ range (2 * P) ×ˢ range nK, x k • charge (rt k.1) t k.2)
    (∑ k ∈ range (2 * P) ×ˢ range nK, x k • charge (rt k.1) t k.2) ≤ ∑ k ∈ range (2 * P) ×ˢ range nK, x k * x k := by
  have h := bloch (n := nK) (m := 0) (M := M2) (B := 0) (N := 0) (fact0 F).1
    (fun q hq => by simp only [Nat.mul_zero, sum_range_zero, add_zero]; exact fact8 F q hq) fun A k => x (A, k)
  --> h : 0 ≤ ∑ A ∈ range (2 * P), ∑ i ∈ range nK, x (A, i) * conv P nK M2 (fun A k => x (A, k)) A i + ∑ A ∈ range (2 * P), ∑ y ∈ range 0, conv P nK 0 (fun A k => x (A, k)) A y * conv P nK 0 (fun A k => x (A, k)) A y
  simp only [sum_range_zero, sum_const_zero, add_zero] at h
  --> h : 0 ≤ ∑ A ∈ range (2 * P), ∑ i ∈ range nK, x (A, i) * conv P nK M2 (fun A k => x (A, k)) A i
  rw [← sub_nonneg]; refine h.trans_eq ?_
  --> ⊢ ∑ A ∈ range (2 * P), ∑ i ∈ range nK, x (A, i) * conv P nK M2 (fun A k => x (A, k)) A i = … - ∑ t ∈ range nT, ww t * (Ov (∑ k ∈ range (2 * P) ×ˢ range nK, x k • charge (rt k.1) t k.2)) (∑ k ∈ range (2 * P) ×ˢ range nK, x k • charge (rt k.1) t k.2)
  simp only [bil_sum, mul_sum, sum_comm (s := range nT) (t := _ ×ˢ _)]
  --> ⊢ … = … - ∑ x_1 ∈ range (2 * P) ×ˢ range nK, ∑ y ∈ range (2 * P) ×ˢ range nK, ∑ x_2 ∈ range nT, ww x_2 * (x x_1 * (x y * (Ov (charge (rt x_1.1) x_2 x_1.2)) (charge (rt y.1) x_2 y.2)))
  rw [← sum_sub_distrib, sum_product]; refine sum_congr rfl fun A hA => sum_congr rfl fun i hi => ?_
  --> A : ℕ;  hA : A ∈ range (2 * P);  i : ℕ;  hi : i ∈ range nK
  --> ⊢ … = x (A, i) * x (A, i) - ∑ y ∈ range (2 * P) ×ˢ range nK, ∑ x_1 ∈ range nT, ww x_1 * (x (A, i) * (x y * (Ov (charge (rt (A, i).1) x_1 (A, i).2)) (charge (rt y.1) x_1 y.2)))
  rw [mem_range] at hA hi
  --> hA : A < 2 * P;  hi : i < nK
  simp only [conv, M2, mul_sub, sum_sub_distrib]; congr 1
  --> ⊢ x (A, i) * ∑ x_1 ∈ range (2 * P), ∑ x_2 ∈ range nK, x (nb P A x_1, x_2) * dl x_1 i x_2 = x (A, i) * x (A, i)
  · simp [dl, kron, hi, (fact0 F).1, nb_zero hA]
  --> ⊢ x (A, i) * ∑ x_1 ∈ range (2 * P), ∑ x_2 ∈ range nK, x (nb P A x_1, x_2) * ∑ t ∈ range nT, ww t * ∑ l ∈ range nL, mT t i l * M1 x_1 t l x_2 = ∑ x_1 ∈ range (2 * P) ×ˢ range nK, ∑ x_2 ∈ range nT, ww x_2 * (x (A, i) * (x x_1 * (Ov (charge (rt A) x_2 i)) (charge (rt x_1.1) x_2 x_1.2)))
  symm; rw [sum_product, nb_sum hA, mul_sum]; refine sum_congr rfl fun d hd => ?_
  --> d : ℕ;  hd : d ∈ range (2 * P)
  --> ⊢ ∑ y ∈ range nK, ∑ x_1 ∈ range nT, ww x_1 * (x (A, i) * (x (nb P A d, y) * (Ov (charge (rt A) x_1 i)) (charge (rt (nb P A d, y).1) x_1 (nb P A d, y).2))) = x (A, i) * ∑ x_1 ∈ range nK, x (nb P A d, x_1) * ∑ t ∈ range nT, ww t * ∑ l ∈ range nL, mT t i l * M1 d t l x_1
  rw [mul_sum]; refine sum_congr rfl fun k _ => ?_
  --> k : ℕ;  x✝ : k ∈ range nK
  --> ⊢ ∑ x_1 ∈ range nT, ww x_1 * (x (A, i) * (x (nb P A d, k) * (Ov (charge (rt A) x_1 i)) (charge (rt (nb P A d, k).1) x_1 (nb P A d, k).2))) = x (A, i) * (x (nb P A d, k) * ∑ t ∈ range nT, ww t * ∑ l ∈ range nL, mT t i l * M1 d t l k)
  rw [mul_sum, mul_sum]; refine sum_congr rfl fun t _ => ?_
  --> t : ℕ;  x✝ : t ∈ range nT
  --> ⊢ ww t * (x (A, i) * (x (nb P A d, k) * (Ov (charge (rt A) t i)) (charge (rt (nb P A d, k).1) t (nb P A d, k).2))) = x (A, i) * (x (nb P A d, k) * (ww t * …))
  have e : ∀ l c, hg t l c = (ChG t l).d c := fun l c => by unfold hg; /-> l c : ℕ  ⊢ (if c = 0 then max (og l 0 - wh t) 1e-3 else og l c) = (ChG t l).d c -/ split_ifs with h <;> simp [ChG, Gau.d, h, n_og l c]
  rw [mul_left_comm, mul_left_comm (ww t), charge, bl]
  --> ⊢ x (A, i) * (x (nb P A d, k) * (ww t * ∑ i_1 ∈ range nL, mT t i i_1 * (Ov (Gau.mv (rt A) (ChG t i_1)).v) …)) = …
  simp only [charge, br, mv_nb hA (mem_range.1 hd), M1, M0, hm, e, n_turn, n_Ov (rt A)]

variable {ι : Type} [Fintype ι] [DecidableEq ι] {ψ : H ι}

/-- Anderson's step: a lower bound on the operator of one piece. -/
theorem piece (g : Rot) (h : Fermi ψ) :
    ∑ y ∈ range nY, ∑ z ∈ range nY, Nloc y z * r1 ψ (xi g y) (xi g z) + (∑ k ∈ range nK, ip (cur ψ nG (eG g) (CK k)) (cur ψ nG (eG g) (CK k))) / 2 ≤
    loc0 * ip ψ ψ + (∑ i, ∑ j ∈ univ.erase i, pe ψ fun x => (YA g (x i, x j))⁻¹) / 2
      + ∑ k ∈ range nK, ∑ i, ip (mulH i (mode g k) ψ) (cur ψ nG (eG g) (CK k)) := by
  have w1 : oD + nD ≤ nY := by unfold nY oW; /-> ⊢ oD + nD ≤ oD + nD + nW -/ omega
  have w2 : oG + nG ≤ nY := by unfold nY oW oD; /-> ⊢ oG + nG ≤ oG + nG + nD + nW -/ omega
  have w3 : nU + nG ≤ nY := by unfold nY oW oD oG; /-> ⊢ nU + nG ≤ nU + nG + nG + nD + nW -/ omega
  have w4 : oW + nW ≤ nY := le_rfl
  have x1 : ∀ p, xi g (oD + p) = eD g p := fun p => xi_high g (by unfold oD; /-> p : ℕ  ⊢ oG ≤ oG + nG + p -/ omega)
  have x2 : ∀ p, xi g (oG + p) = eG g p := fun p => xi_high g (by omega)
  have x3 : ∀ p, xi g (oW + p) = _ := fun p => xi_high g (by unfold oW oD; /-> p : ℕ  ⊢ oG ≤ oG + nG + nD + p -/ omega)
  --> x3 : ∀ (p : ℕ), xi g (oW + p) = cv g (cB (oW + p))
  simp only [Nloc, add_mul, sum_add_distrib, ND, NG, NJ, NW]
  rw [window2 w1 w1, window2 w2 w2, window2 w3 w2, window2 w4 w4]
  simp only [Nat.add_sub_cancel_left, kron_sum, x1, x2, x3, neg_mul, sum_neg_distrib]
  --> ⊢ -∑ x ∈ range nD, ∑ x_1 ∈ range nD, XD x x_1 * r1 ψ (eD g x) (eD g x_1) + -∑ x ∈ range nG, ∑ x_1 ∈ range nG, XG x x_1 * r1 ψ (eG g x) (eG g x_1) + ∑ p ∈ range nG, r1 ψ (xi g (nU + p)) (eG g p) + ∑ p ∈ range nW, r1 ψ (cv g (cB (oW + p))) (cv g (cB (oW + p))) + … ≤ …
  have a := sum_le_sum fun j (_ : j ∈ range nW) => h.occ (cv g (cB (oW + j)))
  --> a : ∑ i ∈ range nW, r1 ψ (cv g (cB (oW + i))) (cv g (cB (oW + i))) ≤ ∑ i ∈ range nW, 2 * (Ov (cv g (cB (oW + i)))) (cv g (cB (oW + i))) * (ip ψ) ψ
  simp only [← n_SS, ← sum_mul, ← mul_sum] at a
  --> a : … ≤ (2 * ∑ i ∈ range nW, SS (oW + i) (oW + i)) * (ip ψ) ψ
  have e : ∀ p x, eG g p x = ∑ i ∈ range nGp, ge p i * chi g i x ∨ ¬p < nG := fun p x => or_not_of_imp fun hp => by
    --> p : ℕ;  x : Space;  hp : p < nG  ⊢ ↑(eG g p) x = ∑ i ∈ range nGp, ge p i * ↑(chi g i) x
    obtain ⟨m, hm⟩ := Nat.exists_eq_add_of_le (fact7 F).2.1
    --> m : ℕ;  hm : nC = nGp + m
    simp [eG, cv, cB, oD, hp, hm, sum_range_add, -ite_smul, -ite_mul]
    --> ⊢ ∑ i ∈ range nGp, (if i < nGp then ge p i else 0) * ↑(chi g i) x = ∑ i ∈ range nGp, ge p i * ↑(chi g i) x
    exact sum_congr rfl fun i hi => by rw [if_pos (mem_range.1 hi)]
  have b : ∑ k ∈ range nK, ∑ i, ip (mulH i (mode g k) ψ) (cur ψ nG (eG g) (CK k)) = ∑ q ∈ range nG, r1 ψ (xi g (nU + q)) (eG g q) := by
    rw [sum_congr rfl fun k hk => sum_congr rfl fun i _ => (cur_comm ψ (eG g) (C := CK k) (fact9 F k (mem_range.1 hk)) i _).trans sum_comm]
    --> ⊢ ∑ k ∈ range nK, ∑ i, ∑ y ∈ range nG, ∑ x ∈ range nG, CK k x y * (ip (mulH i (mode g k) ψ)) ((kk i (eG g x) (eG g y)) ψ) = …
    simp only [sum_comm (s := univ) (t := range nG)]; rw [sum_comm]; refine sum_congr rfl fun q hq => ?_
    --> q : ℕ;  hq : q ∈ range nG
    --> ⊢ ∑ x ∈ range nK, ∑ y ∈ range nG, ∑ x_1, CK x y q * (ip (mulH x_1 (mode g x) ψ)) ((kk x_1 (eG g y) (eG g q)) ψ) = r1 ψ (xi g (nU + q)) (eG g q)
    simp only [sum_comm (s := range _) (t := univ)]; rw [r1, e1, EE_eq, map_sum]; refine sum_congr rfl fun i _ => ?_
    --> i : ι;  x✝ : i ∈ univ
    --> ⊢ ∑ x ∈ range nK, ∑ x_1 ∈ range nG, CK x x_1 q * (ip (mulH i (mode g x) ψ)) ((kk i (eG g x_1) (eG g q)) ψ) = (ip ψ) ((kk i (xi g (nU + q)) (eG g q)) ψ)
    refine (HI.sum _ fun k _ => HI.sum _ fun p _ => (ip_hi _ _).mul _).2.symm.trans (integral_congr_ae (.of_forall fun x => ?_))
    --> x : ι → Space
    --> ⊢ (fun x => ∑ i_1 ∈ range nK, ∑ i_2 ∈ range nG, CK i_1 i_2 q * (↑(mulH i (mode g i_1) ψ) x * ↑((kk i (eG g i_2) (eG g q)) ψ) x)) x = (fun x => ↑ψ x * ↑((kk i (xi g (nU + q)) (eG g q)) ψ) x) x
    simp only [kk_fn, mulH, H.mk_fn]; rw [xi_J g (mem_range.1 hq), sum_mul, mul_sum]; refine sum_congr rfl fun k _ => ?_
    --> k : ℕ;  x✝ : k ∈ range nK
    --> ⊢ ∑ i_1 ∈ range nG, CK k i_1 q * (↑(mode g k) (x i) * ↑ψ x * (↑(eG g i_1) (x i) * ∫ (y : Space), ↑(eG g q) y * ↑ψ (update x i y))) = ↑ψ x * ((∑ p ∈ range nG, CK k p q * (↑(mode g k) (x i) * ∑ i_1 ∈ range nGp, ge p i_1 * ↑(chi g i_1) (x i))) * ∫ (y : Space), ↑(eG g q) y * ↑ψ (update x i y))
    rw [sum_mul, mul_sum]; refine sum_congr rfl fun p hp => ?_
    --> p : ℕ;  hp : p ∈ range nG
    --> ⊢ CK k p q * (↑(mode g k) (x i) * ↑ψ x * (↑(eG g p) (x i) * …)) = ↑ψ x * (… * …)
    rw [(e p _).resolve_right (not_not.2 (mem_range.1 hp))]; /-> ⊢ CK k p q * (↑(mode g k) (x i) * ↑ψ x * ((∑ i_1 ∈ range nGp, ge p i_1 * ↑(chi g i_1) (x i)) * …)) = … -/ ring
  rw [loc0]; /-> ⊢ … ≤ (cD + cG + 2 * ∑ j ∈ range nW, SS (oW + j) (oW + j)) * (ip ψ) ψ + … + … -/ linarith [piece_D g F h, piece_G g F h]

omit F in
lemma ae_apart (i : ι) (c : (ι → Space) → Space) (hm : Measurable c) (hc : ∀ x y, c (update x i y) = c x) : ∀ᵐ x : ι → Space, x i ≠ c x := by
  have h1 : ∀ᵐ z : (ι → Space) × Space ∂volume.prod volume, z.2 ≠ c z.1 :=
    (Measure.ae_prod_iff_ae_ae (measurableSet_eq_fun measurable_snd (hm.comp measurable_fst)).compl).2 (.of_forall fun x => Measure.ae_ne volume (c x))
  filter_upwards [Measure.ae_ae_of_ae_prod ((exch_mp i).quasiMeasurePreserving.ae h1)] with x hx
  --> x : ι → Space;  hx : ∀ᵐ (y : Space), x i ≠ c (update x i y)
  obtain ⟨y, hy⟩ := hx.exists
  --> y : Space;  hy : x i ≠ c (update x i y)
  rwa [hc] at hy

omit F in
lemma half_sum {N} (f : Fin N → Fin N → ℝ) (h : ∀ i j, f i j = f j i) : ∑ i, ∑ j ∈ univ.erase i, f i j = 2 * ∑ i, ∑ j ∈ Iio i, f i j := by
  have : ∑ i, ∑ j ∈ Iio i, f i j = ∑ i, ∑ j ∈ Ioi i, f i j := by
    rw [sum_comm' (t' := univ) (s' := fun j => Ioi j) (by simp)]; simp only [h]
  rw [two_mul]; nth_rw 2 [this]; rw [← sum_add_distrib]; refine sum_congr rfl fun i _ => ?_
  rw [← sum_union (disjoint_left.2 fun j a b => by simp at a b; omega)]; congr 1; ext j; simp

def ringOf (n : ℕ) : List (ℝ × Space) := (List.range n).map fun A => (6, rt A R0)

theorem energy (up : ℕ) : EnergyAtLeast (12 * P) up (ringOf (2 * P)) (claimed - nuc) := by
  intro φ hφ hs ha
  --> φ : (Fin (12 * P) → Space) → ℝ;  hφ : ContDiff ℝ (↑⊤) φ;  hs : HasCompactSupport φ
  --> ha : ∀ (i j : Fin (12 * P)), i ≠ j → (↑i < up ↔ ↑j < up) → ∀ (x : Fin (12 * P) → Space), φ (x ∘ ⇑(Equiv.swap i j)) = -φ x
  --> ⊢ (claimed - nuc) * ∫ (x : Fin (12 * P) → Space), φ x ^ 2 ≤ ∫ (x : Fin (12 * P) → Space), kinetic φ x + potential (ringOf (2 * P)) x * φ x ^ 2
  obtain ⟨b1, b2⟩ := fact16 F
  -- The energy is in fact integrable, but the claim also holds with Lean's convention if it were not.
  --> b1 : claimed ≤ nuc
  --> b2 : claimed ≤ nuc - ↑(12 * P) * (kappa + ↑(2 * P) * shift + W0 / 2) - ↑(2 * P) * (hartree / 2 + loc0)
  by_cases hI : Integrable fun x => kinetic φ x + potential (ringOf (2 * P)) x * φ x ^ 2
  swap
  --> hI : ¬Integrable (fun x => kinetic φ x + potential (ringOf (2 * P)) x * φ x ^ 2) volume
  · rw [integral_undef hI]; /-> ⊢ (claimed - nuc) * ∫ (x : Fin (12 * P) → Space), φ x ^ 2 ≤ 0 -/ exact mul_nonpos_of_nonpos_of_nonneg (by linarith) (integral_nonneg fun _ => sq_nonneg _)
  --> hI : Integrable (fun x => kinetic φ x + potential (ringOf (2 * P)) x * φ x ^ 2) volume
  generalize 12 * P = N at *
  --> N : ℕ;  φ : (Fin N → Space) → ℝ
  --> ha : ∀ (i j : Fin N), i ≠ j → (↑i < up ↔ ↑j < up) → ∀ (x : Fin N → Space), φ (x ∘ ⇑(Equiv.swap i j)) = -φ x
  --> b2 : claimed ≤ nuc - ↑N * (kappa + ↑(2 * P) * shift + W0 / 2) - ↑(2 * P) * (hartree / 2 + loc0)
  --> ⊢ (claimed - nuc) * ∫ (x : Fin N → Space), φ x ^ 2 ≤ ∫ (x : Fin N → Space), …
  let ψ : H (Fin N) := H.mk φ hφ.continuous.measurable (dom_of_compact hφ.continuous hs (by unfold Wt; fun_prop) Wt_pos)
  have hF : Fermi ψ := ⟨univ.filter fun i => i.val < up, fun i hi j hj k => H.ext (ha i j k (by simp at hi hj; /-> i j : Fin N;  k : i ≠ j;  hi : ↑i < up;  hj : ↑j < up  ⊢ ↑i < up ↔ ↑j < up -/ omega)),
    fun i hi j hj k => H.ext (ha i j k (by simp at hi hj; /-> i j : Fin N;  k : i ≠ j;  hi : up ≤ ↑i;  hj : up ≤ ↑j  ⊢ ↑i < up ↔ ↑j < up -/ omega))⟩
  have h1 := sum_nonneg fun i (_ : i ∈ univ) => lift1 ψ hφ hs (2 * P) nY (fun A => rt A R0) Utot (fact0 F).2.2.1.le (fun A => xi (rt A)) Nloc (one_body F) i
  --> h1 : 0 ≤ ∑ i, ((((∫ (x : Fin N → Space), kin1 ψ i x) - hdy * ∑ A ∈ range (2 * P), pe ψ fun x => (‖x i - (rt A) R0‖ ^ 2)⁻¹) + kappa * (ip ψ) ψ - pe ψ fun x => ↑Utot (x i)) + ∑ A ∈ range (2 * P), ∑ y ∈ range nY, ∑ z ∈ range nY, Nloc y z * (ip ψ) ((kk i (xi (rt A) y) (xi (rt A) z)) ψ))
  have h2 := sum_le_sum fun A (_ : A ∈ range (2 * P)) => piece F (rt A) hF
  --> h2 : ∑ i ∈ range (2 * P), (∑ y ∈ range nY, ∑ z ∈ range nY, Nloc y z * r1 ψ (xi (rt i) y) (xi (rt i) z) + (∑ k ∈ range nK, (ip (cur ψ nG (eG (rt i)) (CK k))) (cur ψ nG (eG (rt i)) (CK k))) / 2) ≤ ∑ i ∈ range (2 * P), (loc0 * (ip ψ) ψ + (∑ i_1, ∑ j ∈ univ.erase i_1, pe ψ fun x => (YA (rt i) (x i_1, x j))⁻¹) / 2 + ∑ k ∈ range nK, ∑ i_1, (ip (mulH i_1 (mode (rt i) k) ψ)) (cur ψ nG (eG (rt i)) (CK k)))
  have h3 := onsager ψ nT ww (fun _ => (exp_pos _).le) WH (fun t => ∑ A ∈ range (2 * P), fit (rt A) t) (range (2 * P) ×ˢ range nK)
    (fun t k => charge (rt k.1) t k.2) (fun k => cur ψ nG (eG (rt k.1)) (CK k.2))
    (fun k hk => cur_mean ψ _ (fact9 F k.2 (mem_range.1 (mem_product.1 hk).2))) (modes_le F)
  have es : ∑ t ∈ range nT, ww t • low (WH t) (∑ A ∈ range (2 * P), fit (rt A) t) = ∑ A ∈ range (2 * P), screen (rt A) := by
    simp only [map_sum, smul_sum]; /-> ⊢ ∑ x ∈ range nT, ∑ x_1 ∈ range (2 * P), ww x • (low (WH x)) (fit (rt x_1) x) = ∑ A ∈ range (2 * P), screen (rt A) -/ exact sum_comm
  rw [n_hartree, es] at h3; simp only [sum_product, ← mode.eq_1, ← Wf.eq_1] at h3
  --> h3 : (2 * ∑ i, pe ψ fun x => ↑(∑ A ∈ range (2 * P), screen (rt A)) (x i)) + 2 * ∑ x ∈ range (2 * P), ∑ x_1 ∈ range nK, ∑ x_2, (ip (mulH x_2 (mode (rt x) x_1) ψ)) (cur ψ nG (eG (rt x)) (CK x_1)) ≤ (∑ x, ∑ x_1, pe ψ fun x_2 => Wf (‖x_2 x - x_2 x_1‖ ^ 2)) + ↑(2 * P) * hartree * (ip ψ) ψ + ∑ x ∈ range (2 * P), ∑ x_1 ∈ range nK, (ip (cur ψ nG (eG (rt x)) (CK x_1))) (cur ψ nG (eG (rt x)) (CK x_1))
  have bW : ∀ i j, Bd fun x : Fin N → Space => Wf (‖x i - x j‖ ^ 2) := fun i j => Bd.sum fun t => (Bd.const _).mul (by
    --> i j : Fin N;  t : ℕ  ⊢ Bd fun x => heat ((WH t).s + (WH t).s) (‖x i - x j‖ ^ 2)
    simpa [Gau.f, Gau.wide, Gau.at] using ((WH t).wide ((WH t).at 0)).bd.comp (t := fun x : Fin N → Space => x i - x j) (by fun_prop))
  have I1 := ((HI.sum univ fun i _ => HI.sum univ fun j _ => (bW i j).hi ψ).sub ((ip_hi ψ ψ).mul (N * W0))).add
    (HI.sum (range (2 * P)) fun A _ => HI.sum univ fun i _ => HI.sum (univ.erase i) fun j _ =>
      ((YA_bd (rt A) F).comp (t := fun x : Fin N → Space => (x i, x j)) (by fun_prop)).hi ψ)
  --> I1 : HI (fun x => ∑ i, ∑ i_1, Wf (‖x i - x i_1‖ ^ 2) * (↑ψ x * ↑ψ x) - ↑N * W0 * (↑ψ x * ↑ψ x) + ∑ i ∈ range (2 * P), ∑ i_1, ∑ i_2 ∈ univ.erase i_1, (YA (rt i) (x i_1, x i_2))⁻¹ * (↑ψ x * ↑ψ x)) ((∑ i, ∑ i_1, pe ψ fun x => Wf (‖x i - x i_1‖ ^ 2)) - ↑N * W0 * (ip ψ) ψ + ∑ i ∈ range (2 * P), ∑ i_1, ∑ i_2 ∈ univ.erase i_1, pe ψ fun y => (YA (rt i) (y i_1, y i_2))⁻¹)
  have I2 := HI.sum univ fun i _ => ((((HI.sum (range (2 * P)) fun A _ => show HI _ (pe ψ fun x => (‖x i - rt A R0‖ ^ 2)⁻¹) from ⟨sing_int ψ i (rt A R0), rfl⟩).mul hdy).add
    ((ip_hi ψ ψ).mul ((2 * P : ℕ) * shift))).add ((Utot.bdi i).hi ψ)).add (((∑ A ∈ range (2 * P), screen (rt A)).bdi i).hi ψ)
  have h4 := (((HI.sum univ fun i _ => ⟨kin1_int ψ hφ hs i, rfl⟩).add ((I1.mul (1 / 2)).sub I2))).le_ae ⟨hI, rfl⟩ (by
    filter_upwards [ae_all_iff.2 fun i : Fin N => ae_all_iff.2 fun A => ae_apart i (fun _ => rt A R0) measurable_const fun _ _ => rfl,
      ae_all_iff.2 fun i : Fin N => ae_all_iff.2 fun j => Filter.eventually_imp_distrib_left.2 fun h : j ≠ i =>
        ae_apart i (fun x => x j) (measurable_pi_apply j) fun _ _ => update_of_ne h ..] with x n1 n2
    --> x : Fin N → Space;  n1 : ∀ (i : Fin N) (i_1 : ℕ), x i ≠ (rt i_1) R0
    --> n2 : ∀ (i i_1 : Fin N), i_1 ≠ i → x i ≠ x i_1
    --> ⊢ ∑ i, kin1 ψ i x + (1 / 2 * (∑ i, ∑ i_1, Wf (‖x i - x i_1‖ ^ 2) * (↑ψ x * ↑ψ x) - ↑N * W0 * (↑ψ x * ↑ψ x) + ∑ i ∈ range (2 * P), ∑ i_1, ∑ i_2 ∈ univ.erase i_1, (YA (rt i) (x i_1, x i_2))⁻¹ * (↑ψ x * ↑ψ x)) - ∑ i, (hdy * ∑ i_1 ∈ range (2 * P), (‖x i - (rt i_1) R0‖ ^ 2)⁻¹ * (↑ψ x * ↑ψ x) + ↑(2 * P) * shift * (↑ψ x * ↑ψ x) + ↑Utot (x i) * (↑ψ x * ↑ψ x) + ↑(∑ A ∈ range (2 * P), screen (rt A)) (x i) * (↑ψ x * ↑ψ x))) ≤ …
    refine add_le_add le_rfl ?_
    rw [potential, sum_sub_distrib, sub_mul, sq]; change _ ≤ _ * (ψ x * ψ x) - _ * (ψ x * ψ x)
    --> ⊢ … - … ≤ (∑ x_1, ∑ j < x_1, 1 / ‖x x_1 - x j‖) * (↑ψ x * ↑ψ x) - (∑ x_1, (List.map (fun n => n.1 / ‖x x_1 - n.2‖) (ringOf (2 * P))).sum) * (↑ψ x * ↑ψ x)
    have p := mul_self_nonneg (ψ x); generalize ψ x * ψ x = w at p
    --> w : ℝ;  p : 0 ≤ w
    --> ⊢ 1 / 2 * (∑ i, ∑ i_1, Wf (‖x i - x i_1‖ ^ 2) * w - ↑N * W0 * w + ∑ i ∈ range (2 * P), ∑ i_1, ∑ i_2 ∈ univ.erase i_1, (YA (rt i) (x i_1, x i_2))⁻¹ * w) - ∑ i, (hdy * ∑ i_1 ∈ range (2 * P), (‖x i - (rt i_1) R0‖ ^ 2)⁻¹ * w + ↑(2 * P) * shift * w + ↑Utot (x i) * w + … * w) ≤ … * w - … * w
    simp only [← sum_mul, ← mul_assoc, ← add_mul, ← sub_mul]
    --> ⊢ (1 / 2 * (∑ i, ∑ i_1, Wf (‖x i - x i_1‖ ^ 2) - ↑N * W0 + ∑ i ∈ range (2 * P), ∑ i_1, ∑ i_2 ∈ univ.erase i_1, (YA (rt i) (x i_1, x i_2))⁻¹) - ∑ i, (hdy * ∑ i_1 ∈ range (2 * P), (‖x i - (rt i_1) R0‖ ^ 2)⁻¹ + ↑(2 * P) * shift + ↑Utot (x i) + …)) * w ≤ (∑ x_1, ∑ j < x_1, 1 / ‖x x_1 - x j‖ - ∑ x_1, …) * w
    refine mul_le_mul_of_nonneg_right (sub_le_sub ?_ (sum_le_sum fun i _ => ?_)) p
    --> ⊢ … ≤ ∑ x_1, ∑ j < x_1, 1 / ‖x x_1 - x j‖
    · have a := sum_le_sum fun i (_ : i ∈ univ) => sum_le_sum fun j (hj : j ∈ univ.erase i) =>
        split_le F (pow_pos (norm_sub_pos_iff.2 (n2 i j (ne_of_mem_erase hj))) 2)
      --> a : ∑ i, ∑ i_1 ∈ univ.erase i, (Wf (‖x i - x i_1‖ ^ 2) + 1 / Yf (‖x i - x i_1‖ ^ 2)) ≤ ∑ i, ∑ i_1 ∈ univ.erase i, 1 / √(‖x i - x i_1‖ ^ 2)
      simp only [Real.sqrt_sq (norm_nonneg _), sum_add_distrib] at a
      --> a : ∑ x_1, ∑ x_2 ∈ univ.erase x_1, Wf (‖x x_1 - x x_2‖ ^ 2) + ∑ x_1, ∑ x_2 ∈ univ.erase x_1, 1 / Yf (‖x x_1 - x x_2‖ ^ 2) ≤ ∑ x_1, ∑ x_2 ∈ univ.erase x_1, 1 / ‖x x_1 - x x_2‖
      rw [half_sum (fun i j => 1 / ‖x i - x j‖) fun _ _ => by rw [norm_sub_rev]] at a
      --> a : … ≤ 2 * ∑ i, ∑ j < i, 1 / ‖x i - x j‖
      have b : ∑ i, ∑ j ∈ univ.erase i, Wf (‖x i - x j‖ ^ 2) = ∑ i, ∑ j, Wf (‖x i - x j‖ ^ 2) - N * Wf 0 := by simp
      have c : ∑ A ∈ range (2 * P), ∑ i, ∑ j ∈ univ.erase i, (YA (rt A) (x i, x j))⁻¹ = ∑ i, ∑ j ∈ univ.erase i, 1 / Yf (‖x i - x j‖ ^ 2) := by
        rw [sum_comm]; refine sum_congr rfl fun i _ => ?_
        --> i : Fin N;  x✝ : i ∈ univ
        --> ⊢ ∑ x_1 ∈ range (2 * P), ∑ j ∈ univ.erase i, (YA (rt x_1) (x i, x j))⁻¹ = …
        rw [sum_comm]; /-> ⊢ ∑ y ∈ univ.erase i, ∑ x_1 ∈ range (2 * P), (YA (rt x_1) (x i, x y))⁻¹ = … -/ exact sum_congr rfl fun j _ => by rw [YA_sum F, norm_sub_rev]
      rw [show W0 = Wf 0 from rfl]; /-> ⊢ 1 / 2 * (∑ i, ∑ i_1, Wf (‖x i - x i_1‖ ^ 2) - ↑N * Wf 0 + …) ≤ ∑ x_1, ∑ j < x_1, 1 / ‖x x_1 - x j‖ -/ linarith
    --> i : Fin N;  x✝ : i ∈ univ  ⊢ (List.map (fun n => n.1 / ‖x i - n.2‖) (ringOf (2 * P))).sum ≤ … + …
    · refine le_of_eq_of_le ?_ ((sum_le_sum fun A (_ : A ∈ range (2 * P)) => nuclear_le F (rt A) (x i) (n1 i A)).trans_eq ?_)
      --> ⊢ (List.map (fun n => n.1 / ‖x i - n.2‖) (ringOf (2 * P))).sum = ∑ i_1 ∈ range (2 * P), 6 / ‖x i - (rt i_1) R0‖
      · rw [ringOf, List.map_map]; /-> ⊢ (List.map ((fun n => n.1 / ‖x i - n.2‖) ∘ fun A => (6, (rt A) R0)) (List.range (2 * P))).sum = … -/ rfl
      --> ⊢ ∑ i_1 ∈ range (2 * P), (hdy * (‖x i - (rt i_1) R0‖ ^ 2)⁻¹ + shift + ↑(UU (rt i_1)) (x i) + ↑(∑ t ∈ range nT, ww t • (low (WH t)) (fit (rt i_1) t)) (x i)) = …
      · simp only [← screen.eq_1]; /-> ⊢ ∑ x_1 ∈ range (2 * P), (hdy * (‖x i - (rt x_1) R0‖ ^ 2)⁻¹ + shift + ↑(UU (rt x_1)) (x i) + ↑(screen (rt x_1)) (x i)) = … -/ simp only [sum_add_distrib, Utot, V.sum_fn, mul_sum, sum_const, card_range, nsmul_eq_mul])
  have e : ∑ i, ∑ A ∈ range (2 * P), ∑ y ∈ range nY, ∑ z ∈ range nY, Nloc y z * ip ψ (kk i (xi (rt A) y) (xi (rt A) z) ψ) =
      ∑ A ∈ range (2 * P), ∑ y ∈ range nY, ∑ z ∈ range nY, Nloc y z * r1 ψ (xi (rt A) y) (xi (rt A) z) := by
    simp only [r1, e1, EE_eq, map_sum, mul_sum, sum_comm (s := univ) (t := range _)]
  simp only [sum_add_distrib, sum_sub_distrib, ← mul_sum _ _ hdy, ← sum_div, sum_const, card_range, card_univ, Fintype.card_fin, nsmul_eq_mul, e] at h1 h2 h4
  --> h1 : 0 ≤ (((∑ x, ∫ (x_1 : Fin N → Space), kin1 ψ x x_1) - hdy * ∑ i, …) + ↑N * (kappa * (ip ψ) ψ) - ∑ x, pe ψ fun x_1 => ↑Utot (x_1 x)) + ∑ A ∈ range (2 * P), ∑ y ∈ range nY, ∑ z ∈ range nY, Nloc y z * r1 ψ (xi (rt A) y) (xi (rt A) z)
  --> h2 : ∑ x ∈ range (2 * P), ∑ y ∈ range nY, ∑ z ∈ range nY, Nloc y z * r1 ψ (xi (rt x) y) (xi (rt x) z) + (∑ i ∈ range (2 * P), ∑ k ∈ range nK, …) / 2 ≤ ↑(2 * P) * (loc0 * (ip ψ) ψ) + (∑ i ∈ range (2 * P), ∑ i_1, …) / 2 + ∑ x ∈ range (2 * P), ∑ k ∈ range nK, ∑ i, (ip (mulH i (mode (rt x) k) ψ)) (cur ψ nG (eG (rt x)) (CK k))
  rw [show ∫ x, φ x ^ 2 = ip ψ ψ by simp only [sq]; /-> ⊢ ∫ (x : Fin N → Space), φ x * φ x = (ip ψ) ψ -/ rfl]
  --> ⊢ (claimed - nuc) * (ip ψ) ψ ≤ ∫ (x : Fin N → Space), kinetic φ x + potential (ringOf (2 * P)) x * φ x ^ 2
  linarith [mul_le_mul_of_nonneg_right b2 (ip_nonneg ψ)]

omit F in
lemma repulsion_eq (n : ℕ) (R : ℕ → Space) :
    nuclearRepulsion ((List.range n).map fun A => (6, R A)) = ∑ A ∈ range n, ∑ B ∈ range A, 36 / ‖R B - R A‖ := by
  induction n generalizing R with
  | zero => rfl
  | succ n ih =>
    rw [List.range_succ_eq_map, List.map_cons, nuclearRepulsion, List.map_map, List.map_map, List.map_map]
    erw [ih fun A => R (A + 1)]
    simp only [sum_range_succ', sum_range_zero, add_zero, sum_add_distrib]
    rw [add_comm, show (36 : ℝ) = 6 * 6 by norm_num]; rfl

theorem total : Claim claimed := by
  have e : nuclei = ringOf (2 * P) := by
    have : ∀ n, ringOf (2 * n) = (List.range n).flatMap fun k => [(6, rt (2 * k) R0), (6, rt (2 * k + 1) R0)] := fun n => by
      --> n : ℕ
      --> ⊢ ringOf (2 * n) = List.flatMap (fun k => [(6, (rt (2 * k)) R0), (6, (rt (2 * k + 1)) R0)]) (List.range n)
      induction n with
      --> ⊢ ringOf (2 * 0) = List.flatMap (fun k => [(6, (rt (2 * k)) R0), (6, (rt (2 * k + 1)) R0)]) (List.range 0)
      | zero => rfl
      --> ih : ringOf (2 * n) = List.flatMap (fun k => [(6, (rt (2 * k)) R0), (6, (rt (2 * k + 1)) R0)]) (List.range n)
      --> ⊢ ringOf (2 * (n + 1)) = List.flatMap … (List.range (n + 1))
      | succ n ih => rw [List.range_succ, List.flatMap_append, ← ih]; /-> ⊢ ringOf (2 * (n + 1)) = ringOf (2 * n) ++ List.flatMap … [n] -/ simp [ringOf, Nat.mul_succ, List.range_succ]
    rw [this]; refine List.flatMap_congr fun k _ => ?_
    --> k : ℕ;  x✝ : k ∈ List.range pairs
    --> ⊢ List.map (fun t => have θ := 2 * π * (t + ↑k) / ↑pairs; (6, !₂[arc * ↑pairs / (2 * π) * Real.cos θ, arc * ↑pairs / (2 * π) * Real.sin θ, 0])) [0, share] = [(6, (rt (2 * k)) R0), (6, (rt (2 * k + 1)) R0)]
    have a : alpha = share := by norm_num [alpha, share]
    have r : rad = arc * pairs / (2 * π) := by norm_num [rad, arc, P, PI]
    have p : P = pairs := rfl
    simp only [List.map_cons, List.map_nil, ← r, rt, rot_eq, ang, halves, a, p]
    generalize pairs = n; /-> n : ℕ  ⊢ (long) -/ simp [R0, mul_comm rad]
  have n : nuclearRepulsion (ringOf (2 * P)) = nuc := by
    rw [ringOf, repulsion_eq]; refine sum_congr rfl fun A _ => sum_congr rfl fun B _ => ?_
    --> A : ℕ;  x✝¹ : A ∈ range (2 * P);  B : ℕ;  x✝ : B ∈ range A
    --> ⊢ 36 / ‖(rt B) R0 - (rt A) R0‖ = 36 / √(d2 (ctr B 1 - ctr A 1) (ctr B 2 - ctr A 2) (ctr B 3 - ctr A 3))
    rw [← Real.sqrt_sq (norm_nonneg _), nsq]; simp only [sq]; /-> ⊢ 36 / √(((rt B) R0 - (rt A) R0).ofLp 0 * ((rt B) R0 - (rt A) R0).ofLp 0 + ((rt B) R0 - (rt A) R0).ofLp 1 * ((rt B) R0 - (rt A) R0).ofLp 1 + ((rt B) R0 - (rt A) R0).ofLp 2 * ((rt B) R0 - (rt A) R0).ofLp 2) = … -/ rfl
  rw [Claim, TotalEnergyAtLeast, e, n]
  --> ⊢ EnergyAtLeast (12 * pairs) (6 * pairs) (ringOf (2 * P)) (claimed - nuc)
  exact energy F _
end
end Ring18
end

theorem main : Facts → Claim (-699.5373) :=
  fun F => Ring18.total F
```
